# BeH₂²⁺: spin 2: bounds proved in Lean

## Problem

I want rigorous lower and upper bounds on the lowest energy, in hartree, of BeH₂²⁺ in a planar arrangement, among states with all its electrons' spins parallel. The Hamiltonian is the nonrelativistic Coulomb one, with fixed point nuclei, and the energy includes their repulsion. The Lean file below gives their positions in bohr.

## Result

The exact value is between -10.126520500 and -10.125720712. The bounds differ by 0.0079% of the size of the lower one.

## The claim in Lean 4

```lean
import Mathlib

open MeasureTheory

abbrev Space := EuclideanSpace ℝ (Fin 3)

/-- `N` quantum particles: their masses, their potential energy, and a condition on their wave function. -/
structure Particles (N : ℕ) where
  mass : Fin N → ℝ
  potential : (Fin N → Space) → ℝ
  Allowed : ((Fin N → Space) → ℝ) → Prop

def Particles.IsState {N : ℕ} (S : Particles N) (ψ : (Fin N → Space) → ℝ) : Prop :=
  ContDiff ℝ (⊤ : ℕ∞) ψ ∧ HasCompactSupport ψ ∧ S.Allowed ψ ∧ ∫ x, ψ x ^ 2 = 1

noncomputable def kinetic {N : ℕ} (mass : Fin N → ℝ) (ψ : (Fin N → Space) → ℝ)
    (x : Fin N → Space) : ℝ :=
  ∑ i, ∑ k, fderiv ℝ ψ x (Pi.single i (EuclideanSpace.single k 1)) ^ 2 / (2 * mass i)

noncomputable def Particles.energy {N : ℕ} (S : Particles N) (ψ : (Fin N → Space) → ℝ) : ℝ :=
  ∫ x, (kinetic S.mass ψ x + S.potential x * ψ x ^ 2)

noncomputable def Particles.groundEnergy {N : ℕ} (S : Particles N) : ℝ :=
  sInf (S.energy '' {ψ | S.IsState ψ})

/-- The Pauli principle for electrons, of which the first `up` have spin up and the rest spin down. -/
def Pauli {N : ℕ} (up : ℕ) (ψ : (Fin N → Space) → ℝ) : Prop :=
  ∀ i j : Fin N, i ≠ j → (i.val < up ↔ j.val < up) → ∀ x, ψ (x ∘ Equiv.swap i j) = -ψ x

/-- The Coulomb energy of electrons at `x`, among nuclei given as (charge, position). -/
noncomputable def coulomb {N : ℕ} (nuclei : List (ℝ × Space)) (x : Fin N → Space) : ℝ :=
  ∑ i, ((∑ j ∈ Finset.Iio i, 1 / ‖x i - x j‖) - (nuclei.map fun n => n.1 / ‖x i - n.2‖).sum)

/-- The Coulomb repulsion of the nuclei, with each pair counted once. -/
noncomputable def nuclearRepulsion : List (ℝ × Space) → ℝ
  | [] => 0
  | n :: rest => (rest.map fun m => n.1 * m.1 / ‖n.2 - m.2‖).sum + nuclearRepulsion rest

/-- `N` electrons, `up` of them with spin up, among fixed nuclei. -/
noncomputable def molecule (N up : ℕ) (nuclei : List (ℝ × Space)) : Particles N where
  mass _ := 1
  potential x := coulomb nuclei x + nuclearRepulsion nuclei
  Allowed := Pauli up

/-- The same particles, with a further condition on their wave function. -/
def Particles.restrict {N : ℕ} (S : Particles N) (P : ((Fin N → Space) → ℝ) → Prop) : Particles N :=
  { S with Allowed := fun ψ => S.Allowed ψ ∧ P ψ }

/-- The same particles, with `V` added to their potential energy. -/
def Particles.perturb {N : ℕ} (S : Particles N) (V : (Fin N → Space) → ℝ) : Particles N :=
  { S with potential := fun x => S.potential x + V x }

/-- The energy levels, by the min-max principle. They are counted from 0, with multiplicity. -/
noncomputable def Particles.level {N : ℕ} (S : Particles N) (k : ℕ) : ℝ :=
  sInf {E | ∃ ψ : Fin (k + 1) → (Fin N → Space) → ℝ, ∀ c : Fin (k + 1) → ℝ, ∑ a, c a ^ 2 = 1 →
    S.IsState (∑ a, c a • ψ a) ∧ S.energy (∑ a, c a • ψ a) ≤ E}

noncomputable def mean {N : ℕ} (f ψ : (Fin N → Space) → ℝ) : ℝ :=
  ∫ x, f x * ψ x ^ 2

/-- The value of `A` in the ground state, or its least value if there are several: the lower limit of
`A ψ` as the energy of `ψ` tends to the lowest. -/
noncomputable def Particles.groundValue {N : ℕ} (S : Particles N) (A : ((Fin N → Space) → ℝ) → ℝ) : ℝ :=
  sSup {a | ∃ ε > 0, ∀ ψ, S.IsState ψ → S.energy ψ ≤ S.groundEnergy + ε → a ≤ A ψ}

noncomputable def nuclei : List (ℝ × Space) :=
  [(4, !₂[-0.316, -0.414, 0]), (1, !₂[0.09, 2.278, 0]), (1, !₂[1.172, -0.622, 0])]

noncomputable def quantity : ℝ :=
  (molecule 4 4 nuclei).groundEnergy

def Claim (bound : ℝ) : Prop :=
  bound ≤ quantity
```

## Numerical facts

These assertions were checked in ball arithmetic. The proof assumes them, as the proposition `Facts` about exact real numbers, with their definitions in the namespace `Numerics`. A body of `...` stands for an array in the certificate.

```python
# Left out here: 132 repetitive lines, which define qm_avg_inv, qm_avg_inv_sq, qm_avg_sq_div, qm_avg_inv_inv, qm_choices, qm_swap, qm_perms, qm_perm, qm_perm_sign, qm_eliminate, qm_gauss_derivative, qm_gauss_coefficient and more.

def enn() -> Real:
    return sum(sum(nZ(a) * nZ(b) / sqrt(sum((nX(a, k) - nX(b, k)) ** 2 for k in range(3))) for b in range(a)) for a in range(3))

def cou(uu: Real, pp: Real) -> Real:
    return erf(sqrt(pp / uu)) / sqrt(pp) if 0.00000000000000000001 < pp else qm_avg_inv(uu, pp)

def uA(n: Nat, i: Nat, j: Nat) -> Real: ...
def uS0(n: Nat, i: Nat, k: Nat) -> Real: ...
def uS(n: Nat, i: Nat, k: Nat) -> Real:
    return uS0(n, i, k) if k < 2 else 0.0
def uC0(n: Nat) -> Real: ...
def uC(n: Nat) -> Real:
    return uC0(n) ** 3
def uN(i: Nat) -> Nat: ...
def uE(i: Nat) -> Real: ...

@table(3, 3)
def uX(a: Nat, k: Nat) -> Real:
    return nX(a, k)

@table(24, 4)
def uP(p: Nat, i: Nat) -> Nat:
    return qm_perm(4, 4, p, i)

def u_term(a: Nat, b: Nat, p: Nat) -> Real:
    @table(4, 4)
    def C(i: Nat, j: Nat) -> Real:
        return uA(a, i, j) + uA(b, uP(p, i), uP(p, j))
    @table(4, 4)
    def C1(i: Nat, j: Nat) -> Real:
        return qm_eliminate(0, i, j, C(i, j), C(i, 0), C(0, j), C(0, 0))
    @table(4, 4)
    def C2(i: Nat, j: Nat) -> Real:
        return qm_eliminate(1, i, j, C1(i, j), C1(i, 1), C1(1, j), C1(1, 1))
    @table(4, 4)
    def C3(i: Nat, j: Nat) -> Real:
        return qm_eliminate(2, i, j, C2(i, j), C2(i, 2), C2(2, j), C2(2, 2))
    @table(4, 4)
    def K(i: Nat, j: Nat) -> Real:
        return qm_eliminate(3, i, j, C3(i, j), C3(i, 3), C3(3, j), C3(3, 3))
    @table(4, 3)
    def v(j: Nat, k: Nat) -> Real:
        return sum(uA(a, j, l) * uS(a, l, k) + uA(b, uP(p, j), uP(p, l)) * uS(b, uP(p, l), k) for l in range(4))
    @table(4, 3)
    def m(i: Nat, k: Nat) -> Real:
        return sum(K(i, j) * v(j, k) for j in range(4))
    @table(4, 3)
    def d(i: Nat, k: Nat) -> Real:
        return sum(uA(a, i, j) * (m(j, k) - uS(a, j, k)) for j in range(4))
    ov = exp(sum(sum((uS(a, i, k) - uS(b, uP(p, i), k)) * d(i, k) for k in range(3)) for i in range(4))) * sqrt(pi ** 4 / (C(0, 0) * C1(1, 1) * C2(2, 2) * C3(3, 3))) ** 3
    kin = sum(3 * sum(uA(a, i, j) * sum(K(j, l) * uA(b, uP(p, i), uP(p, l)) for l in range(4)) for j in range(4)) - 2 * sum(d(i, k) ** 2 for k in range(3)) for i in range(4))
    pot = sum(sum(cou(K(i, i) - K(i, j) - K(j, i) + K(j, j), sum((m(i, k) - m(j, k)) ** 2 for k in range(3))) for j in range(i)) - sum(nZ(n) * cou(K(i, i), sum((m(i, k) - uX(n, k)) ** 2 for k in range(3))) for n in range(3)) for i in range(4))
    return ov * (kin + pot - uE(0))

def u_pair(a: Nat, b: Nat) -> Real:
    return uC(a) * uC(b) * sum(qm_perm_sign(4, 4, p) * u_term(a, b, p) for p in range(24))

def u_top() -> Real:
    return -10.125720712

assert all(all(all(uA(a, i, j) == uA(a, j, i) for j in range(4)) for i in range(4)) for a in range(uN(0)))
assert all(psd(4, lambda i, j: uA(a, i, j) - (real(0.000001) if i == j else 0)) for a in range(uN(0)))
assert uE(0) + enn() <= u_top()

def xT(w: Nat, i: Nat, k: Nat) -> Nat: ...
def xY(i: Nat) -> Nat: ...
def xnat(a: Nat) -> Nat:
    return 4611686018427387904+a*17592186044416
def xab(a: Nat) -> Nat:
    return (a-4611686018427387904)+(4611686018427387904-a)
def xaddm(a: Nat, b: Nat) -> Nat:
    return a+b-4611686018427387904
def xaddr(a: Nat, r: Nat, b: Nat, s: Nat) -> Nat:
    return r+s+(4611686018427387904-(a+b))
def xsubm(a: Nat, b: Nat) -> Nat:
    return a+4611686018427387904-b
def xsubr(a: Nat, r: Nat, b: Nat, s: Nat) -> Nat:
    return r+s+(b-(a+4611686018427387904))
def xmu(x: Nat, y: Nat) -> Nat:
    return x//4194304*(y//4194304)+(x//4194304*(y%4194304)+x%4194304*(y//4194304))//4194304
def xmulm(a: Nat, b: Nat) -> Nat:
    u = xmu(xab(a), xab(b))
    return 4611686018427387904+u if (4611686018427387904 <= a and 4611686018427387904 <= b) or (a < 4611686018427387904 and b < 4611686018427387904) else 4611686018427387904-u
def xmulr(a: Nat, r: Nat, b: Nat, s: Nat) -> Nat:
    x = (xab(a)+r)//268435456+1
    y = (xab(b)+s)//268435456+1
    return (x*s+y*r)//65536+3+(x*y*4096-4611686018427387904)+(r+s)//9223372036854775808*9223372036854775808
def xgs(x: Nat) -> Nat:
    p_1 = 65536 if x < 1073741824 else 1
    p_2 = p_1*256 if x*p_1*p_1 < 70368744177664 else p_1
    p_3 = p_2*16 if x*p_2*p_2 < 18014398509481984 else p_2
    p_4 = p_3*4 if x*p_3*p_3 < 288230376151711744 else p_3
    p = p_4*2 if x*p_4*p_4 < 1152921504606846976 else p_4
    z = x*p*p
    u = xY(z//562949953421312)
    y = u*((3*1152921504606846976-z//1073741824*u*u)//1073741824)//65536
    w = y*y
    v = z//1073741824*(w//1073741824)+(z//1073741824*(w%1073741824)+z%1073741824*(w//1073741824))//1073741824
    return (y*(536870912-64)+y*((1152921504606846976+274877906944-v)//64)//67108864)//8192*p//1024
def xdotm(a_m: Nat, b_m: Nat, c_m: Nat, d_m: Nat, e_m: Nat, f_m: Nat, g_m: Nat, h_m: Nat) -> Nat:
    p_m = xmulm(a_m, b_m)
    q_m = xmulm(c_m, d_m)
    r_m = xmulm(e_m, f_m)
    s_m = xmulm(g_m, h_m)
    t_m = xaddm(p_m, q_m)
    u_m = xaddm(t_m, r_m)
    return xaddm(u_m, s_m)
def xdotr(a_m: Nat, a_r: Nat, b_m: Nat, b_r: Nat, c_m: Nat, c_r: Nat, d_m: Nat, d_r: Nat, e_m: Nat, e_r: Nat, f_m: Nat, f_r: Nat, g_m: Nat, g_r: Nat, h_m: Nat, h_r: Nat) -> Nat:
    p_m = xmulm(a_m, b_m)
    p_r = xmulr(a_m, a_r, b_m, b_r)
    q_m = xmulm(c_m, d_m)
    q_r = xmulr(c_m, c_r, d_m, d_r)
    r_m = xmulm(e_m, f_m)
    r_r = xmulr(e_m, e_r, f_m, f_r)
    s_m = xmulm(g_m, h_m)
    s_r = xmulr(g_m, g_r, h_m, h_r)
    t_m = xaddm(p_m, q_m)
    t_r = xaddr(p_m, p_r, q_m, q_r)
    u_m = xaddm(t_m, r_m)
    u_r = xaddr(t_m, t_r, r_m, r_r)
    return xaddr(u_m, u_r, s_m, s_r)
def xnrmm(a_m: Nat, b_m: Nat, c_m: Nat, d_m: Nat) -> Nat:
    p_m = xsubm(a_m, b_m)
    q_m = xsubm(c_m, d_m)
    r_m = xmulm(p_m, p_m)
    s_m = xmulm(q_m, q_m)
    return xaddm(r_m, s_m)
def xnrmr(a_m: Nat, a_r: Nat, b_m: Nat, b_r: Nat, c_m: Nat, c_r: Nat, d_m: Nat, d_r: Nat) -> Nat:
    p_m = xsubm(a_m, b_m)
    p_r = xsubr(a_m, a_r, b_m, b_r)
    q_m = xsubm(c_m, d_m)
    q_r = xsubr(c_m, c_r, d_m, d_r)
    r_m = xmulm(p_m, p_m)
    r_r = xmulr(p_m, p_r, p_m, p_r)
    s_m = xmulm(q_m, q_m)
    s_r = xmulr(q_m, q_r, q_m, q_r)
    return xaddr(r_m, r_r, s_m, s_r)
def xresm(a_m: Nat, b_m: Nat) -> Nat:
    p_m = xmulm(a_m, b_m)
    q_m = xmulm(p_m, b_m)
    return xsubm(q_m, xnat(1))
def xresr(a_m: Nat, a_r: Nat, b_m: Nat, b_r: Nat) -> Nat:
    p_m = xmulm(a_m, b_m)
    p_r = xmulr(a_m, a_r, b_m, b_r)
    q_m = xmulm(p_m, b_m)
    q_r = xmulr(p_m, p_r, b_m, b_r)
    return xsubr(q_m, q_r, xnat(1), 0)
def xhorm(t_m: Nat, a_m: Nat, b_m: Nat, c_m: Nat, d_m: Nat) -> Nat:
    p_m = xmulm(t_m, d_m)
    q_m = xaddm(c_m, p_m)
    r_m = xmulm(t_m, q_m)
    s_m = xaddm(b_m, r_m)
    u_m = xmulm(t_m, s_m)
    return xaddm(a_m, u_m)
def xhorr(t_m: Nat, t_r: Nat, a_m: Nat, a_r: Nat, b_m: Nat, b_r: Nat, c_m: Nat, c_r: Nat, d_m: Nat, d_r: Nat) -> Nat:
    p_m = xmulm(t_m, d_m)
    p_r = xmulr(t_m, t_r, d_m, d_r)
    q_m = xaddm(c_m, p_m)
    q_r = xaddr(c_m, c_r, p_m, p_r)
    r_m = xmulm(t_m, q_m)
    r_r = xmulr(t_m, t_r, q_m, q_r)
    s_m = xaddm(b_m, r_m)
    s_r = xaddr(b_m, b_r, r_m, r_r)
    u_m = xmulm(t_m, s_m)
    u_r = xmulr(t_m, t_r, s_m, s_r)
    return xaddr(a_m, a_r, u_m, u_r)
def xrsm(a: Nat) -> Nat:
    return 4611686018427387904+xgs(a-4611686018427387904)
def xrsr(a: Nat, r: Nat) -> Nat:
    g = xgs(a-4611686018427387904)
    e = xab(xresm(a, 4611686018427387904+g))+xresr(a, r, 4611686018427387904+g, 0)
    return (g//268435456+1)*e//65536+1 if e <= 8796093022208 else 9223372036854775808
def xtabm(w: Nat, a: Nat) -> Nat:
    i = (a+17179869184-4611686018427387904)//34359738368
    return xhorm(xsubm(a, 4611686018427387904+i*34359738368), xT(w, i, 0), xT(w, i, 1), xT(w, i, 2), xT(w, i, 3))
def xtabr(w: Nat, a: Nat, r: Nat) -> Nat:
    i = (a+17179869184-4611686018427387904)//34359738368
    t = xsubm(a, 4611686018427387904+i*34359738368)
    s = xsubr(a, r, 4611686018427387904+i*34359738368, 0)
    return xhorr(t, s, xT(w, i, 0), 1, xT(w, i, 1), 1, xT(w, i, 2), 1, xT(w, i, 3), 1)+2 if i < 16400 and xab(t)+s <= 9*2147483648 else 9223372036854775808
def xboym(a: Nat) -> Nat:
    return xtabm(1, a)
def xboyr(a: Nat, r: Nat) -> Nat:
    return xtabr(1, a, r)
def xexpm(a: Nat) -> Nat:
    return 4611686018427387904 if 4611686018427387904+562949953421312 <= a else xtabm(0, a)
def xexpr(a: Nat, r: Nat) -> Nat:
    return (1 if r <= 17592186044416 else 9223372036854775808) if 4611686018427387904+562949953421312 <= a else xtabr(0, a, r)
def xinvm(a_m: Nat) -> Nat:
    p_m = xrsm(a_m)
    return xmulm(p_m, p_m)
def xinvr(a_m: Nat, a_r: Nat) -> Nat:
    p_m = xrsm(a_m)
    p_r = xrsr(a_m, a_r)
    return xmulr(p_m, p_r, p_m, p_r)
def xdsqm(a_m: Nat, b_m: Nat) -> Nat:
    p_m = xrsm(b_m)
    return xmulm(a_m, p_m)
def xdsqr(a_m: Nat, a_r: Nat, b_m: Nat, b_r: Nat) -> Nat:
    p_m = xrsm(b_m)
    p_r = xrsr(b_m, b_r)
    return xmulr(a_m, a_r, p_m, p_r)
def xnearm(a_m: Nat, b_m: Nat) -> Nat:
    p_m = xrsm(a_m)
    q_m = xmulm(p_m, p_m)
    r_m = xmulm(b_m, q_m)
    s_m = xboym(r_m)
    return xmulm(p_m, s_m)
def xnearr(a_m: Nat, a_r: Nat, b_m: Nat, b_r: Nat) -> Nat:
    p_m = xrsm(a_m)
    p_r = xrsr(a_m, a_r)
    q_m = xmulm(p_m, p_m)
    q_r = xmulr(p_m, p_r, p_m, p_r)
    r_m = xmulm(b_m, q_m)
    r_r = xmulr(b_m, b_r, q_m, q_r)
    s_m = xboym(r_m)
    s_r = xboyr(r_m, r_r)
    return xmulr(p_m, p_r, s_m, s_r)
def xcoum(a: Nat, b: Nat) -> Nat:
    return xdsqm(xnat(1), b) if 32*(a-4611686018427387904) <= b-4611686018427387904 else xnearm(a, b)
def xcour(a: Nat, r: Nat, b: Nat, s: Nat) -> Nat:
    return (xdsqr(xnat(1), 1, b, s) if r < 9223372036854775808 and s < 9223372036854775808 and 4611686018427387904+r < a and 31*(a+r-4611686018427387904)+4611686018427387904+s <= b else 9223372036854775808) if 32*(a-4611686018427387904) <= b-4611686018427387904 else xnearr(a, r, b, s)
def xerr(x: Real, a: Nat) -> Real:
    return abs(x*17592186044416-(real(a)-4611686018427387904))
def xfun(w: Nat, k: Nat, x: Real) -> Real:
    return (exp(-x) if w == 0 else 2/sqrt(pi)*boys(k, x))/(1.0 if k == 0 else -1.0 if k == 1 else 2.0 if k == 2 else -6.0)
assert all(xerr(xfun(w, k, real(i)/512), xT(w, i, k)) <= 1 for i in range(16400) for w in range(2) for k in range(4))
assert exp(-31.0)*17592186044416 <= 1
assert (1-erf(5.5))*17592186044416 <= 1

def fyA(n: Nat, i: Nat, j: Nat) -> Nat: ...
def fyS(n: Nat, i: Nat, j: Nat) -> Nat: ...
def fyV(n: Nat, i: Nat, j: Nat) -> Nat: ...
def fyX(n: Nat, i: Nat) -> Nat: ...
def fyG(n: Nat) -> Nat: ...
def fyP(n: Nat) -> Nat: ...
def fyE(n: Nat) -> Nat: ...
def xelimm(k: Nat, i: Nat, j: Nat, a_m: Nat, b_m: Nat, c_m: Nat, d_m: Nat) -> Nat:
    return (d_m if j == k else xsubm(xnat(0), c_m)) if i == k else xmulm(b_m, d_m) if j == k else xsubm(a_m, xmulm(b_m, c_m))
def xelimr(k: Nat, i: Nat, j: Nat, a_m: Nat, a_r: Nat, b_m: Nat, b_r: Nat, c_m: Nat, c_r: Nat, d_m: Nat, d_r: Nat) -> Nat:
    return (d_r if j == k else xsubr(xnat(0), 0, c_m, c_r)) if i == k else xmulr(b_m, b_r, d_m, d_r) if j == k else xsubr(a_m, a_r, xmulm(b_m, c_m), xmulr(b_m, b_r, c_m, c_r))
def fy_term(a: Nat, b: Nat, p: Nat) -> Nat:
    @table(4, 4)
    def B_m(i: Nat, j: Nat) -> Nat:
        return fyA(b, uP(p, i), uP(p, j))
    @table(4, 4)
    def C_m(i: Nat, j: Nat) -> Nat:
        return xaddm(fyA(a, i, j), B_m(i, j))
    @table(4, 4)
    def C_r(i: Nat, j: Nat) -> Nat:
        return xaddr(fyA(a, i, j), 1, B_m(i, j), 1)
    z0_m = xdsqm(xnat(1), C_m(0, 0))
    z0_r = xdsqr(xnat(1), 0, C_m(0, 0), C_r(0, 0))
    I0_m = xinvm(C_m(0, 0))
    I0_r = xinvr(C_m(0, 0), C_r(0, 0))
    @table(4)
    def R0_m(j: Nat) -> Nat:
        return xmulm(C_m(0, j), I0_m)
    @table(4)
    def R0_r(j: Nat) -> Nat:
        return xmulr(C_m(0, j), C_r(0, j), I0_m, I0_r)
    @table(4, 4)
    def C1_m(i: Nat, j: Nat) -> Nat:
        return xelimm(0, i, j, C_m(i, j), C_m(i, 0), R0_m(j), I0_m)
    @table(4, 4)
    def C1_r(i: Nat, j: Nat) -> Nat:
        return xelimr(0, i, j, C_m(i, j), C_r(i, j), C_m(i, 0), C_r(i, 0), R0_m(j), R0_r(j), I0_m, I0_r)
    z1_m = xdsqm(z0_m, C1_m(1, 1))
    z1_r = xdsqr(z0_m, z0_r, C1_m(1, 1), C1_r(1, 1))
    I1_m = xinvm(C1_m(1, 1))
    I1_r = xinvr(C1_m(1, 1), C1_r(1, 1))
    @table(4)
    def R1_m(j: Nat) -> Nat:
        return xmulm(C1_m(1, j), I1_m)
    @table(4)
    def R1_r(j: Nat) -> Nat:
        return xmulr(C1_m(1, j), C1_r(1, j), I1_m, I1_r)
    @table(4, 4)
    def C2_m(i: Nat, j: Nat) -> Nat:
        return xelimm(1, i, j, C1_m(i, j), C1_m(i, 1), R1_m(j), I1_m)
    @table(4, 4)
    def C2_r(i: Nat, j: Nat) -> Nat:
        return xelimr(1, i, j, C1_m(i, j), C1_r(i, j), C1_m(i, 1), C1_r(i, 1), R1_m(j), R1_r(j), I1_m, I1_r)
    z2_m = xdsqm(z1_m, C2_m(2, 2))
    z2_r = xdsqr(z1_m, z1_r, C2_m(2, 2), C2_r(2, 2))
    I2_m = xinvm(C2_m(2, 2))
    I2_r = xinvr(C2_m(2, 2), C2_r(2, 2))
    @table(4)
    def R2_m(j: Nat) -> Nat:
        return xmulm(C2_m(2, j), I2_m)
    @table(4)
    def R2_r(j: Nat) -> Nat:
        return xmulr(C2_m(2, j), C2_r(2, j), I2_m, I2_r)
    @table(4, 4)
    def C3_m(i: Nat, j: Nat) -> Nat:
        return xelimm(2, i, j, C2_m(i, j), C2_m(i, 2), R2_m(j), I2_m)
    @table(4, 4)
    def C3_r(i: Nat, j: Nat) -> Nat:
        return xelimr(2, i, j, C2_m(i, j), C2_r(i, j), C2_m(i, 2), C2_r(i, 2), R2_m(j), R2_r(j), I2_m, I2_r)
    z3_m = xdsqm(z2_m, C3_m(3, 3))
    z3_r = xdsqr(z2_m, z2_r, C3_m(3, 3), C3_r(3, 3))
    I3_m = xinvm(C3_m(3, 3))
    I3_r = xinvr(C3_m(3, 3), C3_r(3, 3))
    @table(4)
    def R3_m(j: Nat) -> Nat:
        return xmulm(C3_m(3, j), I3_m)
    @table(4)
    def R3_r(j: Nat) -> Nat:
        return xmulr(C3_m(3, j), C3_r(3, j), I3_m, I3_r)
    @table(4, 4)
    def K_m(i: Nat, j: Nat) -> Nat:
        return xelimm(3, i, j, C3_m(i, j), C3_m(i, 3), R3_m(j), I3_m)
    @table(4, 4)
    def K_r(i: Nat, j: Nat) -> Nat:
        return xelimr(3, i, j, C3_m(i, j), C3_r(i, j), C3_m(i, 3), C3_r(i, 3), R3_m(j), R3_r(j), I3_m, I3_r)
    @table(4, 2)
    def v_m(j: Nat, k: Nat) -> Nat:
        return xaddm(fyV(a, j, k), fyV(b, uP(p, j), k))
    @table(4, 2)
    def v_r(j: Nat, k: Nat) -> Nat:
        return xaddr(fyV(a, j, k), 1, fyV(b, uP(p, j), k), 1)
    @table(4, 2)
    def m_m(i: Nat, k: Nat) -> Nat:
        return xdotm(K_m(i, 0), v_m(0, k), K_m(i, 1), v_m(1, k), K_m(i, 2), v_m(2, k), K_m(i, 3), v_m(3, k))
    @table(4, 2)
    def m_r(i: Nat, k: Nat) -> Nat:
        return xdotr(K_m(i, 0), K_r(i, 0), v_m(0, k), v_r(0, k), K_m(i, 1), K_r(i, 1), v_m(1, k), v_r(1, k), K_m(i, 2), K_r(i, 2), v_m(2, k), v_r(2, k), K_m(i, 3), K_r(i, 3), v_m(3, k), v_r(3, k))
    @table(4, 2)
    def y_m(j: Nat, k: Nat) -> Nat:
        return xsubm(m_m(j, k), fyS(a, j, k))
    @table(4, 2)
    def y_r(j: Nat, k: Nat) -> Nat:
        return xsubr(m_m(j, k), m_r(j, k), fyS(a, j, k), 1)
    @table(4, 2)
    def d_m(i: Nat, k: Nat) -> Nat:
        return xdotm(fyA(a, i, 0), y_m(0, k), fyA(a, i, 1), y_m(1, k), fyA(a, i, 2), y_m(2, k), fyA(a, i, 3), y_m(3, k))
    @table(4, 2)
    def d_r(i: Nat, k: Nat) -> Nat:
        return xdotr(fyA(a, i, 0), 1, y_m(0, k), y_r(0, k), fyA(a, i, 1), 1, y_m(1, k), y_r(1, k), fyA(a, i, 2), 1, y_m(2, k), y_r(2, k), fyA(a, i, 3), 1, y_m(3, k), y_r(3, k))
    @table(4, 2)
    def f_m(i: Nat, k: Nat) -> Nat:
        return xsubm(fyS(b, uP(p, i), k), fyS(a, i, k))
    @table(4, 2)
    def f_r(i: Nat, k: Nat) -> Nat:
        return xsubr(fyS(b, uP(p, i), k), 1, fyS(a, i, k), 1)
    @table(2)
    def q0_m(k: Nat) -> Nat:
        return xdotm(f_m(0, k), d_m(0, k), f_m(1, k), d_m(1, k), f_m(2, k), d_m(2, k), f_m(3, k), d_m(3, k))
    @table(2)
    def q0_r(k: Nat) -> Nat:
        return xdotr(f_m(0, k), f_r(0, k), d_m(0, k), d_r(0, k), f_m(1, k), f_r(1, k), d_m(1, k), d_r(1, k), f_m(2, k), f_r(2, k), d_m(2, k), d_r(2, k), f_m(3, k), f_r(3, k), d_m(3, k), d_r(3, k))
    q_m = xaddm(q0_m(0), q0_m(1))
    q_r = xaddr(q0_m(0), q0_r(0), q0_m(1), q0_r(1))
    ok_ = 1 if sum(xab(d_m(i, 0)) + xab(d_m(i, 1)) for i in range(4)) < 4503599627370496 and q_r < 1073741824 else 0
    @table(4, 2)
    def D_m(i: Nat, k: Nat) -> Nat:
        return d_m(i, k) if ok_ == 1 else 4611686018427387904
    @table(4, 2)
    def D_r(i: Nat, k: Nat) -> Nat:
        return d_r(i, k)
    Q_m = q_m
    Q_r = q_r if ok_ == 1 else 0
    x_m = xexpm(Q_m)
    x_r = xexpr(Q_m, Q_r)
    @table(4, 4)
    def T_m(i: Nat, j: Nat) -> Nat:
        return xdotm(K_m(j, 0), B_m(i, 0), K_m(j, 1), B_m(i, 1), K_m(j, 2), B_m(i, 2), K_m(j, 3), B_m(i, 3))
    @table(4, 4)
    def T_r(i: Nat, j: Nat) -> Nat:
        return xdotr(K_m(j, 0), K_r(j, 0), B_m(i, 0), 1, K_m(j, 1), K_r(j, 1), B_m(i, 1), 1, K_m(j, 2), K_r(j, 2), B_m(i, 2), 1, K_m(j, 3), K_r(j, 3), B_m(i, 3), 1)
    @table(4)
    def t_m(i: Nat) -> Nat:
        return xdotm(fyA(a, i, 0), T_m(i, 0), fyA(a, i, 1), T_m(i, 1), fyA(a, i, 2), T_m(i, 2), fyA(a, i, 3), T_m(i, 3))
    @table(4)
    def t_r(i: Nat) -> Nat:
        return xdotr(fyA(a, i, 0), 1, T_m(i, 0), T_r(i, 0), fyA(a, i, 1), 1, T_m(i, 1), T_r(i, 1), fyA(a, i, 2), 1, T_m(i, 2), T_r(i, 2), fyA(a, i, 3), 1, T_m(i, 3), T_r(i, 3))
    @table(2)
    def dd_m(k: Nat) -> Nat:
        return xdotm(D_m(0, k), D_m(0, k), D_m(1, k), D_m(1, k), D_m(2, k), D_m(2, k), D_m(3, k), D_m(3, k))
    @table(2)
    def dd_r(k: Nat) -> Nat:
        return xdotr(D_m(0, k), D_r(0, k), D_m(0, k), D_r(0, k), D_m(1, k), D_r(1, k), D_m(1, k), D_r(1, k), D_m(2, k), D_r(2, k), D_m(2, k), D_r(2, k), D_m(3, k), D_r(3, k), D_m(3, k), D_r(3, k))
    ts_m = xaddm(xaddm(t_m(0), t_m(1)), xaddm(t_m(2), t_m(3)))
    ts_r = xaddr(xaddm(t_m(0), t_m(1)), xaddr(t_m(0), t_r(0), t_m(1), t_r(1)), xaddm(t_m(2), t_m(3)), xaddr(t_m(2), t_r(2), t_m(3), t_r(3)))
    ds_m = xaddm(dd_m(0), dd_m(1))
    ds_r = xaddr(dd_m(0), dd_r(0), dd_m(1), dd_r(1))
    kin_m = xsubm(xmulm(xnat(3), ts_m), xaddm(ds_m, ds_m))
    kin_r = xsubr(xmulm(xnat(3), ts_m), xmulr(xnat(3), 0, ts_m, ts_r), xaddm(ds_m, ds_m), xaddr(ds_m, ds_r, ds_m, ds_r))
    @table(4, 3)
    def w_m(i: Nat, n: Nat) -> Nat:
        return xnrmm(m_m(i, 0), fyX(n, 0), m_m(i, 1), fyX(n, 1))
    @table(4, 3)
    def w_r(i: Nat, n: Nat) -> Nat:
        return xnrmr(m_m(i, 0), m_r(i, 0), fyX(n, 0), 1, m_m(i, 1), m_r(i, 1), fyX(n, 1), 1)
    @table(4, 3)
    def c_m(i: Nat, n: Nat) -> Nat:
        return xcoum(K_m(i, i), w_m(i, n))
    @table(4, 3)
    def c_r(i: Nat, n: Nat) -> Nat:
        return xcour(K_m(i, i), K_r(i, i), w_m(i, n), w_r(i, n))
    @table(4)
    def pn_m(i: Nat) -> Nat:
        return xaddm(xaddm(xmulm(xnat(4), c_m(i, 0)), c_m(i, 1)), c_m(i, 2))
    @table(4)
    def pn_r(i: Nat) -> Nat:
        return xaddr(xaddm(xmulm(xnat(4), c_m(i, 0)), c_m(i, 1)), xaddr(xmulm(xnat(4), c_m(i, 0)), xmulr(xnat(4), 0, c_m(i, 0), c_r(i, 0)), c_m(i, 1), c_r(i, 1)), c_m(i, 2), c_r(i, 2))
    u10_m = xaddm(xsubm(xsubm(K_m(1, 1), K_m(1, 0)), K_m(0, 1)), K_m(0, 0))
    u10_r = xaddr(xsubm(xsubm(K_m(1, 1), K_m(1, 0)), K_m(0, 1)), xsubr(xsubm(K_m(1, 1), K_m(1, 0)), xsubr(K_m(1, 1), K_r(1, 1), K_m(1, 0), K_r(1, 0)), K_m(0, 1), K_r(0, 1)), K_m(0, 0), K_r(0, 0))
    w10_m = xnrmm(m_m(1, 0), m_m(0, 0), m_m(1, 1), m_m(0, 1))
    w10_r = xnrmr(m_m(1, 0), m_r(1, 0), m_m(0, 0), m_r(0, 0), m_m(1, 1), m_r(1, 1), m_m(0, 1), m_r(0, 1))
    c10_m = xcoum(u10_m, w10_m)
    c10_r = xcour(u10_m, u10_r, w10_m, w10_r)
    u20_m = xaddm(xsubm(xsubm(K_m(2, 2), K_m(2, 0)), K_m(0, 2)), K_m(0, 0))
    u20_r = xaddr(xsubm(xsubm(K_m(2, 2), K_m(2, 0)), K_m(0, 2)), xsubr(xsubm(K_m(2, 2), K_m(2, 0)), xsubr(K_m(2, 2), K_r(2, 2), K_m(2, 0), K_r(2, 0)), K_m(0, 2), K_r(0, 2)), K_m(0, 0), K_r(0, 0))
    w20_m = xnrmm(m_m(2, 0), m_m(0, 0), m_m(2, 1), m_m(0, 1))
    w20_r = xnrmr(m_m(2, 0), m_r(2, 0), m_m(0, 0), m_r(0, 0), m_m(2, 1), m_r(2, 1), m_m(0, 1), m_r(0, 1))
    c20_m = xcoum(u20_m, w20_m)
    c20_r = xcour(u20_m, u20_r, w20_m, w20_r)
    s20_m = xaddm(c10_m, c20_m)
    s20_r = xaddr(c10_m, c10_r, c20_m, c20_r)
    u21_m = xaddm(xsubm(xsubm(K_m(2, 2), K_m(2, 1)), K_m(1, 2)), K_m(1, 1))
    u21_r = xaddr(xsubm(xsubm(K_m(2, 2), K_m(2, 1)), K_m(1, 2)), xsubr(xsubm(K_m(2, 2), K_m(2, 1)), xsubr(K_m(2, 2), K_r(2, 2), K_m(2, 1), K_r(2, 1)), K_m(1, 2), K_r(1, 2)), K_m(1, 1), K_r(1, 1))
    w21_m = xnrmm(m_m(2, 0), m_m(1, 0), m_m(2, 1), m_m(1, 1))
    w21_r = xnrmr(m_m(2, 0), m_r(2, 0), m_m(1, 0), m_r(1, 0), m_m(2, 1), m_r(2, 1), m_m(1, 1), m_r(1, 1))
    c21_m = xcoum(u21_m, w21_m)
    c21_r = xcour(u21_m, u21_r, w21_m, w21_r)
    s21_m = xaddm(s20_m, c21_m)
    s21_r = xaddr(s20_m, s20_r, c21_m, c21_r)
    u30_m = xaddm(xsubm(xsubm(K_m(3, 3), K_m(3, 0)), K_m(0, 3)), K_m(0, 0))
    u30_r = xaddr(xsubm(xsubm(K_m(3, 3), K_m(3, 0)), K_m(0, 3)), xsubr(xsubm(K_m(3, 3), K_m(3, 0)), xsubr(K_m(3, 3), K_r(3, 3), K_m(3, 0), K_r(3, 0)), K_m(0, 3), K_r(0, 3)), K_m(0, 0), K_r(0, 0))
    w30_m = xnrmm(m_m(3, 0), m_m(0, 0), m_m(3, 1), m_m(0, 1))
    w30_r = xnrmr(m_m(3, 0), m_r(3, 0), m_m(0, 0), m_r(0, 0), m_m(3, 1), m_r(3, 1), m_m(0, 1), m_r(0, 1))
    c30_m = xcoum(u30_m, w30_m)
    c30_r = xcour(u30_m, u30_r, w30_m, w30_r)
    s30_m = xaddm(s21_m, c30_m)
    s30_r = xaddr(s21_m, s21_r, c30_m, c30_r)
    u31_m = xaddm(xsubm(xsubm(K_m(3, 3), K_m(3, 1)), K_m(1, 3)), K_m(1, 1))
    u31_r = xaddr(xsubm(xsubm(K_m(3, 3), K_m(3, 1)), K_m(1, 3)), xsubr(xsubm(K_m(3, 3), K_m(3, 1)), xsubr(K_m(3, 3), K_r(3, 3), K_m(3, 1), K_r(3, 1)), K_m(1, 3), K_r(1, 3)), K_m(1, 1), K_r(1, 1))
    w31_m = xnrmm(m_m(3, 0), m_m(1, 0), m_m(3, 1), m_m(1, 1))
    w31_r = xnrmr(m_m(3, 0), m_r(3, 0), m_m(1, 0), m_r(1, 0), m_m(3, 1), m_r(3, 1), m_m(1, 1), m_r(1, 1))
    c31_m = xcoum(u31_m, w31_m)
    c31_r = xcour(u31_m, u31_r, w31_m, w31_r)
    s31_m = xaddm(s30_m, c31_m)
    s31_r = xaddr(s30_m, s30_r, c31_m, c31_r)
    u32_m = xaddm(xsubm(xsubm(K_m(3, 3), K_m(3, 2)), K_m(2, 3)), K_m(2, 2))
    u32_r = xaddr(xsubm(xsubm(K_m(3, 3), K_m(3, 2)), K_m(2, 3)), xsubr(xsubm(K_m(3, 3), K_m(3, 2)), xsubr(K_m(3, 3), K_r(3, 3), K_m(3, 2), K_r(3, 2)), K_m(2, 3), K_r(2, 3)), K_m(2, 2), K_r(2, 2))
    w32_m = xnrmm(m_m(3, 0), m_m(2, 0), m_m(3, 1), m_m(2, 1))
    w32_r = xnrmr(m_m(3, 0), m_r(3, 0), m_m(2, 0), m_r(2, 0), m_m(3, 1), m_r(3, 1), m_m(2, 1), m_r(2, 1))
    c32_m = xcoum(u32_m, w32_m)
    c32_r = xcour(u32_m, u32_r, w32_m, w32_r)
    s32_m = xaddm(s31_m, c32_m)
    s32_r = xaddr(s31_m, s31_r, c32_m, c32_r)
    ps_m = xaddm(xaddm(pn_m(0), pn_m(1)), xaddm(pn_m(2), pn_m(3)))
    ps_r = xaddr(xaddm(pn_m(0), pn_m(1)), xaddr(pn_m(0), pn_r(0), pn_m(1), pn_r(1)), xaddm(pn_m(2), pn_m(3)), xaddr(pn_m(2), pn_r(2), pn_m(3), pn_r(3)))
    pot_m = xsubm(s32_m, ps_m)
    pot_r = xsubr(s32_m, s32_r, ps_m, ps_r)
    H_m = xsubm(xaddm(kin_m, pot_m), fyE(0))
    H_r = xsubr(xaddm(kin_m, pot_m), xaddr(kin_m, kin_r, pot_m, pot_r), fyE(0), 1)
    gg_m = xmulm(fyG(a), fyG(b))
    gg_r = xmulr(fyG(a), 1, fyG(b), 1)
    zz_m = xmulm(gg_m, z3_m)
    zz_r = xmulr(gg_m, gg_r, z3_m, z3_r)
    zzz_m = xmulm(zz_m, zz_m)
    zzz_r = xmulr(zz_m, zz_r, zz_m, zz_r)
    zc_m = xmulm(zzz_m, zz_m)
    zc_r = xmulr(zzz_m, zzz_r, zz_m, zz_r)
    o_m = xmulm(zc_m, x_m)
    o_r = xmulr(zc_m, zc_r, x_m, x_r)
    os_m = xmulm(o_m, fyP(p))
    os_r = xmulr(o_m, o_r, fyP(p), 1)
    all_m = xmulm(os_m, H_m)
    all_r = xmulr(os_m, os_r, H_m, H_r)
    return all_m + all_r if ok_ == 1 and all_r < 9223372036854775808 else 0
def fy_val(a: Nat, b: Nat, p: Nat) -> Real:
    n = 0 if a < uN(1) or b < uN(1) or a < uN(2) else fy_term(a, b, p)
    return uC(a) * uC(b) * (qm_perm_sign(4, 4, p) * u_term(a, b, p)) / pi ** 6 * 17592186044416 if n == 0 else real(n) - 4611686018427387904
def fy_pair(a: Nat, b: Nat) -> Real:
    return sum(fy_val(a, b, p) for p in range(24))
assert all(n < uN(1) or xerr(uA(n, i, j), fyA(n, i, j)) <= 1 for n in range(uN(0)) for i in range(4) for j in range(4))
assert all(xerr(uS(n, i, k), fyS(n, i, k)) <= 1 for n in range(uN(0)) for i in range(4) for k in range(2))
assert all(n < uN(1) or xerr(sum(uA(n, j, l) * uS(n, l, k) for l in range(4)), fyV(n, j, k)) <= 1 for n in range(uN(0)) for j in range(4) for k in range(2))
assert all(n < uN(1) or xerr(sum(uA(n, uP(p, j), uP(p, l)) * uS(n, uP(p, l), k) for l in range(4)), fyV(n, uP(p, j), k)) <= 1 for n in range(uN(0)) for p in range(24) for j in range(4) for k in range(2))
assert all(xerr(uC0(n), fyG(n)) <= 1 for n in range(uN(0)))
assert all(xerr(uX(n, k), fyX(n, k)) <= 1 for n in range(3) for k in range(2))
assert all(xerr(qm_perm_sign(4, 4, p), fyP(p)) <= 1 for p in range(24))
assert xerr(uE(0), fyE(0)) <= 1
assert all(uP(p, i) < 4 for p in range(24) for i in range(4))
assert sum(2 * sum(fy_pair(a, b) for b in range(a)) + fy_pair(a, a) for a in range(uN(0))) < 0

def dl(p: Nat, q: Nat) -> Real:
    return real(1) if p == q else real(0)

def tri(q: Nat) -> Nat:
    return q * (q - 1) // 2

def g_ov(a: Real, b: Real, d2: Real) -> Real:
    u = 1 / (a + b)
    return sqrt(pi * u) ** 3 * exp(-(a * b * u * d2))

def g_d2(x: Real, y: Real, z: Real) -> Real:
    return x * x + y * y + z * z

def g_f1(u: Real, pp: Real, v: Real, ex: Real) -> Real:
    return (v - ex) / (2 * (pp / u)) if 0.000001 < pp / u else 2 / sqrt(pi * u) * boys(1, pp / u)

def g_r(s: Real, uu: Real) -> Real:
    return (uu + s / 2) * cou(s, uu) + s / sqrt(pi * s) * exp(-(uu / s))

def g_h(a: Real, b: Real, u: Real, d2: Real, v: Real) -> Real:
    return a * b * u * (3 - 2 * (a * b * u * d2)) - 6 * v + 1 / 2

def g_hh(a: Real, b: Real, u: Real, d2: Real, pp: Real, pd: Real, v: Real) -> Real:
    e = exp(-(pp / u))
    ex = 2 / sqrt(pi * u) * e
    f1 = g_f1(u, pp, v, ex)
    a2 = b * u * (b * u) * d2 + 3 / 2 * u
    b2 = a * u * (a * u) * d2 + 3 / 2 * u
    ca = 3 * a + 1 / 2 - 2 * a * a * a2
    cb = 3 * b + 1 / 2 - 2 * b * b * b2
    m = a * b * u
    return ca * cb + m * m * (6 - 8 * m * d2) - 6 * (ca + cb) * v + 24 * m * (b - a) * pd * f1 - 6 * (a * a + b * b) * u * ex + 36 * (2 / u * e * boys(0, -(pp / u)))

def dim(i: Nat) -> Nat: ...
def bs(g: Nat) -> Nat: ...
def bp(g: Nat, i: Nat) -> Nat: ...
def bq(g: Nat, i: Nat) -> Nat: ...
def bsg(p: Nat, q: Nat) -> Nat: ...
def bpos(p: Nat, q: Nat) -> Nat: ...

def nO() -> Nat:
    return dim(0)

def nP() -> Nat:
    return dim(1)

def nD() -> Nat:
    return dim(2)

def nG() -> Nat:
    return dim(3)

assert 4 < nO() and nO() <= nG() and nG() <= nP() and nP() <= nD()
assert all(bsg(p, q) < 2 and bpos(p, q) < bs(bsg(p, q)) and bp(bsg(p, q), bpos(p, q)) == p and bq(bsg(p, q), bpos(p, q)) == q for q in range(nO()) for p in range(q))
assert all(bp(g, i) < bq(g, i) and bq(g, i) < nO() and bsg(bp(g, i), bq(g, i)) == g and bpos(bp(g, i), bq(g, i)) == i for g in range(2) for i in range(bs(g)))

def gd(i: Nat, k: Nat) -> Real: ...
def gm(i: Nat) -> Nat: ...
def fCd(i: Nat, j: Nat) -> Real: ...
def fpar(j: Nat) -> Nat: ...
def fVd(p: Nat, t: Nat) -> Real: ...
def fVi(p: Nat, t: Nat) -> Nat: ...
def fVn(p: Nat) -> Nat: ...
def fMd(p: Nat, t: Nat) -> Real: ...
def fMi(p: Nat, t: Nat) -> Nat: ...
def fMn(p: Nat) -> Nat: ...

@table(nD())
def ga(i: Nat) -> Real:
    return gd(i, 0) if 0 < gd(i, 0) else 1

@table(nD(), 5)
def gp(i: Nat, k: Nat) -> Real:
    return gd(i, k)

@table(nD(), nD())
def gS(i: Nat, j: Nat) -> Real:
    return gp(i, 4) * gp(j, 4) * g_ov(ga(i), ga(j), g_d2(gp(i, 1) - gp(j, 1), gp(i, 2) - gp(j, 2), gp(i, 3) - gp(j, 3)))

def gr(i: Nat) -> Nat:
    return i if gm(i) < i else gm(i)

@table(nO(), nG())
def fV(p: Nat, t: Nat) -> Real:
    return fVd(p, t)

@table(nO(), nO())
def fM(p: Nat, t: Nat) -> Real:
    return fMd(p, t)

def f_pm(i: Nat, x: Real, y: Real) -> Real:
    return x - y if gm(i) < i else x + y

@table(nO(), nG())
def fU1(p: Nat, i: Nat) -> Real:
    return sum(fV(p, t) * f_pm(fVi(p, t), dl(gr(fVi(p, t)), i), dl(gm(gr(fVi(p, t))), i)) for t in range(fVn(p)))

@table(nO(), nG())
def fU(p: Nat, i: Nat) -> Real:
    return sum(fM(p, t) * fU1(fMi(p, t), i) for t in range(fMn(p)))

@table(nO(), nO())
def fUU(p: Nat, q: Nat) -> Real:
    return sum(fU(p, i) * fU(q, i) for i in range(nG()))

@table(nO() + 1, nO(), nO())
def fEl(k: Nat, i: Nat, j: Nat) -> Real:
    return fUU(i, j) if k == 0 else qm_eliminate(k - 1, i, j, fEl(k - 1, i, j), fEl(k - 1, i, k - 1), fEl(k - 1, k - 1, j), fEl(k - 1, k - 1, k - 1))

@table(nG(), nO())
def fZ(i: Nat, p: Nat) -> Real:
    return sum(fU(q, i) * fEl(nO(), q, p) for q in range(nO()))

def fCt(i: Nat, j: Nat) -> Real:
    return (-fCd(gm(i), j) if fpar(j) == 1 else fCd(gm(i), j)) if gm(i) < i else fCd(i, j)

@table(nO(), nD())
def fRes(p: Nat, j: Nat) -> Real:
    return dl(p, j) - sum(fU(p, k) * fCt(k, j) for k in range(nG()))

@table(nD(), nD())
def fC(i: Nat, j: Nat) -> Real:
    return 0 if i < nP() and nP() <= j else fCt(i, j) + sum(fZ(i, p) * fRes(p, j) for p in range(nO())) if i < nG() else fCt(i, j)

@table(nD(), nD())
def fCC(i: Nat, j: Nat) -> Real:
    return sum(fC(i, k) * fC(j, k) for k in range(nD())) if j <= i else 0

assert all(gm(i) < nD() and gm(gm(i)) == i and ga(gm(i)) == ga(i) and gp(gm(i), 1) == gp(i, 1) and gp(gm(i), 2) == gp(i, 2) and gp(gm(i), 3) == -gp(i, 3) and gp(gm(i), 4) == gp(i, 4) for i in range(nD()))
assert all(gm(i) < nG() for i in range(nG()))
assert all(all(fVi(p, t) < nG() for t in range(fVn(p))) and all(fMi(p, t) < nO() for t in range(fMn(p))) for p in range(nO()))
assert psd(nO(), lambda i, j: fUU(i, j) - (0.000001 if i == j else 0))
assert psd(nD(), lambda i, j: fCC(max(i, j), min(i, j)) - gS(i, j) - 0.000000000000000001 * dl(i, j))

def tpA(p: Nat, q: Nat) -> Real: ...
def tpq(p: Nat, i: Nat) -> Real: ...
def tpql(p: Nat) -> Nat: ...
def tpqi(p: Nat) -> Nat: ...

def aA2(p: Nat, q: Nat) -> Real:
    return tpA(min(p, q), max(p, q))

@table(nP(), nP() - nO())
def aqd(p: Nat, m: Nat) -> Real:
    return sum(dl(tpqi(p) + i, m) * tpq(p, i) for i in range(tpql(p)))

@table(nP(), nP())
def aA(p: Nat, q: Nat) -> Real:
    return (aA2(p, q) if p < nO() and q < nO() else 0) + sum(tpq(p, i) * aqd(q, tpqi(p) + i) for i in range(tpql(p)))

def odim(k: Nat) -> Nat: ...
def onk(s: Nat) -> Nat: ...
def onx(a: Nat, s: Nat) -> Nat: ...
def oi(s: Nat, i: Nat) -> Nat: ...
def ogd(a: Nat, s: Nat, i: Nat, k: Nat) -> Real: ...
def opar(j: Nat) -> Nat: ...
def oL0(a: Nat, j: Nat, i: Nat) -> Real: ...
def oL1(a: Nat, j: Nat, i: Nat) -> Real: ...
def oL2(a: Nat, j: Nat, i: Nat) -> Real: ...
def ocs(a: Nat, j: Nat) -> Real: ...
def ois(a: Nat, s: Nat, i: Nat) -> Real: ...

def opr(j: Nat) -> Nat:
    return 0 if opar(j) == 0 else 1

def osg(s: Nat) -> Real:
    return 1 if s == 0 else -1

def oni(a: Nat, s: Nat) -> Nat:
    return onk(s) + onx(a, s)

def oty(s: Nat, i: Nat) -> Nat:
    return 0 if i < onk(s) else 1

@table(3, 2, odim(0))
def oa(a: Nat, s: Nat, i: Nat) -> Real:
    return ga(oi(s, i)) if i < onk(s) else ogd(a, s, i, 0) if 0 < ogd(a, s, i, 0) else 1

@table(3, 2, odim(0), 5)
def og(a: Nat, s: Nat, i: Nat, k: Nat) -> Real:
    return gp(oi(s, i), k) if i < onk(s) else ogd(a, s, i, k)

def o_q2(a: Real, b: Real, u: Real, d2: Real, pp: Real, pd: Real, v: Real) -> Real:
    return 4 * g_hh(a, b, u, d2, pp, pd, v) + g_h(a, b, u, d2, v)

def o_q(t: Nat, s: Nat, a: Real, b: Real, u: Real, d2: Real, pp: Real, pd: Real) -> Real:
    return 4 if t == 0 and s == 0 else -4 * g_h(a, b, u, d2, cou(u, pp)) if t == 0 or s == 0 else o_q2(a, b, u, d2, pp, pd, cou(u, pp))

def o_pq(t: Nat, s: Nat, a: Real, x: Real, y: Real, b: Real, x2: Real, y2: Real, cx: Real, cy: Real, z: Real, z2: Real) -> Real:
    u = 1 / (a + b)
    px = (a * x + b * x2) * u - cx
    py = (a * y + b * y2) * u - cy
    pz = (a * z + b * z2) * u
    d2 = g_d2(x - x2, y - y2, z - z2)
    return g_ov(a, b, d2) * o_q(t, s, a, b, u, d2, g_d2(px, py, pz), (x2 - x) * px + (y2 - y) * py + (z2 - z) * pz)

@table(3, 2)
def onX(a: Nat, k: Nat) -> Real:
    return nX(a, k)

def o_ij(a: Nat, s: Nat, i: Nat, j: Nat, z: Real, z2: Real) -> Real:
    return o_pq(oty(s, i), oty(s, j), oa(a, s, i), og(a, s, i, 1), og(a, s, i, 2), oa(a, s, j), og(a, s, j, 1), og(a, s, j, 2), onX(a, 0), onX(a, 1), z, z2)

def o_zz(a: Nat, s: Nat, i: Nat, j: Nat, z: Real, z2: Real) -> Real:
    return (1 + osg(s)) * o_ij(a, s, i, j, z, z2) if z == 0 or z2 == 0 else o_ij(a, s, i, j, z, z2) + osg(s) * o_ij(a, s, i, j, z, -z2)

@table(odim(0), 3, 2, odim(0))
def oQ(i: Nat, a: Nat, s: Nat, j: Nat) -> Real:
    return 2 * og(a, s, i, 4) * og(a, s, j, 4) * o_zz(a, s, i, j, og(a, s, i, 3), og(a, s, j, 3)) if j <= i and i < oni(a, s) else 0

@table(nD() + 55, 3, odim(0))
def oL(j: Nat, a: Nat, i: Nat) -> Real:
    return (oL0(a, j, i) + 256 * oL1(a, j, i) + 65536 * oL2(a, j, i)) * ocs(a, j) * ois(a, opr(j), i)

def o_t(k: Nat, a: Nat, s: Nat, i: Nat) -> Real:
    return sum(oQ(i, a, s, j) * oL(k, a, j) for j in range(i)) + oQ(i, a, s, i) * oL(k, a, i) / 2

@table(nD() + 55, 3, odim(0))
def oT(k: Nat, a: Nat, i: Nat) -> Real:
    return o_t(k, a, opr(k), i) if i < oni(a, opr(k)) else 0

@table(nD() + 55, 3, nD() + 55)
def oM(j: Nat, a: Nat, k: Nat) -> Real:
    return sum(oL(j, a, i) * oT(k, a, i) for i in range(oni(a, opr(j)))) if opr(j) == opr(k) else 0

@table(nD(), 2, nD())
def oE(k: Nat, s: Nat, i: Nat) -> Real:
    return fC(oi(s, i), k) + osg(s) * fC(gm(oi(s, i)), k) if i < onk(s) else 0

def o_l(j: Nat, a: Nat, s: Nat, k: Nat) -> Real:
    return sum(oL(j, a, i) * oE(k, s, i) for i in range(onk(s)))

@table(nD() + 55, 3, nD() + 55)
def oF(j: Nat, a: Nat, k: Nat) -> Real:
    return 2 * ((o_l(j, a, opr(j), k) if k < nD() else 0) - oM(j, a, k))

def o_in(a: Nat, i: Nat) -> Nat:
    return 1 if i < nD() or (nD() + 55 * a <= i and i < nD() + 55 * a + 55) else 0

def o_loc(a: Nat, i: Nat) -> Nat:
    return i if i < nD() else i - 55 * a

def o_g(a: Nat, i: Nat, j: Nat) -> Real:
    return (oF(o_loc(a, i), a, o_loc(a, j)) if o_in(a, j) == 1 else 0) if o_in(a, i) == 1 else 0

def o_a(i: Nat, j: Nat) -> Real:
    return aA(i, j) if i < nP() and j < nP() else 0

assert all(oi(s, i) < nD() for s in range(2) for i in range(onk(s)))
assert all(psd(55, lambda i, j: -oM(nD() + i, a, nD() + j) - 0.000001 * dl(i, j)) for a in range(3))
assert psd(nD() + 165, lambda i, j: sum(nZ(a) / 6 * o_g(a, i, j) for a in range(3)) - o_a(i, j))

def sG(k: Nat, a: Nat) -> Real: ...
def sQ(k: Nat, a: Nat) -> Real: ...
def sY(t: Nat, k: Nat, p: Nat) -> Real: ...
def sz(i: Nat) -> Real: ...
def sN(i: Nat) -> Nat: ...

def gi(p: Nat, q: Nat) -> Nat:
    return 2 + nO() * p + q if p < 5 else (2 + nO() * (5 + q) + p if q < 5 else 1)

@table(10 * nO() + 2, 10 * nO() + 2)
def sGt(a: Nat, b: Nat) -> Real:
    return sum(sG(k, a) * sG(k, b) for k in range(sN(0)))

@table(10 * nO() + 2, 10 * nO() + 2)
def sQt(a: Nat, b: Nat) -> Real:
    return sum(sQ(k, a) * sQ(k, b) for k in range(sN(1)))

@table(2, nO(), nO())
def sYt(t: Nat, p: Nat, r: Nat) -> Real:
    return sum(sY(t, k, p) * sY(t, k, r) for k in range(nO()))

def so0() -> Real:
    return sGt(0, 0) + sum(sQt(gi(p, q), gi(p, q)) - sQt(gi(p, q), gi(q, p)) for p in range(nO()) for q in range(nO())) + 4 * sum(sYt(1, q, q) for q in range(nO())) + 12 * sz(0) ** 2

def so1(p: Nat, r: Nat) -> Real:
    return (2 * sGt(0, gi(p, r)) + sum(sGt(gi(p, q), gi(r, q)) for q in range(nO()))) + sum(sQt(gi(q, p), gi(r, q)) + sQt(gi(p, q), gi(q, r)) - sQt(gi(p, q), gi(r, q)) - sQt(gi(q, p), gi(q, r)) for q in range(nO())) + 3 * sYt(0, p, r) - (sum(sYt(1, q, q) for q in range(nO())) * dl(p, r) + 3 * sYt(1, p, r)) - 6 * sz(0) ** 2 * dl(p, r)

def so2(p: Nat, q: Nat, r: Nat, s: Nat) -> Real:
    x = sQt(gi(p, q), gi(r, s)) - sGt(gi(p, s), gi(r, q))
    return x + (sYt(1, p, r) - sYt(0, p, r) + sz(0) ** 2 * dl(p, r)) if q == s else x

def wL(g: Nat, i: Nat) -> Real: ...
def wS(g: Nat, k: Nat) -> Real: ...

@table(2, max(bs(0), bs(1)), max(bs(0), bs(1)))
def wLt(g: Nat, i: Nat, k: Nat) -> Real:
    return wL(g, tri(i + 1) + k) * wS(g, k) if k <= i and i < bs(g) else 0

@table(2, max(bs(0), bs(1)), max(bs(0), bs(1)))
def wWt(g: Nat, i: Nat, j: Nat) -> Real:
    return sum(wLt(g, i, k) * wLt(g, j, k) for k in range(j + 1)) if j <= i and i < bs(g) else 0

def wWb(g: Nat, i: Nat, j: Nat) -> Real:
    return wWt(g, max(i, j), min(i, j))

def wW(p: Nat, q: Nat, r: Nat, s: Nat) -> Real:
    return wWb(bsg(p, q), bpos(p, q), bpos(r, s)) if bsg(p, q) == bsg(r, s) else 0

def kex(c: Nat) -> Real: ...
def kcl(i: Nat) -> Nat: ...

def kmh(a: Nat, b: Nat) -> Nat:
    return (a // 4294967296) * (b // 4294967296) + (a // 4294967296) * (b % 4294967296) // 4294967296 + (a % 4294967296) * (b // 4294967296) // 4294967296

def krs(k: Nat, x: Real, acc: Nat) -> Nat:
    return acc if k == 0 else krs(k - 1, x, acc + 2 ** (k - 1) if real(acc + 2 ** (k - 1)) < x else acc)

def krd(x: Real) -> Nat:
    return krs(64, x + 0.4999912347, 0)

def kSt(l: Nat) -> Nat:
    return 274877906944 if l == 0 else 2199023255552 if l == 1 else 8796093022208 if l == 2 else 35184372088832 if l == 3 else 140737488355328 if l == 4 else 281474976710656 if l == 5 else 562949953421312 if l == 6 else 1125899906842624 if l == 7 else 2251799813685248 if l == 8 else 4503599627370496

def kM0(l: Nat) -> Nat:
    return 0 if l == 0 else 2048 if l == 1 else 4096 if l < 5 else 8192

def kNode(l: Nat, m: Nat) -> Real:
    return ((real(m) + 1) * real(kSt(l)) - 1) / 140737488355328

@table(10, 16384, 4)
def kF(l: Nat, m: Nat, k: Nat) -> Real:
    return boys(k, kNode(l, m))

def kCr(l: Nat, m: Nat, k: Nat) -> Real:
    return 18014398509481984 * (2 / sqrt(pi) * ((1 + kNode(l, m)) * kF(l, m, 0) - kNode(l, m) * kF(l, m, 1)) if k == 0 else (kF(l, m, k - 1) - kF(l, m, k)) / sqrt(pi) * (real(kSt(l)) / 140737488355328) ** k / real(6 if k == 3 else k))

@table(655360)
def kTc(i: Nat) -> Nat:
    return krd(kCr(i // 65536, i // 4 % 16384, i % 4))

def kTl(l: Nat, st: Nat, mu: Nat, x: Nat) -> Nat:
    o = 65536 * l + 4 * (x // st)
    t = (st - 1 - x % st) * mu
    return kTc(o) - kmh(kTc(o + 1) + kmh(kTc(o + 2) + kmh(kTc(o + 3), t), t), t)

def kT(x: Nat) -> Nat:
    return kTl(0, 274877906944, 67108864, x) if x // 274877906944 < 16384 else kTl(1, 2199023255552, 8388608, x) if x // 2199023255552 < 16384 else kTl(2, 8796093022208, 2097152, x) if x // 8796093022208 < 16384 else kTl(3, 35184372088832, 524288, x) if x // 35184372088832 < 16384 else kTl(4, 140737488355328, 131072, x) if x // 140737488355328 < 16384 else kTl(5, 281474976710656, 65536, x) if x // 281474976710656 < 16384 else kTl(6, 562949953421312, 32768, x) if x // 562949953421312 < 16384 else kTl(7, 1125899906842624, 16384, x) if x // 1125899906842624 < 16384 else kTl(8, 2251799813685248, 8192, x) if x // 2251799813685248 < 16384 else kTl(9, 4503599627370496, 4096, x)

assert all(m < kM0(l) or (all(abs(real(kTc(65536 * l + 4 * m + k)) - kCr(l, m, k)) <= 1 for k in range(4)) and real(kTc(65536 * l + 4 * m)) <= 18446744073709551616 and (boys(3, real(m) * real(kSt(l)) / 140737488355328) - boys(4, real(m) * real(kSt(l)) / 140737488355328)) / sqrt(pi) * (real(kSt(l)) / 140737488355328) ** 4 / 24 * 18014398509481984 <= 205) for m in range(16384) for l in range(10))

@table(1024)
def kU(c: Nat) -> Real:
    return 1 / (kex(c // 32) + kex(c % 32))

@table(1024, 1024, 2)
def kC(c: Nat, d: Nat, t: Nat) -> Nat:
    return krd(9007199254740992 / (kU(c) + kU(d)) if t == 0 else 2305843009213693952 * sqrt(kU(c) + kU(d)))

assert all(abs(real(kC(c, d, 0)) - 9007199254740992 / (kU(c) + kU(d))) <= 1 and abs(real(kC(c, d, 1)) - 2305843009213693952 * sqrt(kU(c) + kU(d))) <= 1 and 0.0221 <= sqrt(kU(c) + kU(d)) and sqrt(kU(c) + kU(d)) <= 4.001 for c in range(1024) for d in range(1024))

def kPr(i: Nat, j: Nat, t: Nat) -> Real:
    return (ga(i) * gp(i, t + 1) + ga(j) * gp(j, t + 1)) * (1 / (ga(i) + ga(j)))

@table(nP(), nP(), 5)
def kP(i: Nat, j: Nat, t: Nat) -> Nat:
    return krd(2305843009213693952 * (kPr(i, j, t) + 4)) if t < 3 else krd(9223372036854775808 * gS(i, j)) if t == 3 else 32 * kcl(i) + kcl(j)

assert all(all(abs(real(kP(i, j, t)) - 2305843009213693952 * (kPr(i, j, t) + 4)) <= 1 and abs(kPr(i, j, t)) <= 4 for t in range(3)) and abs(real(kP(i, j, 3)) - 9223372036854775808 * gS(i, j)) <= 1 and abs(gS(i, j)) <= 1.0001 and kP(i, j, 4) < 1024 and kex(kP(i, j, 4) // 32) == ga(i) and kex(kP(i, j, 4) % 32) == ga(j) for i in range(nP()) for j in range(nP()))

def ksq(a: Nat, b: Nat) -> Nat:
    d = max(a, b) - min(a, b)
    return kmh(d, d)

def kRv(x: Nat, y: Nat, z: Nat, s: Nat, c: Nat, k: Nat, l: Nat) -> Nat:
    d = kP(k, l, 4)
    return kmh(kmh(kT(kmh(ksq(x, kP(k, l, 0)) + ksq(y, kP(k, l, 1)) + ksq(z, kP(k, l, 2)), kC(c, d, 0))), kC(c, d, 1)), kmh(s, kP(k, l, 3)))

def kR(i: Nat, j: Nat, k: Nat, l: Nat) -> Nat:
    return kRv(kP(i, j, 0), kP(i, j, 1), kP(i, j, 2), kP(i, j, 3), kP(i, j, 4), k, l)

def kBd(i: Nat, j: Nat, t: Nat) -> Nat: ...
def kKd(s: Nat, i: Nat, j: Nat) -> Real: ...
def kKf(i: Nat, j: Nat) -> Nat: ...

def kBl(i: Nat, j: Nat, t: Nat) -> Nat:
    return kBd(gm(i), gm(j), t) if gm(i) < i and j + 1 < i else kBd(i, j, t)

@table(nP(), nP(), 2)
def kBw(i: Nat, j: Nat, t: Nat) -> Nat:
    return kBl(i, j, t) if j <= i else 2097152 + 4398046511104 + 9223372036854775808 - kBl(j, i, t)

def kfd(w: Nat, s: Nat) -> Nat:
    return w % 2097152 if s == 0 else w // 2097152 % 2097152 if s == 1 else w // 4398046511104

@table(6, nP(), nP())
def kBf(s: Nat, i: Nat, j: Nat) -> Nat:
    return kfd(kBw(i, j, s // 3), s % 3)

@table(6, nP(), nP())
def kB(s: Nat, i: Nat, j: Nat) -> Real:
    return real(kBf(s, i, j)) / 1048576 - 1

assert all(kBf(s, i, j) + kBf(s, j, i) == 2097152 and kBf(s, gm(i), gm(j)) == kBf(s, i, j) for i in range(nP()) for j in range(nP()) for s in range(6))
assert all(gm(i) < nP() and (i <= gm(i) or (gm(i) + 1 == i and all(gm(j) < gm(i) for j in range(gm(i))))) for i in range(nP()))

def kGp(v: Nat, w: Nat) -> Nat:
    return (v % 2097152) * (w % 2097152) + (v // 2097152 % 2097152) * (w // 2097152 % 2097152) + (v // 4398046511104) * (w // 4398046511104) + 3 * 1099511627776

def kGm(v: Nat) -> Nat:
    return (v % 2097152 + v // 2097152 % 2097152 + v // 4398046511104) * 1048576

def ksp(a: Nat, u: Nat, v: Nat) -> Nat:
    return 18014398509481984 + kmh(a * 131072, (u - v) * 1024) + 3 if v <= u else 18014398509481984 - kmh(a * 131072, (v - u) * 1024)

def ksm(x: Nat, y: Nat, u: Nat, v: Nat) -> Nat:
    return ksp(x - y, u + 148, v) if y <= x else ksp(y - x, v + 148, u)

def kpsi(a0: Nat, a1: Nat, b0: Nat, b1: Nat, c0: Nat, c1: Nat, d0: Nat, d1: Nat, e0: Nat, e1: Nat, f0: Nat, f1: Nat, r1: Nat, r2: Nat, r3: Nat) -> Nat:
    cp = kGp(e0, f0) + kGp(e1, f1)
    cm = kGm(e0) + kGm(e1) + kGm(f0) + kGm(f1)
    return ksm(kGp(c0, d0) + kGp(c1, d1) + cp, kGm(c0) + kGm(c1) + kGm(d0) + kGm(d1) + cm, r1, r3) + ksm(kGp(a0, b0) + kGp(a1, b1) + cm, kGm(a0) + kGm(a1) + kGm(b0) + kGm(b1) + cp, r2, r3)

def kn1(i: Nat, j: Nat, k: Nat, o: Nat, n: Nat) -> Real:
    p0 = kP(i, j, 0)
    p1 = kP(i, j, 1)
    p2 = kP(i, j, 2)
    p3 = kP(i, j, 3)
    p4 = kP(i, j, 4)
    q0 = kP(i, k, 0)
    q1 = kP(i, k, 1)
    q2 = kP(i, k, 2)
    q3 = kP(i, k, 3)
    q4 = kP(i, k, 4)
    r0 = kP(j, k, 0)
    r1 = kP(j, k, 1)
    r2 = kP(j, k, 2)
    r3 = kP(j, k, 3)
    r4 = kP(j, k, 4)
    a0 = kBw(i, j, 0)
    a1 = kBw(i, j, 1)
    c0 = kBw(i, k, 0)
    c1 = kBw(i, k, 1)
    e0 = kBw(j, k, 0)
    e1 = kBw(j, k, 1)
    return real(sum(kpsi(a0, a1, kBw(k, o + l, 0), kBw(k, o + l, 1), c0, c1, kBw(j, o + l, 0), kBw(j, o + l, 1), e0, e1, kBw(i, o + l, 0), kBw(i, o + l, 1), kRv(p0, p1, p2, p3, p4, k, o + l), kRv(q0, q1, q2, q3, q4, j, o + l), kRv(r0, r1, r2, r3, r4, i, o + l)) for l in range(n))) / 4503599627370496 - 8 * real(n)

def kn2(i: Nat, j: Nat, n: Nat) -> Real:
    return sum(2 * kn1(i, j, k, 0, k) + kn1(i, j, k, k, 1) for k in range(n))

@table(nP(), nP())
def kn3(i: Nat, j: Nat) -> Real:
    return 3 * kn2(i, j, j) + 3 * kn1(i, j, j, 0, j) + kn1(i, j, j, j, 1) if j < i and (i <= gm(i) or j + 1 == i) else 0

@table(nP())
def kn4(i: Nat) -> Real:
    return 4 * (sum(kn3(i, j) for j in range(i)) if i <= gm(i) else sum(kn3(i - 1, j) for j in range(i - 1)) + kn3(i, i - 1)) + 6 * kn2(i, i, i) + 4 * kn1(i, i, i, 0, i) + kn1(i, i, i, i, 1)

def kCost() -> Real:
    return sum(kn4(i) for i in range(nP())) / 12

@table(6, nG(), nG())
def kK(s: Nat, i: Nat, j: Nat) -> Real:
    return kKd(s, i, j) - kKd(s, j, i)

@table(6)
def kBs(s: Nat) -> Real:
    return sum(1 / 4503599627370496 - 8 * kB(s, k, l) for k in range(nP()) for l in range(k))

@table(6)
def kErr(s: Nat) -> Real:
    return sum(1 / 4503599627370496 + 148 / 562949953421312 * abs(kB(s, k, l)) for k in range(nP()) for l in range(k)) + 0.000000000051

def kbd(b: Nat, d: Nat) -> Nat:
    return b * (d // 262144) + b * (d % 262144) // 262144

def kKc(i: Nat, j: Nat) -> Real:
    @table(nP(), nP())
    def d(k: Nat, l: Nat) -> Nat:
        return kR(i, k, j, l) + 4503599627370496 - kR(j, k, i, l) if l < k else 0
    t = sum(real(sum(d(k, l) for l in range(k))) for k in range(nP()))
    return real(sum(1 - d(k, l) for k in range(nP()) for l in range(k))) + sum(abs(sum(real(sum(kbd(kBf(s, k, l), d(k, l)) for l in range(k))) for k in range(nP())) / 2251799813685248 - t / 562949953421312 + kBs(s) - kK(s, i, j)) for s in range(6))

@table(nG(), nG())
def kKt(i: Nat, j: Nat) -> Real:
    return kKc(i, j) if kKf(i, j) == 1 else 0

assert all(kKt(i, j) <= 0.000000000051 and all(kK(s, gm(i), gm(j)) == kK(s, i, j) for s in range(6)) and (i <= j or kKf(i, j) == 1 or kKf(gm(i), gm(j)) == 1) for i in range(nG()) for j in range(nG()))

def rN(v: Nat) -> Nat: ...
def rI(v: Nat, a: Nat) -> Nat: ...
def rJ(v: Nat, a: Nat) -> Nat: ...
def rS(v: Nat, a: Nat) -> Nat: ...
def rId(v: Nat, i: Nat, j: Nat) -> Nat: ...
def rK(a: Nat) -> Nat: ...
def rbn(v: Nat, s: Nat) -> Nat: ...
def rbk(v: Nat, s: Nat, m: Nat) -> Nat: ...
def rbr(v: Nat, s: Nat, m: Nat) -> Nat: ...
def rbi(v: Nat, k: Nat, r: Nat) -> Nat: ...

def rDim(v: Nat) -> Nat:
    return nG() if v == 0 else nO()

def rPar(v: Nat, i: Nat) -> Nat:
    return (1 if gm(i) < i else 0) if v == 0 else fpar(i)

def rVi(v: Nat, p: Nat, t: Nat) -> Nat:
    return fVi(p, t) if v == 0 else fMi(p, t)

def rVn(v: Nat, p: Nat) -> Nat:
    return fVn(p) if v == 0 else fMn(p)

@table(rN(0))
def rGu(a: Nat) -> Real:
    return 1 / (ga(rI(0, a)) + ga(rJ(0, a)))

@table(rN(0))
def rGs(a: Nat) -> Real:
    return gS(rI(0, a), rJ(0, a))

@table(rN(0), 4)
def rGp(a: Nat, t: Nat) -> Real:
    return (ga(rI(0, a)) * gp(rI(0, a), t) + ga(rJ(0, a)) * gp(rJ(0, a), t)) * rGu(a)

def rF(a: Nat, b: Nat) -> Real:
    return rGs(a) * rGs(b) * g_r(rGu(a) + rGu(b), g_d2(rGp(a, 1) - rGp(b, 1), rGp(a, 2) - rGp(b, 2), rGp(a, 3) - rGp(b, 3)))

def rFk(a: Nat, b: Nat) -> Real:
    return rF(a, b) if rK(a) == 1 else 0

@table((rN(0) + 1) // 2, rN(0) + 1)
def rS0(x: Nat, y: Nat) -> Real:
    return rFk(x, y) if y <= x else rFk(rN(0) - 1 - x, rN(0) - y)

@table(rN(0))
def rM(a: Nat) -> Nat:
    return rId(0, gm(rI(0, a)), gm(rJ(0, a)))

def rA0(a: Nat, b: Nat) -> Real:
    return (rS0(a, b) if 2 * a < rN(0) else rS0(rN(0) - 1 - a, rN(0) - b)) if rK(a) == 1 else rF(a, b)

def rA1(a: Nat, b: Nat) -> Real:
    return rA0(a, b) if b <= a else rA0(b, a)

def rA2(a: Nat, b: Nat) -> Real:
    return rA1(a, b) if rK(max(a, b)) == 1 else rA1(rM(a), rM(b))

def rL4(a: Nat, k: Nat, l: Nat) -> Real:
    return 2 * rA2(a, rId(0, k, l)) if gm(l) == l else f_pm(l, rA2(a, rId(0, k, gr(l))), rA2(a, rId(0, k, gm(gr(l)))))

def rL3(a: Nat, k: Nat, l: Nat) -> Real:
    return 2 * rL4(a, k, l) if gm(k) == k else f_pm(k, rL4(a, gr(k), l), rL4(a, gm(gr(k)), l))

def rL2(i: Nat, j: Nat, k: Nat, l: Nat) -> Real:
    return 2 * rL3(rId(0, i, j), k, l) if gm(j) == j else f_pm(j, rL3(rId(0, i, gr(j)), k, l), rL3(rId(0, i, gm(gr(j))), k, l))

def rL1(i: Nat, j: Nat, k: Nat, l: Nat) -> Real:
    return 2 * rL2(i, j, k, l) if gm(i) == i else f_pm(i, rL2(gr(i), j, k, l), rL2(gm(gr(i)), j, k, l))

def rL0(a: Nat, b: Nat) -> Real:
    return rL1(rI(0, a), rJ(0, a), rI(0, b), rJ(0, b)) if rS(0, b) == rS(0, a) else 0

@table((rN(0) + 1) // 2, rN(0) + 1)
def rS1(x: Nat, y: Nat) -> Real:
    return rL0(x, y) if y <= x else rL0(rN(0) - 1 - x, rN(0) - y)

def rc0(a: Nat, b: Nat) -> Real:
    return (rS1(a, b) if 2 * a < rN(0) else rS1(rN(0) - 1 - a, rN(0) - b)) if b <= a else (rS1(b, a) if 2 * b < rN(0) else rS1(rN(0) - 1 - b, rN(0) - a))

@table(rN(0), max(rbn(0, 0), rbn(0, 1)))
def rb1(a: Nat, m: Nat) -> Real:
    k = rbk(0, rS(0, a), m)
    r = rbr(0, rS(0, a), m)
    return sum(fV(r, t) * rc0(a, rId(0, k, fVi(r, t))) for t in range(fVn(r))) if m < rbn(0, rS(0, a)) else 0

def rd1(a: Nat, b: Nat) -> Real:
    r = rI(1, b)
    s = rJ(1, b)
    return sum(fV(s, t) * rb1(a, rbi(0, fVi(s, t), r)) for t in range(fVn(s))) if rS(1, b) == rS(0, a) else 0

@table(rN(0), rN(1))
def rc1(a: Nat, b: Nat) -> Real:
    return rd1(a, b)

@table(rN(1), max(rbn(0, 0), rbn(0, 1)))
def rb2(a: Nat, m: Nat) -> Real:
    k = rbk(0, rS(1, a), m)
    r = rbr(0, rS(1, a), m)
    return sum(fV(r, t) * rc1(rId(0, k, fVi(r, t)), a) for t in range(fVn(r))) if m < rbn(0, rS(1, a)) else 0

def rd2(a: Nat, b: Nat) -> Real:
    r = rI(1, b)
    s = rJ(1, b)
    return sum(fV(s, t) * rb2(a, rbi(0, fVi(s, t), r)) for t in range(fVn(s))) if rS(1, b) == rS(1, a) else 0

@table(rN(1), rN(1))
def re2(a: Nat, b: Nat) -> Real:
    return rd2(a, b) if b <= a else 0

def rc2(a: Nat, b: Nat) -> Real:
    return re2(a, b) if b <= a else re2(b, a)

@table(rN(1), max(rbn(1, 0), rbn(1, 1)))
def rb3(a: Nat, m: Nat) -> Real:
    k = rbk(1, rS(1, a), m)
    r = rbr(1, rS(1, a), m)
    return sum(fM(r, t) * rc2(a, rId(1, k, fMi(r, t))) for t in range(fMn(r))) if m < rbn(1, rS(1, a)) else 0

def rd3(a: Nat, b: Nat) -> Real:
    r = rI(2, b)
    s = rJ(2, b)
    return sum(fM(s, t) * rb3(a, rbi(1, fMi(s, t), r)) for t in range(fMn(s))) if rS(2, b) == rS(1, a) else 0

@table(rN(1), rN(2))
def rc3(a: Nat, b: Nat) -> Real:
    return rd3(a, b)

@table(rN(2), max(rbn(1, 0), rbn(1, 1)))
def rb4(a: Nat, m: Nat) -> Real:
    k = rbk(1, rS(2, a), m)
    r = rbr(1, rS(2, a), m)
    return sum(fM(r, t) * rc3(rId(1, k, fMi(r, t)), a) for t in range(fMn(r))) if m < rbn(1, rS(2, a)) else 0

def rd4(a: Nat, b: Nat) -> Real:
    r = rI(2, b)
    s = rJ(2, b)
    return sum(fM(s, t) * rb4(a, rbi(1, fMi(s, t), r)) for t in range(fMn(s))) if rS(2, b) == rS(2, a) else 0

@table(rN(2), rN(2))
def re4(a: Nat, b: Nat) -> Real:
    return rd4(a, b) if b <= a else 0

def rc4(a: Nat, b: Nat) -> Real:
    return re4(a, b) if b <= a else re4(b, a)

def rE(p: Nat, q: Nat, r: Nat, s: Nat) -> Real:
    return rc4(rId(2, p, q), rId(2, r, s))

assert all(all(rI(v, a) < rDim(v) and rJ(v, a) < rDim(v) and rS(v, a) == (rPar(v, rI(v, a)) + rPar(v, rJ(v, a))) % 2 for a in range(rN(v))) for v in range(3))
assert all(all(rId(v, i, j) < rN(v) and ((rI(v, rId(v, i, j)) == i and rJ(v, rId(v, i, j)) == j) or (rI(v, rId(v, i, j)) == j and rJ(v, rId(v, i, j)) == i)) for i in range(rDim(v)) for j in range(rDim(v))) for v in range(3))
assert all(rPar(v, rVi(v, p, t)) == fpar(p) for v in range(2) for p in range(nO()) for t in range(rVn(v, p)))
assert all(rbi(v, rVi(v, rJ(v + 1, b), t), rI(v + 1, b)) < rbn(v, rS(v + 1, b)) and rbk(v, rS(v + 1, b), rbi(v, rVi(v, rJ(v + 1, b), t), rI(v + 1, b))) == rVi(v, rJ(v + 1, b), t) and rbr(v, rS(v + 1, b), rbi(v, rVi(v, rJ(v + 1, b), t), rI(v + 1, b))) == rI(v + 1, b) for v in range(2) for b in range(rN(v + 1)) for t in range(rVn(v, rJ(v + 1, b))))

def xeta() -> Real:
    return 0.00015

def xR(p: Nat, q: Nat, r: Nat, s: Nat) -> Real:
    return rE(p, r, q, s) - rE(p, s, q, r)

@table(2, max(bs(0), bs(1)), max(bs(0), bs(1)))
def xRt(g: Nat, i: Nat, j: Nat) -> Real:
    return xR(bp(g, i), bq(g, i), bp(g, j), bq(g, j)) + xeta() * dl(i, j) if i < bs(g) and j < bs(g) else 0

@table(2, max(bs(0), bs(1)), max(bs(0), bs(1)))
def xLT(g: Nat, k: Nat, j: Nat) -> Real:
    return wLt(g, j, k)

@table(2, max(bs(0), bs(1)), max(bs(0), bs(1)))
def xRL(g: Nat, k: Nat, i: Nat) -> Real:
    return sum(xRt(g, i, k + j) * xLT(g, k, k + j) for j in range(bs(g) - k)) if k <= i and i < bs(g) else 0

@table(2, max(bs(0), bs(1)), max(bs(0), bs(1)))
def xMt(g: Nat, k: Nat, l: Nat) -> Real:
    return sum(xLT(g, l, l + i) * xRL(g, k, l + i) for i in range(bs(g) - l)) if k <= l else 0

@table(nP(), nP())
def xCT(q: Nat, j: Nat) -> Real:
    return fC(j, q)

@table(6, nP(), nP())
def xBC(s: Nat, q: Nat, i: Nat) -> Real:
    return sum(kB(s, i, j) * xCT(q, j) for j in range(nP()))

def xX0(s: Nat, p: Nat, q: Nat) -> Real:
    return sum(xCT(p, i) * xBC(s, q, i) for i in range(nP()))

@table(6, nO(), nG())
def xK1(s: Nat, q: Nat, i: Nat) -> Real:
    return sum(fU(q, j) * kK(s, i, j) for j in range(nG()))

@table(6, nO(), nO())
def xK2(s: Nat, p: Nat, q: Nat) -> Real:
    return sum(fU(p, i) * xK1(s, q, i) for i in range(nG()))

@table(6, nO(), nO())
def xWK(s: Nat, p: Nat, q: Nat) -> Real:
    return sum(wW(p, q, r, t) * xK2(s, r, t) for t in range(nO()) for r in range(t)) if p < q else 0

def xX(s: Nat, p: Nat, q: Nat) -> Real:
    return xX0(s, p, q) - (xWK(s, p, q) if q < nO() else 0)

@table(nO())
def xu(p: Nat) -> Real:
    return sum(abs(fU(p, i)) for i in range(nG()))

def xcs(s: Nat) -> Real:
    a = sum(xK2(s, p, q) * xWK(s, p, q) for q in range(nO()) for p in range(q))
    b = sum((xu(p) * (xu(q) * kErr(s))) ** 2 for q in range(nO()) for p in range(q))
    return b / xeta() - a

def xcost() -> Real:
    return kCost() + sum(xcs(s) for s in range(6))

assert all(all((fpar(bp(g, i)) + fpar(bq(g, i))) % 2 == g for i in range(bs(g))) for g in range(2))
assert psd(bs(0), lambda k, l: dl(k, l) - xMt(0, min(k, l), max(k, l)))
assert psd(bs(1), lambda k, l: dl(k, l) - xMt(1, min(k, l), max(k, l)))

def tpy(s: Nat, m: Nat, k: Nat) -> Real: ...
def tpys(m: Nat) -> Real: ...
def tpb(p: Nat) -> Real: ...
def tpp(i: Nat) -> Real: ...
def tpu(w: Nat, i: Nat) -> Nat: ...
def tpnz(z: Nat, i: Nat) -> Nat: ...
def tpcv(z: Nat, i: Nat) -> Real: ...

def tpe() -> Real:
    return enn() - 3 - tpp(0)

def tbe(p: Nat) -> Real:
    return tpb(p) if p < nO() else 0

@table(4, 4, nP(), nP() - nO())
def tyy(i: Nat, j: Nat, k: Nat, m: Nat) -> Real:
    return tpys(m) * tpy(tri(j) + i, m, k) if i < j and j < k else 0

def tZ(i: Nat, j: Nat, p: Nat, k: Nat) -> Real:
    return sum(tpq(p, m) * tyy(i, j, k, tpqi(p) + m) for m in range(tpql(p)))

@table(nP(), nP(), 4, 4)
def tXT(p: Nat, q: Nat, k: Nat, l: Nat) -> Real:
    return xX(tri(l) + k, p, q) + (tZ(k, l, p, q) - tZ(k, l, q, p)) if p < q and k < l else 0

def tG(p: Nat, q: Nat, k: Nat, l: Nat) -> Real:
    return tXT(p, q, k, l) if l < 4 else 0

def tlt(a: Nat, b: Nat) -> Nat:
    return 1 if a < b else 0

@table(nO(), 4)
def tch(x: Nat, r: Nat) -> Nat:
    return x if r == 0 else (x * (x - 1) // 2 if r == 1 else (x * (x - 1) * (x - 2) // 6 if r == 2 else x * (x - 1) * (x - 2) * (x - 3) // 24))

def tidx(i: Nat, j: Nat, k: Nat, l: Nat) -> Nat:
    return tch(i, tlt(j, i) + tlt(k, i) + tlt(l, i)) + tch(j, tlt(i, j) + tlt(k, j) + tlt(l, j)) + tch(k, tlt(i, k) + tlt(j, k) + tlt(l, k)) + tch(l, tlt(i, l) + tlt(j, l) + tlt(k, l))

def tsg(a: Nat, b: Nat) -> Real:
    return 1 if a < b else (-1 if b < a else 0)

def tx(z: Nat, i: Nat, j: Nat, k: Nat, l: Nat) -> Real:
    return 0 if tpnz(z, tidx(i, j, k, l)) == 0 else tsg(i, j) * tsg(i, k) * tsg(i, l) * tsg(j, k) * tsg(j, l) * tsg(k, l) * tpcv(z, tidx(i, j, k, l))

def tf1(p: Nat, q: Nat, r: Nat, s: Nat) -> Real:
    return tpe() / 12 * dl(p, r) + aA2(p, r) / 3 if q == s else 0

def tfold(p: Nat, q: Nat, r: Nat, s: Nat) -> Real:
    return tf1(p, q, r, s) - tf1(q, p, r, s) - tf1(p, q, s, r) + tf1(q, p, s, r) + wW(p, q, r, s)

@table(tri(nO()), tri(nO()))
def tH(R: Nat, P: Nat) -> Real:
    return tfold(tpu(0, P), tpu(1, P), tpu(0, R), tpu(1, R))

@table(2, tri(nO()), tri(nO()))
def tnz(z: Nat, Q: Nat, P: Nat) -> Nat:
    return tpnz(z, tidx(tpu(0, P), tpu(1, P), tpu(0, Q), tpu(1, Q)))

@table(2, tri(nO()), tri(nO()) + 1)
def tcnt(z: Nat, Q: Nat, i: Nat) -> Nat:
    return 0 if i == 0 else tcnt(z, Q, i - 1) + (0 if tnz(z, Q, i - 1) == 0 else 1)

@table(2, tri(nO()), tri(nO()))
def tix(z: Nat, Q: Nat, k: Nat) -> Nat:
    return sum(1 if tcnt(z, Q, i + 1) <= k else 0 for i in range(tri(nO()))) if k < tcnt(z, Q, tri(nO())) else 0

@table(2, tri(nO()), tri(nO()))
def txv(z: Nat, Q: Nat, k: Nat) -> Real:
    return tx(z, tpu(0, tix(z, Q, k)), tpu(1, tix(z, Q, k)), tpu(0, Q), tpu(1, Q)) if k < tcnt(z, Q, tri(nO())) else 0

@table(tri(nO()), 2, tri(nO()))
def tHC(R: Nat, z: Nat, Q: Nat) -> Real:
    return sum(tH(R, tix(z, Q, k)) * txv(z, Q, k) for k in range(tcnt(z, Q, tri(nO()))))

def thc(z: Nat, r: Nat, s: Nat, k: Nat, l: Nat) -> Real:
    return tHC(tri(s) + r, z, tri(l) + k)

def tsig(z: Nat, i: Nat, j: Nat, k: Nat, l: Nat) -> Real:
    return thc(z, i, j, k, l) - thc(z, i, k, j, l) + thc(z, i, l, j, k) + thc(z, j, k, i, l) - thc(z, j, l, i, k) + thc(z, k, l, i, j) if l < nO() else 0

def tC(z: Nat, i: Nat, j: Nat, k: Nat, l: Nat) -> Real:
    return tx(z, i, j, k, l) if l < nO() else 0

def tXl(z: Nat, i: Nat, j: Nat, k: Nat, l: Nat) -> Real:
    return tG(i, j, k, l) - tG(i, k, j, l) + tG(i, l, j, k) + tG(j, k, i, l) - tG(j, l, i, k) + tG(k, l, i, j) if z == 0 else 0

def tD(i: Nat, j: Nat, k: Nat, l: Nat) -> Real:
    return tpp(1) + tbe(i) + tbe(j) + tbe(k) + tbe(l)

def tterm(a: Nat, b: Nat, i: Nat, j: Nat, k: Nat, l: Nat) -> Real:
    s = tsig(a, i, j, k, l)
    x = tXl(a, i, j, k, l)
    return (s + 2 * x) * tC(b, i, j, k, l) - (0 if k == 2 and l <= 4 else (s + x) * (tsig(b, i, j, k, l) + tXl(b, i, j, k, l)) / tD(i, j, k, l))

def tjm(k: Nat, l: Nat) -> Nat:
    return k if l < nO() else min(k, 4)

def tS(a: Nat, b: Nat) -> Real:
    return sum(tterm(a, b, i, j, k, l) for l in range(nP()) for k in range(l) for j in range(tjm(k, l)) for i in range(j))

def tyc() -> Real:
    return sum(tyy(i, j, k, m) ** 2 for m in range(nP() - nO()) for j in range(4) for i in range(j) for k in range(nP()))

@table(2, 2)
def tM(a: Nat, b: Nat) -> Real:
    return tS(a, b) - (xcost() + tyc() if a + b == 0 else 0)

def trem(p: Nat, q: Nat, r: Nat, s: Nat) -> Real:
    return wW(p, q, r, s) - (so2(p, q, r, s) - so2(q, p, r, s) - so2(p, q, s, r) + so2(q, p, s, r))

def tbp(p: Nat) -> Real:
    return tbe(p) + tpp(2) * (2 * dl(0, p) + 2 * dl(1, p) + 2 * dl(2, p) + dl(3, p) + dl(4, p)) + tpp(3)

assert all(tpqi(p) + tpql(p) <= nP() - nO() for p in range(nP()))
assert all(tpu(0, tri(q) + p) == p and tpu(1, tri(q) + p) == q for q in range(nO()) for p in range(q))
assert 0 <= tpp(2) and 0 <= tpp(3) and 0 <= tpp(1) - 6 * tpp(2) - 4 * tpp(3) + sum(min(tbp(p), 0) for p in range(nP()))
assert all(tpp(4) <= tbe(p) and (p < 4 or tpp(5) <= tbe(p)) for p in range(nP())) and 0 <= tpp(1) + tpp(4) + 3 * tpp(5)
assert all((k == 2 and l <= 4) or 0 < tD(i, j, k, l) for l in range(nP()) for k in range(l) for j in range(tjm(k, l)) for i in range(j))
assert 0 <= tpe() - tpp(1) - so0()
assert psd(nO(), lambda p, q: aA2(p, q) - dl(p, q) * tbe(p) - so1(p, q))
assert all(trem(bp(g, i), bq(g, i), bp(1 - g, j), bq(1 - g, j)) == 0 for g in range(2) for i in range(bs(g)) for j in range(bs(1 - g)))
assert all(psd(bs(g), lambda i, j: trem(bp(g, i), bq(g, i), bp(g, j), bq(g, j))) for g in range(2))
assert psd(2, lambda a, b: tM(a, b))
assert tx(0, 0, 1, 2, 3) == 1 and tx(0, 0, 1, 2, 4) == 0 and tx(1, 0, 1, 2, 3) == 0 and tx(1, 0, 1, 2, 4) == 1

assert -10.126520500 <= tpp(0)
```

The certificate's arrays, by value or by size: fVd: 70 × 126; fVi: 70 × 126; fVn: 70; fMd: 70 × 70; fMi: 70 × 70; fMn: 70; fCd: 580 × 580; gd: 580 × 5; gm: 580; fpar: 580; opar: 635; odim = [1202]; onk = [385, 195]; onx = [[731, 424], [817, 439], [772, 440]]; oi: 2 × 580; ogd: 3 × 2 × 1202 × 5; oL0: 3 × 635 × 1202; oL1: 3 × 635 × 1202; oL2: 3 × 635 × 1202; ocs: 3 × 635; ois: 3 × 2 × 1202; dim = [70, 450, 580, 126]; tpA: 70 × 70; tpq: 450 × 380; tpql: 450; tpqi: 450; bs = [1311, 1104]; bp: 2 × 1311; bq: 2 × 1311; bsg: 70 × 70; bpos: 70 × 70; wL: 2 × 860016; wS: 2 × 1311; rN = [8001, 2485, 2485]; rI: 3 × 8001; rJ: 3 × 8001; rS: 3 × 8001; rId: 3 × 126 × 126; rK: 8001; rbi: 2 × 126 × 70; rbn = [[3605, 2064], [2692, 1104]]; rbk: 2 × 2 × 8820; rbr: 2 × 2 × 8820; sG: 260 × 702; sQ: 3 × 702; sY: 2 × 70 × 70; sz = [0.5129057659849714]; sN = [260, 3]; tpb: 70; tpy: 6 × 380 × 450; tpys: 380; tpp: 6; tpu: 2 × 2415; tpnz: 2 × 1088430; tpcv: 2 × 1088430; kex: 32; kcl: 450; kBd: 450 × 450 × 2; kKd: 6 × 126 × 126; kKf: 126 × 126; uA: 1550 × 4 × 4; uS0: 1550 × 4 × 2; uC0: 1550; uN = [1550, 3, 68]; uE = [-14.580349577279264]; fyA: 1550 × 4 × 4; fyS: 1550 × 4 × 2; fyV: 1550 × 4 × 2; fyX: 3 × 2; fyG: 1550; fyP: 24; fyE = [4611429518205031785]; xT: 2 × 16400 × 4; xY: 8192.

## Proof

Comments that start with `-->` or `/->` are Lean's own output: what is new in the first goal and its hypotheses before the next tactic, apart from very long entries. In them, … is a subterm that hasn't changed since that goal or hypothesis was last shown.

```lean
-- Left out here: 1440 repetitive declarations (Config, unit, unitOf, …, nuclei_eq).
section
section
open QM Numerics Finset Real
theorem enn_eq : nuclearRepulsion nuclei = enn := by
  rw [nuclei_eq, nuclearRepulsion_nucleiOf]; /-> ⊢ ∑ a ∈ range 3, ∑ b ∈ range a, nZ a * nZ b / √(∑ k ∈ range 3, (nX a k - nX b k) ^ 2) = enn -/ rfl
theorem cou_eq (u p : ℝ) : cou u p = qm_avg_inv u p := by
  unfold cou
  --> ⊢ (if 1e-20 < p then erf √(p / u) / √p else qm_avg_inv u p) = qm_avg_inv u p
  split_ifs with h
  swap
  --> h : ¬1e-20 < p  ⊢ qm_avg_inv u p = qm_avg_inv u p
  · rfl
  --> h : 1e-20 < p  ⊢ erf √(p / u) / √p = qm_avg_inv u p
  have hp : 0 < p := lt_trans (by norm_num) h
  unfold qm_avg_inv
  --> ⊢ erf √(p / u) / √p = 2 / √(π * u) * boys 0 (p / u)
  rcases le_or_gt u 0 with hu | hu
  --> hu : u ≤ 0
  · rw [Real.sqrt_eq_zero_of_nonpos (div_nonpos_of_nonneg_of_nonpos hp.le hu),
      Real.sqrt_eq_zero_of_nonpos (mul_nonpos_of_nonneg_of_nonpos pi_pos.le hu)]
    --> ⊢ erf 0 / √p = 2 / 0 * boys 0 (p / u)
    simp [Numerics.erf]
  --> hu : 0 < u
  rw [Real.sqrt_div hp.le, div_eq_inv_mul (√p), ← softCoulomb_eq_erf _ (Real.sqrt_pos.2 hp).ne', softCoulomb_eq_boys,
    inv_pow, Real.sq_sqrt hu.le, Real.sq_sqrt hp.le, Real.sqrt_mul pi_pos.le, ← div_eq_inv_mul]
  --> ⊢ 2 * (√u)⁻¹ / √π * boys 0 (p / u) = 2 / (√π * √u) * boys 0 (p / u)
  ring
theorem sum_tri (n : ℕ) (f : ℕ → ℕ → ℝ) (h : ∀ i j, f i j = f j i) :
    ∑ i ∈ range n, ∑ j ∈ range n, f i j = ∑ i ∈ range n, (2 * ∑ j ∈ range i, f i j + f i i) := by
  induction n with
  | zero => simp
  | succ n ih =>
    rw [sum_range_succ, sum_range_succ (fun i => 2 * ∑ j ∈ range i, f i j + f i i), ← ih]
    simp only [sum_range_succ, sum_add_distrib, h _ n]; ring
end
end

-- Module Upper
def Upper.Facts : Prop :=
  (∀ «a» : ℕ, «a» < (Numerics.«uN» (0 : ℕ)) → (∀ «i» : ℕ, «i» < (4 : ℕ) → (∀ «j» : ℕ, «j» < (4 : ℕ) → ((Numerics.«uA» «a» «i» «j») = (Numerics.«uA» «a» «j» «i»))))) ∧
  (∀ «a» : ℕ, «a» < (Numerics.«uN» (0 : ℕ)) → (Numerics.psd (4 : ℕ) fun «i» «j» : ℕ => ((Numerics.«uA» «a» «i» «j») - (if («i» = «j») then ((0.000001 : ℝ)) else (0 : ℝ))))) ∧
  (((Numerics.«uE» (0 : ℕ)) + (Numerics.«enn»)) ≤ (Numerics.«u_top»)) ∧
  True
section
section
open QM QM.ECG Numerics Finset Real MeasureTheory
theorem sp_norm_sq (x : Space) : ‖x‖ ^ 2 = x 0 ^ 2 + x 1 ^ 2 + x 2 ^ 2 := by
  simp [EuclideanSpace.norm_sq_eq, Fin.sum_univ_three]
noncomputable def uG (a : ℕ) : Config 4 → ℝ := gauss (square 4 (uA a)) (points 4 (uS a))
theorem u_term_eq (a b p : ℕ) (hA : (square 4 (uA a)).PosDef) (hB : (square 4 (uA b)).PosDef) :
    form (molecule 4 4 nuclei) (uG a) (fun x => uG b (x ∘ (spinPerm 4 4 p).symm))
      - (uE 0 + enn) * ∫ x, uG a x * uG b (x ∘ (spinPerm 4 4 p).symm) = u_term a b p := by
  obtain ⟨hB', e⟩ := permute_tables (σ := spinPerm 4 4 p) (q := uP p) hB (fun i => spinPerm_val p i) (uS b)
  --> hB' : (square 4 fun i j => uA b (uP p i) (uP p j)).PosDef
  --> e : ∀ (x : Fin 4 → Space), gauss (square 4 (uA b)) (points 4 (uS b)) (x ∘ ⇑(Equiv.symm (spinPerm 4 4 p))) = gauss (square 4 fun i j => uA b (uP p i) (uP p j)) (points 4 fun i => uS b (uP p i)) x
  unfold uG
  --> ⊢ (form (molecule 4 4 nuclei) (gauss (square 4 (uA a)) (points 4 (uS a))) fun x => gauss (square 4 (uA b)) (points 4 (uS b)) …) - (uE 0 + enn) * ∫ (x : Config 4), gauss (square 4 (uA a)) (points 4 (uS a)) x * gauss (square 4 (uA b)) (points 4 (uS b)) … = u_term a b p
  simp only [e]
  --> ⊢ (form (molecule 4 4 nuclei) … fun x => gauss (square 4 fun i j => uA b (uP p i) (uP p j)) (points 4 fun i => uS b (uP p i)) x) - (uE 0 + enn) * ∫ (x : Config 4), … * gauss (square 4 fun i j => uA b (uP p i) (uP p j)) (points 4 fun i => uS b (uP p i)) x = u_term a b p
  have h1 := integral_mul_gauss_mul hA hB' (points 4 (uS a)) (points 4 fun i => uS b (uP p i)) (fun _ => 1)
  have hK := (hA.add hB').inv
  --> hK : (square 4 (uA a) + square 4 fun i j => uA b (uP p i) (uP p j))⁻¹.PosDef
  simp only [one_mul, avg_const hK] at h1
  --> h1 : ∫ (x : Config 4), gauss (square 4 (uA a)) (points 4 (uS a)) x * gauss (square 4 fun i j => uA b (uP p i) (uP p j)) (points 4 fun i => uS b (uP p i)) x = overlap (square 4 (uA a)) (square 4 fun i j => uA b (uP p i) (uP p j)) (points 4 (uS a)) (points 4 fun i => uS b (uP p i)) * 1
  rw [h1, form_gauss (Weight.molecule _ _) hA hB', avg_molecule hK, enn_eq]
  unfold u_term
  extract_lets C C1 C2 C3 K v m d ov kin pot
  --> C C1 C2 C3 K v m d : ℕ → ℕ → ℝ;  ov kin pot : ℝ  ⊢ (long)
  obtain ⟨e1, e2, e3, e4⟩ := of_tables hA hB' (uS a) (fun i => uS b (uP p i)) C K m rfl rfl rfl
  --> e1 : (square 4 (uA a) + square 4 fun i j => uA b (uP p i) (uP p j))⁻¹ = square 4 K
  --> e2 : centre (square 4 (uA a)) (square 4 fun i j => uA b (uP p i) (uP p j)) (points 4 (uS a)) (points 4 fun i => uS b (uP p i)) = points 4 m
  --> e3 : overlap (square 4 (uA a)) (square 4 fun i j => uA b (uP p i) (uP p j)) (points 4 (uS a)) (points 4 fun i => uS b (uP p i)) = rexp (∑ i ∈ range 4, ∑ k ∈ range 3, (uS a i k - uS b (uP p i) k) * ∑ j ∈ range 4, uA a i j * (m j k - uS a j k)) * √(π ^ 4 / ∏ k ∈ range 4, eliminate C k k k) ^ 3
  --> e4 : ∀ (i : Fin 4), kineticRatio (square 4 (uA a)) (square 4 fun i j => uA b (uP p i) (uP p j)) (points 4 (uS a)) (points 4 fun i => uS b (uP p i)) i = 3 * ∑ j ∈ range 4, uA a (↑i) j * ∑ l ∈ range 4, K j l * uA b (uP p ↑i) (uP p l) - 2 * ∑ k ∈ range 3, (∑ j ∈ range 4, uA a (↑i) j * (m j k - uS a j k)) ^ 2
  --> ⊢ (long)
  have o : overlap (square 4 (uA a)) (square 4 fun i j => uA b (uP p i) (uP p j)) (points 4 (uS a)) (points 4 fun i => uS b (uP p i)) = ov := by
    rw [e3]; simp only [prod_range_succ, prod_range_zero, one_mul]; /-> ⊢ rexp (∑ i ∈ range 4, ∑ k ∈ range 3, (uS a i k - uS b (uP p i) k) * ∑ j ∈ range 4, uA a i j * (m j k - uS a j k)) * √(π ^ 4 / (eliminate C 0 0 0 * eliminate C 1 1 1 * eliminate C 2 2 2 * eliminate C 3 3 3)) ^ 3 = ov -/ rfl
  rw [o, e1, e2]
  --> ⊢ ov * (∑ i, kineticRatio (square 4 (uA a)) … (points 4 (uS a)) (points 4 fun i => uS b (uP p i)) i / (molecule 4 4 nuclei).mass i + (∑ i, (∑ j < i, qm_avg_inv (square 4 K i i - square 4 K i j - square 4 K j i + square 4 K j j) (‖points 4 m i - points 4 m j‖ ^ 2) - (List.map (fun n => n.1 * qm_avg_inv (square 4 K i i) (‖points 4 m i - n.2‖ ^ 2)) nuclei).sum) + enn)) - (uE 0 + enn) * (ov * 1) = ov * (kin + pot - uE 0)
  have k : ∑ i : Fin 4, kineticRatio (square 4 (uA a)) (square 4 fun i j => uA b (uP p i) (uP p j)) (points 4 (uS a)) (points 4 fun i => uS b (uP p i)) i / (molecule 4 4 nuclei).mass i = kin := by
    simp only [e4, molecule, div_one]
    --> ⊢ ∑ i, (3 * ∑ j ∈ range 4, uA a (↑i) j * ∑ l ∈ range 4, K j l * uA b (uP p ↑i) (uP p l) - 2 * ∑ k ∈ range 3, (∑ j ∈ range 4, uA a (↑i) j * (m j k - uS a j k)) ^ 2) = kin
    simp only [kin]
    --> ⊢ … = ∑ i ∈ range 4, (3 * ∑ j ∈ range 4, uA a i j * ∑ l ∈ range 4, K j l * uA b (uP p i) (uP p l) - 2 * ∑ k ∈ range 3, d i k ^ 2)
    rw [Finset.sum_range]
  rw [k]
  --> ⊢ ov * (kin + …) - (uE 0 + enn) * (ov * 1) = ov * (kin + pot - uE 0)
  have q : ∑ i : Fin 4, (∑ j ∈ Iio i, qm_avg_inv (square 4 K i i - square 4 K i j - square 4 K j i + square 4 K j j) (‖points 4 m i - points 4 m j‖^2) - (nuclei.map fun n => n.1 * qm_avg_inv (square 4 K i i) (‖points 4 m i - n.2‖^2)).sum) = pot := by
    simp only [pot]
    --> ⊢ … = ∑ i ∈ range 4, (∑ j ∈ range i, cou (K i i - K i j - K j i + K j j) (∑ k ∈ range 3, (m i k - m j k) ^ 2) - ∑ n ∈ range 3, nZ n * cou (K i i) (∑ k ∈ range 3, (m i k - uX n k) ^ 2))
    clear_value K m
    rw [Finset.sum_range]
    --> ⊢ … = ∑ i, (∑ j ∈ range ↑i, cou (K ↑i ↑i - K (↑i) j - K j ↑i + K j j) (∑ k ∈ range 3, (m (↑i) k - m j k) ^ 2) - ∑ n ∈ range 3, nZ n * cou (K ↑i ↑i) (∑ k ∈ range 3, (m (↑i) k - uX n k) ^ 2))
    refine sum_congr rfl fun i _ => ?_
    --> i : Fin 4;  x✝ : i ∈ univ
    --> ⊢ ∑ j < i, qm_avg_inv (square 4 K i i - square 4 K i j - square 4 K j i + square 4 K j j) (‖points 4 m i - points 4 m j‖ ^ 2) - (List.map (fun n => n.1 * qm_avg_inv (square 4 K i i) (‖points 4 m i - n.2‖ ^ 2)) nuclei).sum = ∑ j ∈ range ↑i, cou (K ↑i ↑i - K (↑i) j - K j ↑i + K j j) (∑ k ∈ range 3, (m (↑i) k - m j k) ^ 2) - ∑ n ∈ range 3, nZ n * cou (K ↑i ↑i) (∑ k ∈ range 3, (m (↑i) k - uX n k) ^ 2)
    congr 1
    --> ⊢ ∑ j < i, qm_avg_inv (square 4 K i i - square 4 K i j - square 4 K j i + square 4 K j j) (‖points 4 m i - points 4 m j‖ ^ 2) = ∑ j ∈ range ↑i, cou (K ↑i ↑i - K (↑i) j - K j ↑i + K j j) (∑ k ∈ range 3, (m (↑i) k - m j k) ^ 2)
    · rw [← Nat.Iio_eq_range, ← Fin.map_valEmbedding_Iio, sum_map]
      --> ⊢ … = ∑ x < i, cou (K ↑i ↑i - K (↑i) (Fin.valEmbedding x) - K (Fin.valEmbedding x) ↑i + K (Fin.valEmbedding x) (Fin.valEmbedding x)) (∑ k ∈ range 3, (m (↑i) k - m (Fin.valEmbedding x) k) ^ 2)
      refine sum_congr rfl fun j _ => ?_
      --> j : Fin 4;  x✝ : j ∈ Iio i
      --> ⊢ … = cou (K ↑i ↑i - K (↑i) (Fin.valEmbedding j) - K (Fin.valEmbedding j) ↑i + K (Fin.valEmbedding j) (Fin.valEmbedding j)) (∑ k ∈ range 3, (m (↑i) k - m (Fin.valEmbedding j) k) ^ 2)
      simp [cou_eq, sp_norm_sq, points, square, sum_range_succ]
    --> ⊢ (List.map (fun n => n.1 * qm_avg_inv (square 4 K i i) (‖points 4 m i - n.2‖ ^ 2)) nuclei).sum = ∑ n ∈ range 3, nZ n * cou (K ↑i ↑i) (∑ k ∈ range 3, (m (↑i) k - uX n k) ^ 2)
    · rw [nuclei_eq, sum_nucleiOf]
      --> ⊢ ∑ a ∈ range 3, (nZ a, !₂[nX a 0, nX a 1, nX a 2]).1 * qm_avg_inv (square 4 K i i) (‖points 4 m i - (nZ a, !₂[nX a 0, nX a 1, nX a 2]).2‖ ^ 2) = …
      refine sum_congr rfl fun j _ => ?_
      --> j : ℕ;  x✝ : j ∈ range 3
      --> ⊢ (nZ j, !₂[nX j 0, nX j 1, nX j 2]).1 * qm_avg_inv (square 4 K i i) (‖points 4 m i - (nZ j, !₂[nX j 0, nX j 1, nX j 2]).2‖ ^ 2) = nZ j * cou (K ↑i ↑i) (∑ k ∈ range 3, (m (↑i) k - uX j k) ^ 2)
      simp [cou_eq, sp_norm_sq, points, square, sum_range_succ, uX]
  rw [q]; /-> ⊢ ov * (kin + (pot + enn)) - (uE 0 + enn) * (ov * 1) = ov * (kin + pot - uE 0) -/ ring

theorem my_upper (h : Upper.Facts) (h4 : ∑ a ∈ range (uN 0), (2 * ∑ b ∈ range a, u_pair a b + u_pair a a) < 0) : ¬ Claim u_top := by
  obtain ⟨h1, h2, h3, -⟩ := h
  --> h1 : ∀ a < uN 0, ∀ i < 4, ∀ j < 4, uA a i j = uA a j i
  --> h2 : ∀ a < uN 0, psd 4 fun i j => uA a i j - if i = j then 1e-6 else 0;  h3 : uE 0 + enn ≤ u_top
  have hA : ∀ a < uN 0, (square 4 (uA a)).PosDef := fun a ha =>
    posDef_square (ε := 0.000001) (by norm_num) (h1 a ha) (h2 a ha)
  have hG : ∀ a < uN 0, Trial (uG a) := fun a ha => trial_gauss (hA a ha) _
  have hT : ∀ a ∈ range (uN 0), Trial (antisym 4 (uG a)) := fun a ha => trial_antisym 4 (hG a (mem_range.1 ha))
  have hV : Weight (molecule 4 4 nuclei).potential := Weight.molecule _ _
  let F : ℕ → ℕ → ℝ := fun a b => uC a * uC b * (form (molecule 4 4 nuclei) (antisym 4 (uG a)) (antisym 4 (uG b)) - (uE 0 + enn) * ∫ x, antisym 4 (uG a) x * antisym 4 (uG b) x)
  have hF : ∀ a < uN 0, ∀ b < uN 0, F a b = 24 * u_pair a b := by
    intro a ha b hb
    --> a : ℕ;  ha : a < uN 0;  b : ℕ;  hb : b < uN 0
    have : qm_perms 4 4 = 24 := by simp [qm_perms, qm_choices]
    simp only [F, u_pair, ← u_term_eq a b _ (hA a ha) (hA b hb)]
    --> ⊢ uC a * uC b * (form (molecule 4 4 nuclei) (antisym 4 (uG a)) (antisym 4 (uG b)) - (uE 0 + enn) * ∫ (x : Config 4), antisym 4 (uG a) x * antisym 4 (uG b) x) = 24 * (uC a * uC b * ∑ x ∈ range 24, qm_perm_sign 4 4 x * ((form (molecule 4 4 nuclei) (uG a) fun x_1 => uG b (x_1 ∘ ⇑(Equiv.symm (spinPerm 4 4 x)))) - (uE 0 + enn) * ∫ (x_1 : Config 4), uG a x_1 * uG b (x_1 ∘ ⇑(Equiv.symm (spinPerm 4 4 x)))))
    rw [form_antisym hV (fun _ _ => rfl) (fun p x => molecule_potential_comp _ _ _) (hG a ha) (hG b hb),
      integral_antisym (hG a ha).rapid.memLp (hG b hb).rapid.memLp, this]
    --> ⊢ uC a * uC b * ((↑24 * ∑ p ∈ range 24, qm_perm_sign 4 4 p * form (molecule 4 4 nuclei) (uG a) fun x => uG b (x ∘ ⇑(Equiv.symm (spinPerm 4 4 p)))) - (uE 0 + enn) * (↑24 * ∑ p ∈ range 24, qm_perm_sign 4 4 p * ∫ (x : Config 4), uG a x * uG b (x ∘ ⇑(Equiv.symm (spinPerm 4 4 p))))) = …
    simp only [mul_sum, ← sum_sub_distrib]
    refine sum_congr rfl fun p _ => ?_
    --> p : ℕ;  x✝ : p ∈ range 24
    --> ⊢ uC a * uC b * (↑24 * (qm_perm_sign 4 4 p * …) - (uE 0 + enn) * (↑24 * (qm_perm_sign 4 4 p * …))) = 24 * (uC a * uC b * (qm_perm_sign 4 4 p * ((form (molecule 4 4 nuclei) (uG a) fun x => uG b (x ∘ ⇑(Equiv.symm (spinPerm 4 4 p)))) - (uE 0 + enn) * ∫ (x : Config 4), uG a x * uG b (x ∘ ⇑(Equiv.symm (spinPerm 4 4 p))))))
    push_cast; /-> ⊢ uC a * uC b * (24 * … - (uE 0 + enn) * (24 * …)) = … -/ ring
  have neg : ∑ a ∈ range (uN 0), ∑ b ∈ range (uN 0), F a b < 0 := by
    rw [sum_tri _ _ (fun i j => by simp only [F]; rw [form_comm]; /-> i j : ℕ  ⊢ uC i * uC j * (form (molecule 4 4 nuclei) (antisym 4 (uG j)) (antisym 4 (uG i)) - (uE 0 + enn) * ∫ (x : Config 4), antisym 4 (uG i) x * antisym 4 (uG j) x) = uC j * uC i * (form (molecule 4 4 nuclei) (antisym 4 (uG j)) (antisym 4 (uG i)) - (uE 0 + enn) * ∫ (x : Config 4), antisym 4 (uG j) x * antisym 4 (uG i) x) -/ simp only [mul_comm])]
    --> ⊢ ∑ i ∈ range (uN 0), (2 * ∑ j ∈ range i, F i j + F i i) < 0
    refine lt_of_eq_of_lt ?_ (mul_neg_of_pos_of_neg (by norm_num : (0:ℝ) < 24) h4)
    --> ⊢ … = 24 * ∑ a ∈ range (uN 0), (2 * ∑ b ∈ range a, u_pair a b + u_pair a a)
    rw [mul_sum]
    --> ⊢ … = ∑ i ∈ range (uN 0), 24 * (2 * ∑ b ∈ range i, u_pair i b + u_pair i i)
    refine sum_congr rfl fun a ha => ?_
    --> a : ℕ;  ha : a ∈ range (uN 0)
    --> ⊢ 2 * ∑ j ∈ range a, F a j + F a a = 24 * (2 * ∑ b ∈ range a, u_pair a b + u_pair a a)
    have ha := mem_range.1 ha
    --> ha : a < uN 0
    rw [hF a ha a ha, sum_congr rfl fun b hb => hF a ha b ((mem_range.1 hb).trans ha), ← mul_sum]; /-> ⊢ 2 * (24 * ∑ i ∈ range a, u_pair a i) + 24 * u_pair a a = 24 * (2 * ∑ b ∈ range a, u_pair a b + u_pair a a) -/ ring
  refine not_le.2 (lt_of_lt_of_le ?_ h3)
  --> ⊢ quantity < uE 0 + enn
  refine (regular_molecule 4 4 nuclei).groundEnergy_lt (φ := fun x => ∑ a ∈ range (uN 0), uC a * antisym 4 (uG a) x) ?_ ?_
  --> ⊢ Admits (molecule 4 4 nuclei).Allowed fun x => ∑ a ∈ range (uN 0), uC a * antisym 4 (uG a) x
  · refine (smoothable_pauli 4).admits (Trial.sum _ fun a ha => by have := hT a ha; fun_prop) ?_
    --> ⊢ Pauli 4 fun x => ∑ a ∈ range (uN 0), uC a * antisym 4 (uG a) x
    intro i j hij hs x
    --> i j : Fin 4;  hij : i ≠ j;  hs : ↑i < 4 ↔ ↑j < 4;  x : Fin 4 → Space
    --> ⊢ (fun x => …) (x ∘ ⇑(Equiv.swap i j)) = -(fun x => ∑ a ∈ range (uN 0), uC a * antisym 4 (uG a) x) x
    simp only [← sum_neg_distrib]
    --> ⊢ ∑ a ∈ range (uN 0), uC a * antisym 4 (uG a) (x ∘ ⇑(Equiv.swap i j)) = ∑ x_1 ∈ range (uN 0), -(uC x_1 * antisym 4 (uG x_1) x)
    exact sum_congr rfl fun a _ => by rw [pauli_antisym 4 (uG a) i j hij hs x]; /-> a : ℕ;  x✝ : a ∈ range (uN 0)  ⊢ uC a * -antisym 4 (uG a) x = -(uC a * antisym 4 (uG a) x) -/ ring
  --> ⊢ ((molecule 4 4 nuclei).energy fun x => ∑ a ∈ range (uN 0), uC a * antisym 4 (uG a) x) < (uE 0 + enn) * ∫ (x : Config 4), (∑ a ∈ range (uN 0), uC a * antisym 4 (uG a) x) ^ 2
  · rw [← form_self, form_sum_sum hV _ _ _ _ hT hT]
    --> ⊢ ∑ i ∈ range (uN 0), ∑ j ∈ range (uN 0), uC i * form (molecule 4 4 nuclei) (antisym 4 (uG i)) (antisym 4 (uG j)) * uC j < …
    simp only [sq]
    --> ⊢ … < (uE 0 + enn) * ∫ (x : Config 4), … * ∑ a ∈ range (uN 0), uC a * antisym 4 (uG a) x
    rw [integral_sum_mul_sum _ _ _ _ fun a ha b hb => (hT a ha).rapid.memLp.integrable_mul (hT b hb).rapid.memLp, ← sub_neg]
    --> ⊢ … - (uE 0 + enn) * ∑ i ∈ range (uN 0), ∑ j ∈ range (uN 0), (uC i * ∫ (x : Config 4), antisym 4 (uG i) x * antisym 4 (uG j) x) * uC j < 0
    refine lt_of_eq_of_lt ?_ neg
    --> ⊢ … = ∑ a ∈ range (uN 0), ∑ b ∈ range (uN 0), F a b
    simp only [mul_sum, ← sum_sub_distrib, F]
    exact sum_congr rfl fun a _ => sum_congr rfl fun b _ => by ring
end
end

-- Module Fx
def Fx.Facts : Prop :=
  (∀ «i» : ℕ, «i» < (16400 : ℕ) → (∀ «w» : ℕ, «w» < (2 : ℕ) → (∀ «k» : ℕ, «k» < (4 : ℕ) → ((Numerics.«xerr» (Numerics.«xfun» «w» «k» (((Nat.cast «i» : ℝ)) / (512 : ℝ))) (Numerics.«xT» «w» «i» «k»)) ≤ (1 : ℝ))))) ∧
  (((Real.exp (-(31.0 : ℝ))) * (17592186044416 : ℝ)) ≤ (1 : ℝ)) ∧
  ((((1 : ℝ) - (Numerics.erf (5.5 : ℝ))) * (17592186044416 : ℝ)) ≤ (1 : ℝ)) ∧
  True
section
section
open Numerics Real
set_option maxHeartbeats 200000
def En (x : ℝ) (m r : ℕ) : Prop := r < 9223372036854775808 → |x * 17592186044416 - ((m : ℝ) - 4611686018427387904)| ≤ r
variable {x y z u v : ℝ} {a r b s c t d e f g : ℕ}
theorem x_nsub (a b : ℕ) : ((a - b : ℕ) : ℝ) = a - b + (b - a : ℕ) := by
  have : (a - b) + b = a + (b - a) := by omega
  have := congrArg (Nat.cast (R := ℝ)) this
  simp only [Nat.cast_add] at this; linarith
theorem xab_cast (a : ℕ) : (xab a : ℝ) = |(a : ℝ) - 4611686018427387904| := by
  rcases le_total a 4611686018427387904 with h | h
  --> h : a ≤ 4611686018427387904
  · have e : xab a + a = 4611686018427387904 := by unfold xab; /-> ⊢ a - 4611686018427387904 + (4611686018427387904 - a) + a = 4611686018427387904 -/ omega
    have e' : (xab a : ℝ) + a = 4611686018427387904 := by exact_mod_cast e
    have := Nat.cast_nonneg (α := ℝ) (xab a)
    --> this : 0 ≤ ↑(xab a)
    rw [abs_of_nonpos] <;> linarith
  --> h : 4611686018427387904 ≤ a
  · have e : xab a + 4611686018427387904 = a := by unfold xab; /-> ⊢ a - 4611686018427387904 + (4611686018427387904 - a) + 4611686018427387904 = a -/ omega
    have e' : (xab a : ℝ) + 4611686018427387904 = a := by exact_mod_cast e
    have := Nat.cast_nonneg (α := ℝ) (xab a)
    --> this : 0 ≤ ↑(xab a)
    rw [abs_of_nonneg] <;> linarith
theorem En.of_eq (h : En y a r) (e : x = y) : En x a r := e ▸ h
theorem En.bad (h : 9223372036854775808 ≤ r) : En x a r := fun k => absurd h (by omega)
theorem En.nat (n : ℕ) : En n (xnat n) 0 := fun _ => by simp [xnat]
theorem En.err (h : xerr x a ≤ 1) : En x a 1 := fun _ => by simpa [xerr] using h
theorem En.add (h : En x a r) (k : En y b s) : En (x + y) (xaddm a b) (xaddr a r b s) := by
  unfold xaddm xaddr; intro hr
  --> hr : r + s + (4611686018427387904 - (a + b)) < 9223372036854775808
  --> ⊢ |(x + y) * 17592186044416 - (↑(a + b - 4611686018427387904) - 4611686018427387904)| ≤ ↑(r + s + (4611686018427387904 - (a + b)))
  have h1 := abs_le.1 (h (by omega)); have h2 := abs_le.1 (k (by omega))
  --> h1 : -↑r ≤ x * 17592186044416 - (↑a - 4611686018427387904) ∧ x * 17592186044416 - (↑a - 4611686018427387904) ≤ ↑r
  --> h2 : -↑s ≤ y * 17592186044416 - (↑b - 4611686018427387904) ∧ y * 17592186044416 - (↑b - 4611686018427387904) ≤ ↑s
  rw [x_nsub]; generalize 4611686018427387904 - (a + b) = n
  --> n : ℕ
  --> ⊢ |(x + y) * 17592186044416 - (↑(a + b) - ↑4611686018427387904 + ↑n - 4611686018427387904)| ≤ ↑(r + s + n)
  have := Nat.cast_nonneg (α := ℝ) n
  --> this : 0 ≤ ↑n
  push_cast; rw [abs_le]; /-> ⊢ -(↑r + ↑s + ↑n) ≤ (x + y) * 17592186044416 - (↑a + ↑b - 4611686018427387904 + ↑n - 4611686018427387904) ∧ (x + y) * 17592186044416 - (↑a + ↑b - 4611686018427387904 + ↑n - 4611686018427387904) ≤ ↑r + ↑s + ↑n -/ constructor <;> linarith [h1.1, h1.2, h2.1, h2.2]
theorem En.sub (h : En x a r) (k : En y b s) : En (x - y) (xsubm a b) (xsubr a r b s) := by
  unfold xsubm xsubr; intro hr
  --> hr : r + s + (b - (a + 4611686018427387904)) < 9223372036854775808
  --> ⊢ |(x - y) * 17592186044416 - (↑(a + 4611686018427387904 - b) - 4611686018427387904)| ≤ ↑(r + s + (b - (a + 4611686018427387904)))
  have h1 := abs_le.1 (h (by omega)); have h2 := abs_le.1 (k (by omega))
  --> h1 : -↑r ≤ x * 17592186044416 - (↑a - 4611686018427387904) ∧ x * 17592186044416 - (↑a - 4611686018427387904) ≤ ↑r
  --> h2 : -↑s ≤ y * 17592186044416 - (↑b - 4611686018427387904) ∧ y * 17592186044416 - (↑b - 4611686018427387904) ≤ ↑s
  rw [x_nsub]; generalize b - (a + 4611686018427387904) = n
  --> n : ℕ
  --> ⊢ |(x - y) * 17592186044416 - (↑(a + 4611686018427387904) - ↑b + ↑n - 4611686018427387904)| ≤ ↑(r + s + n)
  have := Nat.cast_nonneg (α := ℝ) n
  --> this : 0 ≤ ↑n
  push_cast; rw [abs_le]; /-> ⊢ -(↑r + ↑s + ↑n) ≤ (x - y) * 17592186044416 - (↑a + 4611686018427387904 - ↑b + ↑n - 4611686018427387904) ∧ (x - y) * 17592186044416 - (↑a + 4611686018427387904 - ↑b + ↑n - 4611686018427387904) ≤ ↑r + ↑s + ↑n -/ constructor <;> linarith [h1.1, h1.2, h2.1, h2.2]
theorem xmu_spec (a b : ℕ) : xmu a b * 17592186044416 ≤ a * b ∧ a * b ≤ (xmu a b + 2) * 17592186044416 := …  -- left out, as it's proved elsewhere
theorem xmulr_bad (h : 9223372036854775808 ≤ r + s) : 9223372036854775808 ≤ xmulr a r b s := by
  unfold xmulr; /-> ⊢ 9223372036854775808 ≤ have x := (xab a + r) / 268435456 + 1; have y := (xab b + s) / 268435456 + 1; (x * s + y * r) / 65536 + 3 + (x * y * 4096 - 4611686018427387904) + (r + s) / 9223372036854775808 * 9223372036854775808 -/ exact le_trans (by omega) (Nat.le_add_left _ _)
theorem En.abs_le (h : En x a r) (hr : r < 9223372036854775808) : |x * 17592186044416| ≤ (xab a + r : ℕ) := by
  push_cast; rw [xab_cast]; /-> ⊢ |x * 17592186044416| ≤ |↑a - 4611686018427387904| + ↑r -/ linarith [h hr, abs_sub_abs_le_abs_sub (x * 17592186044416) ((a : ℝ) - 4611686018427387904)]
theorem En.mul (h : En x a r) (k : En y b s) : En (x * y) (xmulm a b) (xmulr a r b s) := by
  by_cases hb : 9223372036854775808 ≤ r + s
  --> hb : 9223372036854775808 ≤ r + s
  · exact En.bad (xmulr_bad hb)
  --> hb : ¬9223372036854775808 ≤ r + s
  intro _
  --> a✝ : xmulr a r b s < 9223372036854775808
  --> ⊢ |x * y * 17592186044416 - (↑(xmulm a b) - 4611686018427387904)| ≤ ↑(xmulr a r b s)
  have h1 := h (by omega); have h2 := k (by omega); have h3 := h.abs_le (by omega)
  --> h1 : |x * 17592186044416 - (↑a - 4611686018427387904)| ≤ ↑r
  --> h2 : |y * 17592186044416 - (↑b - 4611686018427387904)| ≤ ↑s;  h3 : |x * 17592186044416| ≤ ↑(xab a + r)
  unfold xmulm xmulr; dsimp only
  obtain ⟨u1, u2⟩ := xmu_spec (xab a) (xab b)
  --> u1 : xmu (xab a) (xab b) * 17592186044416 ≤ xab a * xab b
  --> u2 : xab a * xab b ≤ (xmu (xab a) (xab b) + 2) * 17592186044416  ⊢ (long)
  generalize xmu (xab a) (xab b) = U at *
  --> U : ℕ;  u1 : U * 17592186044416 ≤ xab a * xab b;  u2 : xab a * xab b ≤ (U + 2) * 17592186044416
  --> ⊢ (long)
  have hX : xab a + r ≤ ((xab a + r) / 268435456 + 1) * 268435456 := by omega
  have hY : xab b ≤ ((xab b + s) / 268435456 + 1) * 268435456 := by omega
  generalize (xab a + r) / 268435456 + 1 = X at *
  --> X : ℕ;  hX : xab a + r ≤ X * 268435456
  --> ⊢ |x * y * 17592186044416 - (↑(if 4611686018427387904 ≤ a ∧ 4611686018427387904 ≤ b ∨ a < 4611686018427387904 ∧ b < 4611686018427387904 then 4611686018427387904 + U else 4611686018427387904 - U) - 4611686018427387904)| ≤ ↑((X * s + ((xab b + s) / 268435456 + 1) * r) / 65536 + 3 + (X * ((xab b + s) / 268435456 + 1) * 4096 - 4611686018427387904) + (r + s) / 9223372036854775808 * 9223372036854775808)
  generalize (xab b + s) / 268435456 + 1 = Y at *
  --> Y : ℕ;  hY : xab b ≤ Y * 268435456
  --> ⊢ … ≤ ↑((X * s + Y * r) / 65536 + 3 + (X * Y * 4096 - 4611686018427387904) + …)
  have hU : U ≤ X * Y * 4096 := by
    have := Nat.mul_le_mul (show xab a ≤ X * 268435456 by omega) hY
    --> this : xab a * xab b ≤ X * 268435456 * (Y * 268435456)
    nlinarith
  have hU' : ((U - 4611686018427387904 : ℕ) : ℝ) ≤ (X * Y * 4096 - 4611686018427387904 : ℕ) := Nat.cast_le.2 (Nat.sub_le_sub_right hU _)
  have hD : X * s + Y * r ≤ ((X * s + Y * r) / 65536 + 1) * 65536 := by omega
  generalize (X * s + Y * r) / 65536 = D at *
  --> D : ℕ;  hD : X * s + Y * r ≤ (D + 1) * 65536  ⊢ … ≤ ↑(D + 3 + … + …)
  generalize X * Y * 4096 = T0 at hU' ⊢
  --> T0 : ℕ;  hU' : ↑(U - 4611686018427387904) ≤ ↑(T0 - 4611686018427387904)
  --> ⊢ … ≤ ↑(D + 3 + (T0 - 4611686018427387904) + …)
  obtain ⟨T, hT⟩ : ∃ T, T0 - 4611686018427387904 = T := ⟨_, rfl⟩
  simp only [hT] at hU' ⊢
  --> hU' : ↑(U - 4611686018427387904) ≤ ↑T  ⊢ … ≤ ↑(D + 3 + T + …)
  clear hT
  generalize (r + s) / 9223372036854775808 * 9223372036854775808 = Z
  --> Z : ℕ  ⊢ … ≤ ↑(D + 3 + T + Z)
  have hD' : (X : ℝ) * s + Y * r ≤ (D + 1) * 65536 := by exact_mod_cast hD
  have x1 : |x * 17592186044416| ≤ X * 268435456 := h3.trans (by exact_mod_cast hX)
  have y1 : |(b : ℝ) - 4611686018427387904| ≤ Y * 268435456 := by rw [← xab_cast]; /-> ⊢ ↑(xab b) ≤ ↑Y * 268435456 -/ exact_mod_cast hY
  have p1 := mul_le_mul x1 h2 (abs_nonneg _) (by positivity)
  --> p1 : |x * 17592186044416| * |y * 17592186044416 - (↑b - 4611686018427387904)| ≤ ↑X * 268435456 * ↑s
  have p2 := mul_le_mul y1 h1 (abs_nonneg _) (by positivity)
  --> p2 : |↑b - 4611686018427387904| * |x * 17592186044416 - (↑a - 4611686018427387904)| ≤ ↑Y * 268435456 * ↑r
  rw [← abs_mul, _root_.abs_le] at p1 p2
  --> p1 : -(↑X * 268435456 * ↑s) ≤ x * 17592186044416 * (y * 17592186044416 - (↑b - 4611686018427387904)) ∧ x * 17592186044416 * (y * 17592186044416 - (↑b - 4611686018427387904)) ≤ ↑X * 268435456 * ↑s
  --> p2 : -(↑Y * 268435456 * ↑r) ≤ (↑b - 4611686018427387904) * (x * 17592186044416 - (↑a - 4611686018427387904)) ∧ (↑b - 4611686018427387904) * (x * 17592186044416 - (↑a - 4611686018427387904)) ≤ ↑Y * 268435456 * ↑r
  have v1 : (U : ℝ) * 17592186044416 ≤ (xab a : ℝ) * xab b := by exact_mod_cast u1
  have v2 : (xab a : ℝ) * xab b ≤ (U + 2) * 17592186044416 := by exact_mod_cast u2
  rw [xab_cast, xab_cast, ← abs_mul] at v1 v2
  --> v1 : ↑U * 17592186044416 ≤ |(↑a - 4611686018427387904) * (↑b - 4611686018427387904)|
  --> v2 : |(↑a - 4611686018427387904) * (↑b - 4611686018427387904)| ≤ (↑U + 2) * 17592186044416
  have z0 := Nat.cast_nonneg (α := ℝ) Z; have t0 := Nat.cast_nonneg (α := ℝ) (U - 4611686018427387904)
  --> z0 : 0 ≤ ↑Z;  t0 : 0 ≤ ↑(U - 4611686018427387904)
  have P : ∀ n : ℕ, 4611686018427387904 ≤ n → 0 ≤ (n : ℝ) - 4611686018427387904 := fun n hn => sub_nonneg.2 (by exact_mod_cast hn)
  have N : ∀ n : ℕ, n < 4611686018427387904 → (n : ℝ) - 4611686018427387904 ≤ 0 := fun n hn => sub_nonpos.2 (by exact_mod_cast hn.le)
  split_ifs with hc
  --> hc : 4611686018427387904 ≤ a ∧ 4611686018427387904 ≤ b ∨ a < 4611686018427387904 ∧ b < 4611686018427387904
  --> ⊢ |x * y * 17592186044416 - (↑(4611686018427387904 + U) - 4611686018427387904)| ≤ ↑(D + 3 + T + Z)
  · rw [abs_of_nonneg (hc.elim (fun q => mul_nonneg (P _ q.1) (P _ q.2)) fun q => mul_nonneg_of_nonpos_of_nonpos (N _ q.1) (N _ q.2))] at v1 v2
    --> v1 : ↑U * 17592186044416 ≤ (↑a - 4611686018427387904) * (↑b - 4611686018427387904)
    --> v2 : (↑a - 4611686018427387904) * (↑b - 4611686018427387904) ≤ (↑U + 2) * 17592186044416
    push_cast; rw [_root_.abs_le]; /-> ⊢ -(↑D + 3 + ↑T + ↑Z) ≤ x * y * 17592186044416 - (4611686018427387904 + ↑U - 4611686018427387904) ∧ x * y * 17592186044416 - (4611686018427387904 + ↑U - 4611686018427387904) ≤ ↑D + 3 + ↑T + ↑Z -/ constructor <;> linarith only [p1.1, p1.2, p2.1, p2.2, v1, v2, z0, t0, hU', hD']
  --> hc : ¬(4611686018427387904 ≤ a ∧ 4611686018427387904 ≤ b ∨ a < 4611686018427387904 ∧ b < 4611686018427387904)
  --> ⊢ |x * y * 17592186044416 - (↑(4611686018427387904 - U) - 4611686018427387904)| ≤ ↑(D + 3 + T + Z)
  · have hc' : (4611686018427387904 ≤ a ∧ b < 4611686018427387904) ∨ (a < 4611686018427387904 ∧ 4611686018427387904 ≤ b) := by omega
    rw [abs_of_nonpos (hc'.elim (fun q => mul_nonpos_of_nonneg_of_nonpos (P _ q.1) (N _ q.2)) fun q => mul_nonpos_of_nonpos_of_nonneg (N _ q.1) (P _ q.2))] at v1 v2
    --> v1 : ↑U * 17592186044416 ≤ -((↑a - 4611686018427387904) * (↑b - 4611686018427387904))
    --> v2 : -((↑a - 4611686018427387904) * (↑b - 4611686018427387904)) ≤ (↑U + 2) * 17592186044416
    obtain ⟨W, hW⟩ : ∃ W, U - 4611686018427387904 = W := ⟨_, rfl⟩
    rw [x_nsub]; simp only [hW] at hU' t0 ⊢
    --> hU' : ↑W ≤ ↑T;  t0 : 0 ≤ ↑W
    --> ⊢ |x * y * 17592186044416 - (↑4611686018427387904 - ↑U + ↑W - 4611686018427387904)| ≤ ↑(D + 3 + T + Z)
    push_cast; rw [_root_.abs_le]; /-> ⊢ -(↑D + 3 + ↑T + ↑Z) ≤ x * y * 17592186044416 - (4611686018427387904 - ↑U + ↑W - 4611686018427387904) ∧ x * y * 17592186044416 - (4611686018427387904 - ↑U + ↑W - 4611686018427387904) ≤ ↑D + 3 + ↑T + ↑Z -/ constructor <;> linarith only [p1.1, p1.2, p2.1, p2.2, v1, v2, z0, t0, hU', hD']
attribute [local irreducible] xaddm xaddr xsubm xsubr xmulm xmulr xgs
theorem En.dot {x' y' z' u' : ℝ} {a' r' b' s' c' t' d' e' : ℕ} (h0 : En x a r) (k0 : En x' a' r') (h1 : En y b s) (k1 : En y' b' s') (h2 : En z c t) (k2 : En z' c' t') (h3 : En u d e) (k3 : En u' d' e') :
    En (x * x' + y * y' + z * z' + u * u') (xdotm a a' b b' c c' d d') (xdotr a r a' r' b s b' s' c t c' t' d e d' e') := by
  unfold xdotm xdotr; exact (((h0.mul k0).add (h1.mul k1)).add (h2.mul k2)).add (h3.mul k3)
theorem En.nrm (h0 : En x a r) (h1 : En y b s) (h2 : En z c t) (h3 : En u d e) : En ((x - y) ^ 2 + (z - u) ^ 2) (xnrmm a b c d) (xnrmr a r b s c t d e) := by
  rw [sq, sq]; unfold xnrmm xnrmr; /-> ⊢ En ((x - y) * (x - y) + (z - u) * (z - u)) (have p_m := xsubm a b; have q_m := xsubm c d; have r_m := xmulm p_m p_m; have s_m := xmulm q_m q_m; xaddm r_m s_m) (have p_m := xsubm a b; have p_r := xsubr a r b s; have q_m := xsubm c d; have q_r := xsubr c t d e; have r_m := xmulm p_m p_m; have r_r := xmulr p_m p_r p_m p_r; have s_m := xmulm q_m q_m; have s_r := xmulr q_m q_r q_m q_r; xaddr r_m r_r s_m s_r) -/ exact ((h0.sub h1).mul (h0.sub h1)).add ((h2.sub h3).mul (h2.sub h3))
theorem En.res (h0 : En x a r) (h1 : En y b s) : En (x * y * y - (1 : ℕ)) (xresm a b) (xresr a r b s) := by
  unfold xresm xresr; /-> ⊢ En (x * y * y - ↑1) (have p_m := xmulm a b; have q_m := xmulm p_m b; xsubm q_m (xnat 1)) (have p_m := xmulm a b; have p_r := xmulr a r b s; have q_m := xmulm p_m b; have q_r := xmulr p_m p_r b s; xsubr q_m q_r (xnat 1) 0) -/ exact ((h0.mul h1).mul h1).sub (En.nat 1)
theorem En.hor (h : En v f g) (h0 : En x a r) (h1 : En y b s) (h2 : En z c t) (h3 : En u d e) : En (x + v * (y + v * (z + v * u))) (xhorm f a b c d) (xhorr f g a r b s c t d e) := by
  unfold xhorm xhorr; exact h0.add (h.mul (h1.add (h.mul (h2.add (h.mul h3)))))
theorem x_rs_real (hy : 0 ≤ y) (h : |x * y * y - 1| ≤ 1 / 2) : 0 < x ∧ |1 / √x - y| ≤ y * |x * y * y - 1| := by
  have h1 := (abs_le.1 h).1
  --> h1 : -(1 / 2) ≤ x * y * y - 1
  have hx : 0 < x := by by_contra! hx; /-> hx : x ≤ 0  ⊢ False -/ nlinarith [mul_nonneg (neg_nonneg.2 hx) (mul_self_nonneg y)]
  refine ⟨hx, ?_⟩
  --> ⊢ |1 / √x - y| ≤ y * |x * y * y - 1|
  obtain ⟨w, hw, rfl⟩ : ∃ w, 0 < w ∧ x = w ^ 2 := ⟨√x, sqrt_pos.2 hx, (sq_sqrt hx.le).symm⟩
  --> ⊢ |1 / √(w ^ 2) - y| ≤ y * |w ^ 2 * y * y - 1|
  rw [sqrt_sq hw.le]
  --> ⊢ |1 / w - y| ≤ y * |w ^ 2 * y * y - 1|
  have q0 := mul_nonneg hw.le hy
  --> q0 : 0 ≤ w * y
  have q : 1 / 2 ≤ w * y := by by_contra! q; /-> q : w * y < 1 / 2  ⊢ False -/ nlinarith
  have e : y * |w ^ 2 * y * y - 1| = |1 / w - y| * (w * y * (1 + w * y)) := by
    have : w ^ 2 * y * y - 1 = -((1 / w - y) * (w * (1 + w * y))) := by field_simp; /-> ⊢ w ^ 2 * y ^ 2 - 1 = -((1 - w * y) * (1 + w * y)) -/ ring
    rw [this, abs_neg, abs_mul, abs_of_nonneg (show 0 ≤ w * (1 + w * y) by positivity)]; /-> ⊢ y * (|1 / w - y| * (w * (1 + w * y))) = |1 / w - y| * (w * y * (1 + w * y)) -/ ring
  rw [e]; /-> ⊢ |1 / w - y| ≤ |1 / w - y| * (w * y * (1 + w * y)) -/ exact le_mul_of_one_le_right (abs_nonneg _) (by nlinarith)
theorem En.rs' (h : En x a r) : 9223372036854775808 ≤ xrsr a r ∨ 0 < x ∧ En (1 / √x) (xrsm a) (xrsr a r) := by
  unfold xrsm xrsr; dsimp only; generalize xgs (a - 4611686018427387904) = g
  --> g : ℕ  ⊢ (long)
  have hg : En (g / 17592186044416) (4611686018427387904 + g) 0 := fun _ => by simp
  split_ifs with hc
  swap; /-> hc : ¬xab (xresm a (4611686018427387904 + g)) + xresr a r (4611686018427387904 + g) 0 ≤ 8796093022208  ⊢ 9223372036854775808 ≤ 9223372036854775808 ∨ 0 < x ∧ En (1 / √x) (4611686018427387904 + g) 9223372036854775808 -/ exact Or.inl le_rfl
  --> hc : xab (xresm a (4611686018427387904 + g)) + xresr a r (4611686018427387904 + g) 0 ≤ 8796093022208
  --> ⊢ 9223372036854775808 ≤ (g / 268435456 + 1) * (xab (xresm a (4611686018427387904 + g)) + xresr a r (4611686018427387904 + g) 0) / 65536 + 1 ∨ 0 < x ∧ En (1 / √x) (4611686018427387904 + g) ((g / 268435456 + 1) * (xab (xresm a (4611686018427387904 + g)) + xresr a r (4611686018427387904 + g) 0) / 65536 + 1)
  have k := (h.res hg).abs_le (by omega)
  --> k : |(x * (↑g / 17592186044416) * (↑g / 17592186044416) - ↑1) * 17592186044416| ≤ ↑(xab (xresm a (4611686018427387904 + g)) + xresr a r (4611686018427387904 + g) 0)
  generalize xab (xresm a (4611686018427387904 + g)) + xresr a r (4611686018427387904 + g) 0 = E at *
  --> E : ℕ;  hc : E ≤ 8796093022208
  --> k : |(x * (↑g / 17592186044416) * (↑g / 17592186044416) - ↑1) * 17592186044416| ≤ ↑E
  --> ⊢ 9223372036854775808 ≤ (g / 268435456 + 1) * E / 65536 + 1 ∨ 0 < x ∧ En (1 / √x) (4611686018427387904 + g) ((g / 268435456 + 1) * E / 65536 + 1)
  have hE : (E : ℝ) ≤ 8796093022208 := by exact_mod_cast hc
  rw [abs_mul, Nat.cast_one, abs_of_pos (show (0 : ℝ) < 17592186044416 by norm_num)] at k
  --> k : |x * (↑g / 17592186044416) * (↑g / 17592186044416) - 1| * 17592186044416 ≤ ↑E
  obtain ⟨hx, q⟩ := x_rs_real (x := x) (y := g / 17592186044416) (by positivity) (by linarith only [k, hE])
  --> hx : 0 < x
  --> q : |1 / √x - ↑g / 17592186044416| ≤ ↑g / 17592186044416 * |x * (↑g / 17592186044416) * (↑g / 17592186044416) - 1|
  refine Or.inr ⟨hx, fun _ => ?_⟩
  --> x✝ : (g / 268435456 + 1) * E / 65536 + 1 < 9223372036854775808
  --> ⊢ |1 / √x * 17592186044416 - (↑(4611686018427387904 + g) - 4611686018427387904)| ≤ ↑…
  have hX : g ≤ (g / 268435456 + 1) * 268435456 := by omega
  generalize g / 268435456 + 1 = X at *
  --> X : ℕ;  x✝ : X * E / 65536 + 1 < 9223372036854775808;  hX : g ≤ X * 268435456
  --> ⊢ |1 / √x * 17592186044416 - (↑(4611686018427387904 + g) - 4611686018427387904)| ≤ ↑(X * E / 65536 + 1)
  have hD : X * E ≤ (X * E / 65536 + 1) * 65536 := by omega
  generalize X * E / 65536 + 1 = D at *
  --> D : ℕ;  x✝ : D < 9223372036854775808;  hD : X * E ≤ D * 65536
  --> ⊢ |1 / √x * 17592186044416 - (↑(4611686018427387904 + g) - 4611686018427387904)| ≤ ↑D
  have hD' : (X : ℝ) * E ≤ D * 65536 := by exact_mod_cast hD
  have hX' : (g : ℝ) ≤ X * 268435456 := by exact_mod_cast hX
  have p := mul_le_mul hX' k (by positivity) (by positivity)
  --> p : ↑g * (|x * (↑g / 17592186044416) * (↑g / 17592186044416) - 1| * 17592186044416) ≤ ↑X * 268435456 * ↑E
  generalize |x * (g / 17592186044416) * (g / 17592186044416) - 1| = w at *
  --> w : ℝ;  k : w * 17592186044416 ≤ ↑E;  q : |1 / √x - ↑g / 17592186044416| ≤ ↑g / 17592186044416 * w
  --> p : ↑g * (w * 17592186044416) ≤ ↑X * 268435456 * ↑E
  push_cast; rw [_root_.abs_le] at q ⊢; /-> q : -(↑g / 17592186044416 * w) ≤ 1 / √x - ↑g / 17592186044416 ∧ 1 / √x - ↑g / 17592186044416 ≤ ↑g / 17592186044416 * w  ⊢ -↑D ≤ 1 / √x * 17592186044416 - (4611686018427387904 + ↑g - 4611686018427387904) ∧ 1 / √x * 17592186044416 - (4611686018427387904 + ↑g - 4611686018427387904) ≤ ↑D -/ constructor <;> linarith only [q.1, q.2, p, hD']
theorem En.rs (h : En x a r) : En (1 / √x) (xrsm a) (xrsr a r) := h.rs'.elim En.bad And.right
attribute [local irreducible] xrsm xrsr
theorem En.inv (h : En x a r) : En (1 / x) (xinvm a) (xinvr a r) := by
  unfold xinvm xinvr; dsimp only
  --> ⊢ En (1 / x) (xmulm (xrsm a) (xrsm a)) (xmulr (xrsm a) (xrsr a r) (xrsm a) (xrsr a r))
  rcases h.rs' with k | ⟨hx, k⟩
  --> k : 9223372036854775808 ≤ xrsr a r
  · exact En.bad (xmulr_bad (by omega))
  --> hx : 0 < x;  k : En (1 / √x) (xrsm a) (xrsr a r)
  · exact (k.mul k).of_eq (by rw [div_mul_div_comm, mul_self_sqrt hx.le, one_mul])
theorem En.dsq (g : En (√y) b s) (h : En x a r) : En (√(y / x)) (xdsqm b a) (xdsqr b s a r) := by
  unfold xdsqm xdsqr; dsimp only
  --> ⊢ En (√(y / x)) (xmulm b (xrsm a)) (xmulr b s (xrsm a) (xrsr a r))
  rcases h.rs' with k | ⟨hx, k⟩
  --> k : 9223372036854775808 ≤ xrsr a r
  · exact En.bad (xmulr_bad (by omega))
  --> hx : 0 < x;  k : En (1 / √x) (xrsm a) (xrsr a r)
  · exact (g.mul k).of_eq (by rw [sqrt_div' _ hx.le, mul_one_div])
theorem x_exp_tay (hx : 0 ≤ x) (h : |v| ≤ 9 / 8192) : |exp (-(x + v)) - exp (-x) * (1 - v + v ^ 2 / 2 - v ^ 3 / 6)| ≤ 8e-14 := by
  have k := Real.exp_bound (x := -v) (by rw [abs_neg]; linarith) (n := 4) (by norm_num)
  --> k : |rexp (-v) - ∑ m ∈ Finset.range 4, (-v) ^ m / ↑m.factorial| ≤ |(-v)| ^ 4 * (↑(Nat.succ 4) / (↑(Nat.factorial 4) * ↑4))
  have e : ∑ m ∈ Finset.range 4, (-v) ^ m / m.factorial = 1 - v + v ^ 2 / 2 - v ^ 3 / 6 := by
    simp [Finset.sum_range_succ, Nat.factorial]; /-> ⊢ 1 + -v + v ^ 2 / 2 + (-v) ^ 3 / 6 = 1 - v + v ^ 2 / 2 - v ^ 3 / 6 -/ ring
  rw [e, abs_neg] at k
  --> k : |rexp (-v) - (1 - v + v ^ 2 / 2 - v ^ 3 / 6)| ≤ |v| ^ 4 * (↑(Nat.succ 4) / (↑(Nat.factorial 4) * ↑4))
  rw [neg_add, exp_add, ← mul_sub, abs_mul, abs_exp]
  --> ⊢ rexp (-x) * |rexp (-v) - (1 - v + v ^ 2 / 2 - v ^ 3 / 6)| ≤ 8e-14
  refine (mul_le_of_le_one_left (abs_nonneg _) (exp_le_one_iff.2 (by linarith))).trans (k.trans ?_)
  --> ⊢ |v| ^ 4 * (↑(Nat.succ 4) / (↑(Nat.factorial 4) * ↑4)) ≤ 8e-14
  have := pow_le_pow_left₀ (abs_nonneg _) h 4
  --> this : |v| ^ 4 ≤ (9 / 8192) ^ 4
  norm_num [Nat.factorial] at this ⊢; /-> this : |v| ^ 4 ≤ 6561 / 4503599627370496  ⊢ |v| ^ 4 * (5 / 96) ≤ 1 / 12500000000000 -/ linarith
theorem x_boys_tay (hx : 0 ≤ x) (h : |v| ≤ 9 / 8192) : |boys 0 (x + v) - (boys 0 x - v * boys 1 x + v ^ 2 / 2 * boys 2 x - v ^ 3 / 6 * boys 3 x)| ≤ 8e-14 := by
  simp only [boys, ← intervalIntegral.integral_const_mul]
  rw [← intervalIntegral.integral_sub, ← intervalIntegral.integral_add, ← intervalIntegral.integral_sub, ← intervalIntegral.integral_sub]
  any_goals (apply Continuous.intervalIntegrable; fun_prop)
  rw [← Real.norm_eq_abs]
  --> ⊢ ‖…‖ ≤ 8e-14
  refine (intervalIntegral.norm_integral_le_of_norm_le_const (C := 8e-14) fun t ht => ?_).trans (by norm_num)
  --> t : ℝ;  ht : t ∈ Set.uIoc 0 1
  --> ⊢ ‖t ^ (2 * 0) * rexp (-(x + v) * t ^ 2) - (t ^ (2 * 0) * rexp (-x * t ^ 2) - v * (t ^ (2 * 1) * rexp (-x * t ^ 2)) + v ^ 2 / 2 * (t ^ (2 * 2) * rexp (-x * t ^ 2)) - v ^ 3 / 6 * (t ^ (2 * 3) * rexp (-x * t ^ 2)))‖ ≤ 8e-14
  rw [Set.uIoc_of_le zero_le_one] at ht
  --> ht : t ∈ Set.Ioc 0 1
  have k := x_exp_tay (x := x * t ^ 2) (v := v * t ^ 2) (by positivity) (by
    --> ⊢ |v * t ^ 2| ≤ 9 / 8192
    rw [abs_mul, abs_of_nonneg (sq_nonneg t)]; /-> ⊢ |v| * t ^ 2 ≤ 9 / 8192 -/ exact (mul_le_of_le_one_right (abs_nonneg _) (pow_le_one₀ ht.1.le ht.2)).trans h)
  --> k : |rexp (-(x * t ^ 2 + v * t ^ 2)) - rexp (-(x * t ^ 2)) * (1 - v * t ^ 2 + (v * t ^ 2) ^ 2 / 2 - (v * t ^ 2) ^ 3 / 6)| ≤ 8e-14
  refine le_of_eq_of_le (congrArg abs ?_) k
  --> ⊢ … = rexp (-(x * t ^ 2 + v * t ^ 2)) - rexp (-(x * t ^ 2)) * (1 - v * t ^ 2 + (v * t ^ 2) ^ 2 / 2 - (v * t ^ 2) ^ 3 / 6)
  rw [← add_mul, neg_mul, neg_mul]; /-> ⊢ t ^ (2 * 0) * rexp (-((x + v) * t ^ 2)) - (t ^ (2 * 0) * rexp (-(x * t ^ 2)) - v * (t ^ (2 * 1) * rexp (-(x * t ^ 2))) + v ^ 2 / 2 * (t ^ (2 * 2) * rexp (-(x * t ^ 2))) - v ^ 3 / 6 * (t ^ (2 * 3) * rexp (-(x * t ^ 2)))) = rexp (-((x + v) * t ^ 2)) - … -/ ring
theorem x_tay (w : ℕ) (hx : 0 ≤ x) (h : |v| ≤ 9 / 8192) : |xfun w 0 (x + v) - (xfun w 0 x + v * (xfun w 1 x + v * (xfun w 2 x + v * xfun w 3 x)))| ≤ 4 / 3 * 8e-14 := by
  by_cases hw : w = 0
  --> hw : w = 0
  · refine le_of_eq_of_le (congrArg abs ?_) ((x_exp_tay hx h).trans (by norm_num))
    --> ⊢ … = rexp (-(x + v)) - rexp (-x) * (1 - v + v ^ 2 / 2 - v ^ 3 / 6)
    simp only [xfun, hw]; norm_num; /-> ⊢ rexp (-x) + v * (rexp (-x) / -1 + v * (rexp (-x) / 2 + v * (rexp (-x) / -6))) = … -/ ring
  --> hw : ¬w = 0
  · have p : |2 / √π| ≤ 4 / 3 := by
      have : 3 / 2 ≤ √π := le_sqrt_of_sq_le (by linarith [pi_gt_three])
      rw [abs_of_nonneg (by positivity), div_le_iff₀ (by positivity)]; /-> ⊢ 2 ≤ 4 / 3 * √π -/ linarith
    have k := mul_le_mul p (x_boys_tay hx h) (abs_nonneg _) (by norm_num)
    --> k : |2 / √π| * |boys 0 (x + v) - (boys 0 x - v * boys 1 x + v ^ 2 / 2 * boys 2 x - v ^ 3 / 6 * boys 3 x)| ≤ 4 / 3 * 8e-14
    rw [← abs_mul] at k
    --> k : |2 / √π * (boys 0 (x + v) - …)| ≤ 4 / 3 * 8e-14
    refine le_of_eq_of_le (congrArg abs ?_) k
    --> ⊢ … = 2 / √π * (boys 0 (x + v) - (boys 0 x - v * boys 1 x + v ^ 2 / 2 * boys 2 x - v ^ 3 / 6 * boys 3 x))
    simp only [xfun, hw]; norm_num; /-> ⊢ 2 / √π * boys 0 (x + v) - (2 / √π * boys 0 x + v * (2 / √π * boys 1 x / -1 + v * (2 / √π * boys 2 x / 2 + v * (2 / √π * boys 3 x / -6)))) = … -/ ring
theorem En.tab (F : Fx.Facts) {w : ℕ} (hw : w < 2) (h : En x a r) : En (xfun w 0 x) (xtabm w a) (xtabr w a r) := by
  unfold xtabm xtabr; dsimp only; generalize (a + 17179869184 - 4611686018427387904) / 34359738368 = i
  --> i : ℕ  ⊢ (long)
  split_ifs with hc
  swap; /-> hc : ¬(i < 16400 ∧ xab (xsubm a (4611686018427387904 + i * 34359738368)) + xsubr a r (4611686018427387904 + i * 34359738368) 0 ≤ 9 * 2147483648)  ⊢ En (xfun w 0 x) (xhorm (xsubm a (4611686018427387904 + i * 34359738368)) (xT w i 0) (xT w i 1) (xT w i 2) (xT w i 3)) 9223372036854775808 -/ exact En.bad le_rfl
  --> hc : i < 16400 ∧ xab (xsubm a (4611686018427387904 + i * 34359738368)) + xsubr a r (4611686018427387904 + i * 34359738368) 0 ≤ 9 * 2147483648
  --> ⊢ En (xfun w 0 x) (xhorm (xsubm a (4611686018427387904 + i * 34359738368)) (xT w i 0) (xT w i 1) (xT w i 2) (xT w i 3)) (xhorr (xsubm a (4611686018427387904 + i * 34359738368)) (xsubr a r (4611686018427387904 + i * 34359738368) 0) (xT w i 0) 1 (xT w i 1) 1 (xT w i 2) 1 (xT w i 3) 1 + 2)
  have hi : En (i / 512) (4611686018427387904 + i * 34359738368) 0 := fun _ => by
    --> x✝ : 0 < 9223372036854775808
    --> ⊢ |↑i / 512 * 17592186044416 - (↑(4611686018427387904 + i * 34359738368) - 4611686018427387904)| ≤ ↑0
    push_cast; rw [_root_.abs_le]; /-> ⊢ -0 ≤ ↑i / 512 * 17592186044416 - (4611686018427387904 + ↑i * 34359738368 - 4611686018427387904) ∧ ↑i / 512 * 17592186044416 - (4611686018427387904 + ↑i * 34359738368 - 4611686018427387904) ≤ 0 -/ constructor <;> linarith
  have ht := h.sub hi
  --> ht : En (x - ↑i / 512) (xsubm a (4611686018427387904 + i * 34359738368)) (xsubr a r (4611686018427387904 + i * 34359738368) 0)
  generalize xsubm a (4611686018427387904 + i * 34359738368) = t at *
  --> t : ℕ;  hc : i < 16400 ∧ xab t + xsubr a r (4611686018427387904 + i * 34359738368) 0 ≤ 9 * 2147483648
  --> ht : En (x - ↑i / 512) t (xsubr a r (4611686018427387904 + i * 34359738368) 0)
  --> ⊢ En (xfun w 0 x) (xhorm t (xT w i 0) (xT w i 1) (xT w i 2) (xT w i 3)) (xhorr t … (xT w i 0) 1 (xT w i 1) 1 (xT w i 2) 1 (xT w i 3) 1 + 2)
  generalize xsubr a r (4611686018427387904 + i * 34359738368) 0 = s at *
  --> s : ℕ;  hc : i < 16400 ∧ xab t + s ≤ 9 * 2147483648;  ht : En (x - ↑i / 512) t s
  --> ⊢ En (xfun w 0 x) … (xhorr t s (xT w i 0) 1 (xT w i 1) 1 (xT w i 2) 1 (xT w i 3) 1 + 2)
  have T : ∀ k < 4, En (xfun w k (i / 512)) (xT w i k) 1 := fun k hk => En.err (F.1 i hc.1 w hw k hk)
  intro hr
  --> hr : xhorr t s (xT w i 0) 1 (xT w i 1) 1 (xT w i 2) 1 (xT w i 3) 1 + 2 < 9223372036854775808
  --> ⊢ |xfun w 0 x * 17592186044416 - (↑… - 4611686018427387904)| ≤ ↑…
  have k := ht.hor (T 0 (by omega)) (T 1 (by omega)) (T 2 (by omega)) (T 3 (by omega)) (by omega)
  --> k : |(xfun w 0 (↑i / 512) + (x - ↑i / 512) * (xfun w 1 (↑i / 512) + (x - ↑i / 512) * (xfun w 2 (↑i / 512) + (x - ↑i / 512) * xfun w 3 (↑i / 512)))) * 17592186044416 - (↑(xhorm t (xT w i 0) (xT w i 1) (xT w i 2) (xT w i 3)) - 4611686018427387904)| ≤ ↑(xhorr t s (xT w i 0) 1 (xT w i 1) 1 (xT w i 2) 1 (xT w i 3) 1)
  have b := (ht.abs_le (by omega)).trans (Nat.cast_le.2 hc.2)
  --> b : |(x - ↑i / 512) * 17592186044416| ≤ ↑(9 * 2147483648)
  have q := x_tay w (x := i / 512) (v := x - i / 512) (by positivity) (by
    --> ⊢ |x - ↑i / 512| ≤ 9 / 8192
    push_cast at b; rw [_root_.abs_le] at b ⊢; /-> b : -19327352832 ≤ (x - ↑i / 512) * 17592186044416 ∧ (x - ↑i / 512) * 17592186044416 ≤ 19327352832  ⊢ -(9 / 8192) ≤ x - ↑i / 512 ∧ x - ↑i / 512 ≤ 9 / 8192 -/ constructor <;> linarith only [b.1, b.2])
  --> q : |xfun w 0 (↑i / 512 + (x - ↑i / 512)) - (xfun w 0 (↑i / 512) + (x - ↑i / 512) * (xfun w 1 (↑i / 512) + (x - ↑i / 512) * (xfun w 2 (↑i / 512) + (x - ↑i / 512) * xfun w 3 (↑i / 512))))| ≤ 4 / 3 * 8e-14
  rw [add_sub_cancel] at q
  --> q : |xfun w 0 x - …| ≤ 4 / 3 * 8e-14
  push_cast; rw [_root_.abs_le] at q k ⊢; constructor <;> linarith only [q.1, q.2, k.1, k.2]
attribute [local irreducible] xtabm xtabr
theorem En.exp (F : Fx.Facts) (h : En x a r) : En (Real.exp (-x)) (xexpm a) (xexpr a r) := by
  unfold xexpm xexpr; split_ifs with h1 h2
  --> h1 : 4611686018427387904 + 562949953421312 ≤ a;  h2 : r ≤ 17592186044416
  --> ⊢ En (rexp (-x)) 4611686018427387904 1
  · intro _
    --> a✝ : 1 < 9223372036854775808
    --> ⊢ |rexp (-x) * 17592186044416 - (↑4611686018427387904 - 4611686018427387904)| ≤ ↑1
    have k := (_root_.abs_le.1 (h (by omega))).1
    --> k : -↑r ≤ x * 17592186044416 - (↑a - 4611686018427387904)
    have h1' : (4611686018427387904 : ℝ) + 562949953421312 ≤ a := by exact_mod_cast h1
    have h2' : (r : ℝ) ≤ 17592186044416 := by exact_mod_cast h2
    have : Real.exp (-x) ≤ Real.exp (-31.0) := exp_le_exp.2 (by norm_num; /-> ⊢ 31 ≤ x -/ linarith)
    have f := F.2.1
    --> f : rexp (-31.0) * 17592186044416 ≤ 1
    push_cast; rw [_root_.abs_le]; /-> ⊢ -1 ≤ rexp (-x) * 17592186044416 - (4611686018427387904 - 4611686018427387904) ∧ rexp (-x) * 17592186044416 - (4611686018427387904 - 4611686018427387904) ≤ 1 -/ constructor <;> linarith [exp_pos (-x)]
  --> h1 : 4611686018427387904 + 562949953421312 ≤ a;  h2 : ¬r ≤ 17592186044416
  --> ⊢ En (rexp (-x)) 4611686018427387904 9223372036854775808
  · exact En.bad le_rfl
  --> h1 : ¬4611686018427387904 + 562949953421312 ≤ a  ⊢ En (rexp (-x)) (xtabm 0 a) (xtabr 0 a r)
  · exact (h.tab F (w := 0) (by omega)).of_eq (by norm_num [xfun])
theorem x_cou_far (hx : 0 < x) (h : 31 * x ≤ y) : Numerics.erf 5.5 ≤ cou x y * √y ∧ cou x y * √y ≤ 1 := by
  have hy : 0 < y := by linarith
  have sy := sqrt_pos.2 hy; have sx := sqrt_pos.2 hx
  --> sy : 0 < √y;  sx : 0 < √x
  have e : cou x y = QM.softCoulomb (1 / √x) √y := by
    rw [cou_eq, QM.softCoulomb_eq_boys, div_pow, sq_sqrt hx.le, sq_sqrt hy.le, qm_avg_inv, sqrt_mul pi_pos.le, show 1 ^ 2 / x * y = y / x by ring]; /-> ⊢ 2 / (√π * √x) * boys 0 (y / x) = 2 * (1 / √x) / √π * boys 0 (y / x) -/ ring
  rw [e]; constructor
  --> ⊢ erf 5.5 ≤ QM.softCoulomb (1 / √x) √y * √y
  · have m := QM.softCoulomb_mono √y (show 5.5 / √y ≤ 1 / √x by
      rw [div_le_div_iff₀ sy sx, one_mul]; /-> ⊢ 5.5 * √x ≤ √y -/ exact le_sqrt_of_sq_le (by rw [mul_pow, sq_sqrt hx.le]; norm_num; /-> ⊢ 121 / 4 * x ≤ y -/ linarith))
    --> m : (fun x => QM.softCoulomb x √y) (5.5 / √y) ≤ (fun x => QM.softCoulomb x √y) (1 / √x)
    dsimp only at m
    --> m : QM.softCoulomb (5.5 / √y) √y ≤ QM.softCoulomb (1 / √x) √y
    rwa [QM.softCoulomb_eq_erf _ sy.ne', div_mul_cancel₀ _ sy.ne', div_le_iff₀ sy] at m
  --> ⊢ QM.softCoulomb (1 / √x) √y * √y ≤ 1
  · exact (le_div_iff₀ sy).1 (QM.softCoulomb_le _ sy)
theorem En.cou (F : Fx.Facts) (h : En x a r) (k : En y b s) : En (Numerics.cou x y) (xcoum a b) (xcour a r b s) := by
  unfold xcoum xcour; split_ifs with h1 h2
  --> h1 : 32 * (a - 4611686018427387904) ≤ b - 4611686018427387904
  --> h2 : r < 9223372036854775808 ∧ s < 9223372036854775808 ∧ 4611686018427387904 + r < a ∧ 31 * (a + r - 4611686018427387904) + 4611686018427387904 + s ≤ b
  --> ⊢ En (Numerics.cou x y) (xdsqm (xnat 1) b) (xdsqr (xnat 1) 1 b s)
  · have p := _root_.abs_le.1 (h (by omega)); have q := _root_.abs_le.1 (k (by omega))
    --> p : -↑r ≤ x * 17592186044416 - (↑a - 4611686018427387904) ∧ x * 17592186044416 - (↑a - 4611686018427387904) ≤ ↑r
    --> q : -↑s ≤ y * 17592186044416 - (↑b - 4611686018427387904) ∧ y * 17592186044416 - (↑b - 4611686018427387904) ≤ ↑s
    have c1 : (4611686018427387904 : ℝ) + r < a := by exact_mod_cast (show 4611686018427387904 + r < a by omega)
    have c2 : 31 * ((a : ℝ) + r) + s ≤ b + 30 * 4611686018427387904 := by exact_mod_cast (show 31 * (a + r) + s ≤ b + 30 * 4611686018427387904 by omega)
    have hx : 0 < x := by linarith only [p.1, c1]
    have hy : 31 * x ≤ y := by linarith only [p.2, q.1, c2]
    have f := x_cou_far hx hy
    --> f : erf 5.5 ≤ Numerics.cou x y * √y ∧ Numerics.cou x y * √y ≤ 1
    have g : En (Numerics.cou x y * √y) (xnat 1) 1 := fun _ => by
      --> x✝ : 1 < 9223372036854775808
      --> ⊢ |Numerics.cou x y * √y * 17592186044416 - (↑(xnat 1) - 4611686018427387904)| ≤ ↑1
      unfold xnat; push_cast; rw [_root_.abs_le]; /-> ⊢ -1 ≤ … - (4611703610613432320 - 4611686018427387904) ∧ Numerics.cou x y * √y * 17592186044416 - (4611703610613432320 - 4611686018427387904) ≤ 1 -/ constructor <;> linarith only [f.1, f.2, F.2.2.1]
    have sy : 0 < √y := sqrt_pos.2 (by linarith only [hx, hy])
    unfold xdsqm xdsqr; /-> ⊢ En (Numerics.cou x y) (have p_m := xrsm b; xmulm (xnat 1) p_m) (have p_m := xrsm b; have p_r := xrsr b s; xmulr (xnat 1) 1 p_m p_r) -/ exact (g.mul k.rs).of_eq (by field_simp)
  --> h1 : 32 * (a - 4611686018427387904) ≤ b - 4611686018427387904
  --> h2 : ¬(r < 9223372036854775808 ∧ s < 9223372036854775808 ∧ 4611686018427387904 + r < a ∧ 31 * (a + r - 4611686018427387904) + 4611686018427387904 + s ≤ b)
  --> ⊢ En (Numerics.cou x y) (xdsqm (xnat 1) b) 9223372036854775808
  · exact En.bad le_rfl
  --> h1 : ¬32 * (a - 4611686018427387904) ≤ b - 4611686018427387904
  --> ⊢ En (Numerics.cou x y) (xnearm a b) (xnearr a r b s)
  · unfold xnearm xnearr xboym xboyr
    --> ⊢ En (Numerics.cou x y) (have p_m := xrsm a; have q_m := xmulm p_m p_m; have r_m := xmulm b q_m; have s_m := xtabm 1 r_m; xmulm p_m s_m) (have p_m := xrsm a; have p_r := xrsr a r; have q_m := xmulm p_m p_m; have q_r := xmulr p_m p_r p_m p_r; have r_m := xmulm b q_m; have r_r := xmulr b s q_m q_r; have s_m := xtabm 1 r_m; have s_r := xtabr 1 r_m r_r; xmulr p_m p_r s_m s_r)
    refine (h.rs.mul ((k.mul (h.rs.mul h.rs)).tab F (w := 1) (by omega))).of_eq ?_
    --> ⊢ Numerics.cou x y = 1 / √x * xfun 1 0 (y * (1 / √x * (1 / √x)))
    rw [cou_eq, qm_avg_inv, sqrt_mul pi_pos.le]
    --> ⊢ 2 / (√π * √x) * boys 0 (y / x) = 1 / √x * xfun 1 0 (y * (1 / √x * (1 / √x)))
    rcases le_total x 0 with hx | hx
    --> hx : x ≤ 0
    · simp [sqrt_eq_zero_of_nonpos hx]
    --> hx : 0 ≤ x
    · rw [div_mul_div_comm, mul_self_sqrt hx, one_mul, mul_one_div]; norm_num [xfun]; /-> ⊢ 2 / (√π * √x) * boys 0 (y / x) = (√x)⁻¹ * (2 / √π * boys 0 (y / x)) -/ ring
end
end

-- Module Fy
def Fy.Facts : Prop :=
  (∀ «n» : ℕ, «n» < (Numerics.«uN» (0 : ℕ)) → (∀ «i» : ℕ, «i» < (4 : ℕ) → (∀ «j» : ℕ, «j» < (4 : ℕ) → ((«n» < (Numerics.«uN» (1 : ℕ))) ∨ ((Numerics.«xerr» (Numerics.«uA» «n» «i» «j») (Numerics.«fyA» «n» «i» «j»)) ≤ (1 : ℝ)))))) ∧
  (∀ «n» : ℕ, «n» < (Numerics.«uN» (0 : ℕ)) → … (the rest restates the numerics in Lean)
section
section
open Numerics Real Finset
set_option maxHeartbeats 200000
theorem En.cg {x : ℝ} {a r b s : ℕ} (h : En x a r) (e : b = a) (f : s = r) : En x b s := by rw [e, f]; /-> ⊢ En x a r -/ exact h
theorem En.elim (k i j : ℕ) {x y z u : ℝ} {a r b s c t d e : ℕ} (h0 : En x a r) (h1 : En y b s) (h2 : En (z * (1 / u)) c t) (h3 : En (1 / u) d e) :
    En (qm_eliminate k i j x y z u) (xelimm k i j a b c d) (xelimr k i j a r b s c t d e) := by
  unfold qm_eliminate xelimm xelimr
  --> ⊢ En (if i = k then (if j = k then 1 else -z) / u else if j = k then y / u else x - y * z / u) (if i = k then if j = k then d else xsubm (xnat 0) c else if j = k then xmulm b d else xsubm a (xmulm b c)) (if i = k then if j = k then e else xsubr (xnat 0) 0 c t else if j = k then xmulr b s d e else xsubr a r (xmulm b c) (xmulr b s c t))
  split_ifs
  --> h✝¹ : i = k;  h✝ : j = k  ⊢ En (1 / u) d e
  · exact h3
  --> h✝¹ : i = k;  h✝ : ¬j = k  ⊢ En (-z / u) (xsubm (xnat 0) c) (xsubr (xnat 0) 0 c t)
  · exact ((En.nat 0).sub h2).of_eq (by push_cast; /-> ⊢ -z / u = 0 - z * (1 / u) -/ ring)
  --> h✝¹ : ¬i = k;  h✝ : j = k  ⊢ En (y / u) (xmulm b d) (xmulr b s d e)
  · exact (h1.mul h3).of_eq (by ring)
  --> h✝¹ : ¬i = k;  h✝ : ¬j = k
  --> ⊢ En (x - y * z / u) (xsubm a (xmulm b c)) (xsubr a r (xmulm b c) (xmulr b s c t))
  · exact (h0.sub (h1.mul h2)).of_eq (by ring)
theorem fy4 (f : ℕ → ℝ) : ∑ i ∈ range 4, f i = f 0 + f 1 + f 2 + f 3 := by simp [sum_range_succ]
theorem fy3 (f : ℕ → ℝ) : ∑ i ∈ range 3, f i = f 0 + f 1 + f 2 := by simp [sum_range_succ]
theorem fy_q (s t d : ℕ → ℕ → ℝ) (h : ∀ i, d i 2 = 0) : Real.exp (∑ i ∈ range 4, ∑ k ∈ range 3, (s i k - t i k) * d i k) =
    Real.exp (-(∑ i ∈ range 4, (t i 0 - s i 0) * d i 0 + ∑ i ∈ range 4, (t i 1 - s i 1) * d i 1)) :=
  congrArg _ (by simp only [fy4, fy3, h]; ring)
theorem fy_k (t : ℕ → ℝ) (d : ℕ → ℕ → ℝ) (h : ∀ i, d i 2 = 0) : ∑ i ∈ range 4, (3 * t i - 2 * ∑ k ∈ range 3, d i k ^ 2) =
    (3 : ℕ) * (t 0 + t 1 + (t 2 + t 3)) - ((∑ i ∈ range 4, d i 0 * d i 0 + ∑ i ∈ range 4, d i 1 * d i 1) + (∑ i ∈ range 4, d i 0 * d i 0 + ∑ i ∈ range 4, d i 1 * d i 1)) := by
  simp only [fy4, fy3, h]; push_cast; ring
theorem fy_n (s t : ℕ → ℝ) (h : s 2 = 0) (k : t 2 = 0) : ∑ k ∈ range 3, (s k - t k) ^ 2 = (s 0 - t 0) ^ 2 + (s 1 - t 1) ^ 2 := by
  simp only [fy3, h, k]; /-> ⊢ (s 0 - t 0) ^ 2 + (s 1 - t 1) ^ 2 + (0 - 0) ^ 2 = (s 0 - t 0) ^ 2 + (s 1 - t 1) ^ 2 -/ ring
theorem fy_z (f : ℕ → ℝ) : ∑ n ∈ range 3, nZ n * f n = (4 : ℕ) * f 0 + f 1 + f 2 := by simp [fy3, nZ]
theorem fy_p (f : ℕ → ℕ → ℝ) (g : ℕ → ℝ) : ∑ i ∈ range 4, (∑ j ∈ range i, f i j - g i) =
    f 1 0 + f 2 0 + f 2 1 + f 3 0 + f 3 1 + f 3 2 - (g 0 + g 1 + (g 2 + g 3)) := by
  simp only [sum_range_succ, sum_range_zero]; /-> ⊢ 0 + (0 - g 0) + (0 + f 1 0 - g 1) + (0 + f 2 0 + f 2 1 - g 2) + (0 + f 3 0 + f 3 1 + f 3 2 - g 3) = … -/ ring
theorem fy_f (a b : ℕ) (s e H d0 d1 d2 d3 : ℝ) : uC a * uC b * (s * (e * √(π ^ 4 / (d0 * d1 * d2 * d3)) ^ 3 * H)) / π ^ 6 =
    (uC0 a * uC0 b * √(1 / d0 / d1 / d2 / d3)) * (uC0 a * uC0 b * √(1 / d0 / d1 / d2 / d3)) * (uC0 a * uC0 b * √(1 / d0 / d1 / d2 / d3)) * e * s * H := by
  rw [show π ^ 4 / (d0 * d1 * d2 * d3) = (π ^ 2) ^ 2 * (1 / d0 / d1 / d2 / d3) by ring, Real.sqrt_mul (by positivity), Real.sqrt_sq (by positivity),
    div_eq_iff (by positivity)]
  --> ⊢ uC a * uC b * (s * (e * (π ^ 2 * √(1 / d0 / d1 / d2 / d3)) ^ 3 * H)) = … * π ^ 6
  generalize √(1 / d0 / d1 / d2 / d3) = z
  --> z : ℝ
  --> ⊢ uC a * uC b * (s * (e * (π ^ 2 * z) ^ 3 * H)) = uC0 a * uC0 b * z * (uC0 a * uC0 b * z) * (uC0 a * uC0 b * z) * e * s * H * π ^ 6
  unfold uC; /-> ⊢ uC0 a ^ 3 * uC0 b ^ 3 * (s * (e * (π ^ 2 * z) ^ 3 * H)) = … -/ ring
theorem fy_end {x : ℝ} {a r o : ℕ} (h : En x a r) : (if o = 1 ∧ r < 9223372036854775808 then a + r else 0) ≠ 0 →
    x * 17592186044416 ≤ ((if o = 1 ∧ r < 9223372036854775808 then a + r else 0 : ℕ) : ℝ) - 4611686018427387904 := by
  split_ifs with k
  --> k : o = 1 ∧ r < 9223372036854775808
  --> ⊢ a + r ≠ 0 → x * 17592186044416 ≤ ↑(a + r) - 4611686018427387904
  · intro _; have := (_root_.abs_le.1 (h k.2)).2; push_cast; /-> a✝ : a + r ≠ 0;  this : x * 17592186044416 - (↑a - 4611686018427387904) ≤ ↑r  ⊢ x * 17592186044416 ≤ ↑a + ↑r - 4611686018427387904 -/ linarith
  --> k : ¬(o = 1 ∧ r < 9223372036854775808)  ⊢ 0 ≠ 0 → x * 17592186044416 ≤ ↑0 - 4611686018427387904
  · simp
def FyUb (s x : ℝ) (a b n : ℕ) : Prop := n ≠ 0 → uC a * uC b * (s * x) / π ^ 6 * 17592186044416 ≤ (n : ℝ) - 4611686018427387904
attribute [local irreducible] En xnat xaddm xaddr xsubm xsubr xmulm xmulr xdotm xdotr xnrmm xnrmr xinvm xinvr xdsqm xdsqr xexpm xexpr xcoum xcour xelimm xelimr xab in
set_option maxRecDepth 10000 in
theorem fy_term_le (F : Fx.Facts) (G : Fy.Facts) {a b p : ℕ} (ha : a < uN 0) (hb : b < uN 0) (hp : p < 24) (na : ¬ a < uN 1) (nb : ¬ b < uN 1) :
    FyUb (qm_perm_sign 4 4 p) (u_term a b p) a b (fy_term a b p) := by
  obtain ⟨g1, g2, g3, g4, g5, g6, g7, g8, g9, -⟩ := G
  --> g1 : ∀ n < uN 0, ∀ i < 4, ∀ j < 4, n < uN 1 ∨ xerr (uA n i j) (fyA n i j) ≤ 1
  --> g2 : ∀ n < uN 0, ∀ i < 4, ∀ k < 2, xerr (uS n i k) (fyS n i k) ≤ 1
  --> g3 : ∀ n < uN 0, ∀ j < 4, ∀ k < 2, n < uN 1 ∨ xerr (∑ l ∈ range 4, uA n j l * uS n l k) (fyV n j k) ≤ 1
  --> g4 : ∀ n < uN 0, ∀ p < 24, ∀ j < 4, ∀ k < 2, n < uN 1 ∨ xerr (∑ l ∈ range 4, uA n (uP p j) (uP p l) * uS n (uP p l) k) (fyV n (uP p j) k) ≤ 1
  --> g5 : ∀ n < uN 0, xerr (uC0 n) (fyG n) ≤ 1;  g6 : ∀ n < 3, ∀ k < 2, xerr (uX n k) (fyX n k) ≤ 1
  --> g7 : ∀ p < 24, xerr (qm_perm_sign 4 4 p) (fyP p) ≤ 1;  g8 : xerr (uE 0) (fyE 0) ≤ 1
  --> g9 : ∀ p < 24, ∀ i < 4, uP p i < 4
  have s2 : ∀ a i, uS a i 2 = 0 := fun _ _ => by norm_num [uS]
  have x2 : ∀ n, uX n 2 = 0 := fun _ => by simp [uX, nX]
  have i1 : En (√1) (xnat 1) 0 := (En.nat 1).of_eq (by simp)
  unfold u_term
  extract_lets -merge C C1 C2 C3 K v m d ov kin pot
  --> C C1 C2 C3 K v m d : ℕ → ℕ → ℝ;  ov kin pot : ℝ
  --> ⊢ FyUb (qm_perm_sign 4 4 p) (ov * (kin + pot - uE 0)) a b (fy_term a b p)
  have v2 : ∀ i, v i 2 = 0 := fun i => sum_eq_zero fun l _ => by rw [s2, s2]; /-> i l : ℕ;  x✝ : l ∈ range 4  ⊢ uA a i l * 0 + uA b (uP p i) (uP p l) * 0 = 0 -/ ring
  have m2 : ∀ i, m i 2 = 0 := fun i => sum_eq_zero fun l _ => by rw [v2, mul_zero]
  have d2 : ∀ i, d i 2 = 0 := fun i => sum_eq_zero fun l _ => by rw [m2, s2]; /-> i l : ℕ;  x✝ : l ∈ range 4  ⊢ uA a i l * (0 - 0) = 0 -/ ring
  unfold fy_term
  extract_lets -merge B_m C_m C_r z0_m z0_r I0_m I0_r R0_m R0_r C1_m C1_r z1_m z1_r I1_m I1_r R1_m R1_r C2_m C2_r z2_m z2_r I2_m I2_r R2_m R2_r C3_m C3_r z3_m z3_r I3_m I3_r R3_m R3_r K_m K_r v_m v_r m_m m_r y_m y_r d_m d_r f_m f_r q0_m q0_r q_m q_r ok_ D_m D_r Q_m Q_r x_m x_r T_m T_r t_m t_r dd_m dd_r ts_m ts_r ds_m ds_r kin_m kin_r w_m w_r c_m c_r pn_m pn_r u10_m u10_r w10_m w10_r c10_m c10_r u20_m u20_r w20_m w20_r c20_m c20_r s20_m s20_r u21_m u21_r w21_m w21_r c21_m c21_r s21_m s21_r u30_m u30_r w30_m w30_r c30_m c30_r s30_m s30_r u31_m u31_r w31_m w31_r c31_m c31_r s31_m s31_r u32_m u32_r w32_m w32_r c32_m c32_r s32_m s32_r ps_m ps_r pot_m pot_r H_m H_r gg_m gg_r zz_m zz_r zzz_m zzz_r zc_m zc_r o_m o_r os_m os_r all_m all_r
  --> B_m C_m C_r : ℕ → ℕ → ℕ;  z0_m z0_r I0_m I0_r : ℕ;  R0_m R0_r : ℕ → ℕ;  C1_m C1_r : ℕ → ℕ → ℕ
  --> z1_m z1_r I1_m I1_r : ℕ;  R1_m R1_r : ℕ → ℕ;  C2_m C2_r : ℕ → ℕ → ℕ;  z2_m z2_r I2_m I2_r : ℕ
  --> R2_m R2_r : ℕ → ℕ;  C3_m C3_r : ℕ → ℕ → ℕ;  z3_m z3_r I3_m I3_r : ℕ;  R3_m R3_r : ℕ → ℕ
  --> K_m K_r v_m v_r m_m m_r y_m y_r d_m d_r f_m f_r : ℕ → ℕ → ℕ;  q0_m q0_r : ℕ → ℕ;  q_m q_r ok_ : ℕ
  --> D_m D_r : ℕ → ℕ → ℕ;  Q_m Q_r x_m x_r : ℕ;  T_m T_r : ℕ → ℕ → ℕ;  t_m t_r dd_m dd_r : ℕ → ℕ
  --> ts_m ts_r ds_m ds_r kin_m kin_r : ℕ;  w_m w_r c_m c_r : ℕ → ℕ → ℕ;  pn_m pn_r : ℕ → ℕ
  --> u10_m u10_r w10_m w10_r c10_m c10_r u20_m u20_r w20_m w20_r c20_m c20_r s20_m s20_r u21_m u21_r w21_m w21_r c21_m c21_r s21_m s21_r u30_m u30_r w30_m w30_r c30_m c30_r s30_m s30_r u31_m u31_r w31_m w31_r c31_m c31_r s31_m s31_r u32_m u32_r w32_m w32_r c32_m c32_r s32_m s32_r ps_m ps_r pot_m pot_r H_m H_r gg_m gg_r zz_m zz_r zzz_m zzz_r zc_m zc_r o_m o_r os_m os_r all_m all_r : ℕ
  --> ⊢ FyUb (qm_perm_sign 4 4 p) (ov * (kin + pot - uE 0)) a b (if ok_ = 1 ∧ all_r < 9223372036854775808 then all_m + all_r else 0)
  have iA (i : ℕ) (hi : i < 4) (j : ℕ) (hj : j < 4) := En.err ((g1 a ha i hi j hj).resolve_left na)
  --> iA : ∀ i < 4, ∀ j < 4, En (uA a i j) (fyA a i j) 1
  have iB (i : ℕ) (hi : i < 4) (j : ℕ) (hj : j < 4) : En (uA b (uP p i) (uP p j)) (B_m i j) 1 := En.err ((g1 b hb _ (g9 p hp i hi) _ (g9 p hp j hj)).resolve_left nb)
  have iS (i : ℕ) (hi : i < 4) (k : ℕ) (hk : k < 2) := En.err (g2 a ha i hi k hk)
  --> iS : ∀ i < 4, ∀ k < 2, En (uS a i k) (fyS a i k) 1
  have l02 : 0 < 2 := by decide
  have l12 : 1 < 2 := by decide
  have l03 : 0 < 3 := by decide
  have l13 : 1 < 3 := by decide
  have l23 : 2 < 3 := by decide
  have l04 : 0 < 4 := by decide
  have l14 : 1 < 4 := by decide
  have l24 : 2 < 4 := by decide
  have l34 : 3 < 4 := by decide
  have eC (i : ℕ) (hi : i < 4) (j : ℕ) (hj : j < 4) : En (C i j) (C_m i j) (C_r i j) := (En.add (iA i hi j hj) (iB i hi j hj))
  have ez0 : En (_) (z0_m) (z0_r) := (En.dsq i1 (eC 0 l04 0 l04))
  --> ez0 : En (√(1 / C 0 0)) z0_m z0_r
  have eI0 : En (_) (I0_m) (I0_r) := (En.inv (eC 0 l04 0 l04))
  --> eI0 : En (1 / C 0 0) I0_m I0_r
  have eR0 (j : ℕ) (hj : j < 4) : En (C 0 j * (1 / C 0 0)) (R0_m j) (R0_r j) := (En.mul (eC 0 l04 j hj) eI0)
  have eC1 (i : ℕ) (hi : i < 4) (j : ℕ) (hj : j < 4) : En (C1 i j) (C1_m i j) (C1_r i j) := (En.elim 0 i j (eC i hi j hj) (eC i hi 0 l04) (eR0 j hj) eI0)
  have ez1 : En (_) (z1_m) (z1_r) := (En.dsq ez0 (eC1 1 l14 1 l14))
  --> ez1 : En (√(1 / C 0 0 / C1 1 1)) z1_m z1_r
  have eI1 : En (_) (I1_m) (I1_r) := (En.inv (eC1 1 l14 1 l14))
  --> eI1 : En (1 / C1 1 1) I1_m I1_r
  have eR1 (j : ℕ) (hj : j < 4) : En (C1 1 j * (1 / C1 1 1)) (R1_m j) (R1_r j) := (En.mul (eC1 1 l14 j hj) eI1)
  have eC2 (i : ℕ) (hi : i < 4) (j : ℕ) (hj : j < 4) : En (C2 i j) (C2_m i j) (C2_r i j) := (En.elim 1 i j (eC1 i hi j hj) (eC1 i hi 1 l14) (eR1 j hj) eI1)
  have ez2 : En (_) (z2_m) (z2_r) := (En.dsq ez1 (eC2 2 l24 2 l24))
  --> ez2 : En (√(1 / C 0 0 / C1 1 1 / C2 2 2)) z2_m z2_r
  have eI2 : En (_) (I2_m) (I2_r) := (En.inv (eC2 2 l24 2 l24))
  --> eI2 : En (1 / C2 2 2) I2_m I2_r
  have eR2 (j : ℕ) (hj : j < 4) : En (C2 2 j * (1 / C2 2 2)) (R2_m j) (R2_r j) := (En.mul (eC2 2 l24 j hj) eI2)
  have eC3 (i : ℕ) (hi : i < 4) (j : ℕ) (hj : j < 4) : En (C3 i j) (C3_m i j) (C3_r i j) := (En.elim 2 i j (eC2 i hi j hj) (eC2 i hi 2 l24) (eR2 j hj) eI2)
  have ez3 : En (_) (z3_m) (z3_r) := (En.dsq ez2 (eC3 3 l34 3 l34))
  --> ez3 : En (√(1 / C 0 0 / C1 1 1 / C2 2 2 / C3 3 3)) z3_m z3_r
  have eI3 : En (_) (I3_m) (I3_r) := (En.inv (eC3 3 l34 3 l34))
  --> eI3 : En (1 / C3 3 3) I3_m I3_r
  have eR3 (j : ℕ) (hj : j < 4) : En (C3 3 j * (1 / C3 3 3)) (R3_m j) (R3_r j) := (En.mul (eC3 3 l34 j hj) eI3)
  have eK (i : ℕ) (hi : i < 4) (j : ℕ) (hj : j < 4) : En (K i j) (K_m i j) (K_r i j) := (En.elim 3 i j (eC3 i hi j hj) (eC3 i hi 3 l34) (eR3 j hj) eI3)
  have ev (j : ℕ) (hj : j < 4) (k : ℕ) (hk : k < 2) : En (v j k) (v_m j k) (v_r j k) := by refine En.of_eq (En.add (En.err ((g3 a ha j hj k hk).resolve_left na)) (En.err ((g4 b hb p hp j hj k hk).resolve_left nb))) ?_; /-> ⊢ v j k = ∑ l ∈ range 4, uA a j l * uS a l k + ∑ l ∈ range 4, uA b (uP p j) (uP p l) * uS b (uP p l) k -/ exact sum_add_distrib
  have em (i : ℕ) (hi : i < 4) (k : ℕ) (hk : k < 2) : En (m i k) (m_m i k) (m_r i k) := by refine En.of_eq (En.dot (eK i hi 0 l04) (ev 0 l04 k hk) (eK i hi 1 l14) (ev 1 l14 k hk) (eK i hi 2 l24) (ev 2 l24 k hk) (eK i hi 3 l34) (ev 3 l34 k hk)) ?_; /-> ⊢ m i k = K i 0 * v 0 k + K i 1 * v 1 k + K i 2 * v 2 k + K i 3 * v 3 k -/ exact fy4 _
  have ey (j : ℕ) (hj : j < 4) (k : ℕ) (hk : k < 2) : En (m j k - uS a j k) (y_m j k) (y_r j k) := (En.sub (em j hj k hk) (iS j hj k hk))
  have ed (i : ℕ) (hi : i < 4) (k : ℕ) (hk : k < 2) : En (d i k) (d_m i k) (d_r i k) := by refine En.of_eq (En.dot (iA i hi 0 l04) (ey 0 l04 k hk) (iA i hi 1 l14) (ey 1 l14 k hk) (iA i hi 2 l24) (ey 2 l24 k hk) (iA i hi 3 l34) (ey 3 l34 k hk)) ?_; /-> ⊢ d i k = uA a i 0 * (m 0 k - uS a 0 k) + uA a i 1 * (m 1 k - uS a 1 k) + uA a i 2 * (m 2 k - uS a 2 k) + uA a i 3 * (m 3 k - uS a 3 k) -/ exact fy4 _
  have ef (i : ℕ) (hi : i < 4) (k : ℕ) (hk : k < 2) : En (uS b (uP p i) k - uS a i k) (f_m i k) (f_r i k) := (En.sub (En.err (g2 b hb _ (g9 p hp i hi) k hk)) (iS i hi k hk))
  have eq0 (k : ℕ) (hk : k < 2) : En (∑ i ∈ range 4, (uS b (uP p i) k - uS a i k) * d i k) (q0_m k) (q0_r k) := by refine En.of_eq (En.dot (ef 0 l04 k hk) (ed 0 l04 k hk) (ef 1 l14 k hk) (ed 1 l14 k hk) (ef 2 l24 k hk) (ed 2 l24 k hk) (ef 3 l34 k hk) (ed 3 l34 k hk)) ?_; /-> ⊢ ∑ i ∈ range 4, … = (uS b (uP p 0) k - uS a 0 k) * d 0 k + (uS b (uP p 1) k - uS a 1 k) * d 1 k + (uS b (uP p 2) k - uS a 2 k) * d 2 k + (uS b (uP p 3) k - uS a 3 k) * d 3 k -/ exact fy4 _
  have eq : En (_) (q_m) (q_r) := (En.add (eq0 0 l02) (eq0 1 l12))
  --> eq : En (∑ i ∈ range 4, (uS b (uP p i) 0 - uS a i 0) * d i 0 + ∑ i ∈ range 4, (uS b (uP p i) 1 - uS a i 1) * d i 1) q_m q_r
  by_cases ok : ok_ = 1
  swap
  --> ok : ¬ok_ = 1
  · exact fun h => absurd (if_neg fun h => ok h.1) h
  --> ok : ok_ = 1
  have eD (i : ℕ) (hi : i < 4) (k : ℕ) (hk : k < 2) : En (d i k) (D_m i k) (D_r i k) := (ed i hi k hk).cg (if_pos ok) rfl
  have eQ : En (_) (Q_m) (Q_r) := eq.cg rfl (if_pos ok)
  --> eQ : En (∑ i ∈ range 4, (uS b (uP p i) 0 - uS a i 0) * d i 0 + ∑ i ∈ range 4, (uS b (uP p i) 1 - uS a i 1) * d i 1) Q_m Q_r
  have ex : En (Real.exp (∑ i ∈ range 4, ∑ k ∈ range 3, (uS a i k - uS b (uP p i) k) * d i k)) (x_m) (x_r) := by refine En.of_eq (En.exp F eQ) ?_; /-> ⊢ rexp … = rexp (-(∑ i ∈ range 4, (uS b (uP p i) 0 - uS a i 0) * d i 0 + ∑ i ∈ range 4, (uS b (uP p i) 1 - uS a i 1) * d i 1)) -/ exact fy_q _ _ _ d2
  have eT (i : ℕ) (hi : i < 4) (j : ℕ) (hj : j < 4) : En (∑ l ∈ range 4, K j l * uA b (uP p i) (uP p l)) (T_m i j) (T_r i j) := by refine En.of_eq (En.dot (eK j hj 0 l04) (iB i hi 0 l04) (eK j hj 1 l14) (iB i hi 1 l14) (eK j hj 2 l24) (iB i hi 2 l24) (eK j hj 3 l34) (iB i hi 3 l34)) ?_; /-> ⊢ ∑ l ∈ range 4, K j l * uA b (uP p i) (uP p l) = K j 0 * uA b (uP p i) (uP p 0) + K j 1 * uA b (uP p i) (uP p 1) + K j 2 * uA b (uP p i) (uP p 2) + K j 3 * uA b (uP p i) (uP p 3) -/ exact fy4 _
  have et (i : ℕ) (hi : i < 4) : En (∑ j ∈ range 4, uA a i j * ∑ l ∈ range 4, K j l * uA b (uP p i) (uP p l)) (t_m i) (t_r i) := by refine En.of_eq (En.dot (iA i hi 0 l04) (eT i hi 0 l04) (iA i hi 1 l14) (eT i hi 1 l14) (iA i hi 2 l24) (eT i hi 2 l24) (iA i hi 3 l34) (eT i hi 3 l34)) ?_; /-> ⊢ ∑ j ∈ range 4, … = uA a i 0 * ∑ l ∈ range 4, K 0 l * uA b (uP p i) (uP p l) + uA a i 1 * ∑ l ∈ range 4, K 1 l * uA b (uP p i) (uP p l) + uA a i 2 * ∑ l ∈ range 4, K 2 l * uA b (uP p i) (uP p l) + uA a i 3 * ∑ l ∈ range 4, K 3 l * uA b (uP p i) (uP p l) -/ exact fy4 _
  have edd (k : ℕ) (hk : k < 2) : En (∑ i ∈ range 4, d i k * d i k) (dd_m k) (dd_r k) := by refine En.of_eq (En.dot (eD 0 l04 k hk) (eD 0 l04 k hk) (eD 1 l14 k hk) (eD 1 l14 k hk) (eD 2 l24 k hk) (eD 2 l24 k hk) (eD 3 l34 k hk) (eD 3 l34 k hk)) ?_; /-> ⊢ ∑ i ∈ range 4, d i k * d i k = d 0 k * d 0 k + d 1 k * d 1 k + d 2 k * d 2 k + d 3 k * d 3 k -/ exact fy4 _
  have ets : En (_) (ts_m) (ts_r) := (En.add (En.add (et 0 l04) (et 1 l14)) (En.add (et 2 l24) (et 3 l34)))
  --> ets : En (∑ j ∈ range 4, uA a 0 j * ∑ l ∈ range 4, K j l * uA b (uP p 0) (uP p l) + ∑ j ∈ range 4, uA a 1 j * ∑ l ∈ range 4, K j l * uA b (uP p 1) (uP p l) + (∑ j ∈ range 4, uA a 2 j * ∑ l ∈ range 4, K j l * uA b (uP p 2) (uP p l) + ∑ j ∈ range 4, uA a 3 j * ∑ l ∈ range 4, K j l * uA b (uP p 3) (uP p l))) ts_m ts_r
  have eds : En (_) (ds_m) (ds_r) := (En.add (edd 0 l02) (edd 1 l12))
  --> eds : En (∑ i ∈ range 4, d i 0 * d i 0 + ∑ i ∈ range 4, d i 1 * d i 1) ds_m ds_r
  have ekin : En (kin) (kin_m) (kin_r) := by refine En.of_eq (En.sub (En.mul (En.nat 3) ets) (En.add eds eds)) ?_; exact fy_k _ _ d2
  have ew (i : ℕ) (hi : i < 4) (n : ℕ) (hn : n < 3) : En (∑ k ∈ range 3, (m i k - uX n k) ^ 2) (w_m i n) (w_r i n) := by refine En.of_eq (En.nrm (em i hi 0 l02) (En.err (g6 n hn 0 l02)) (em i hi 1 l12) (En.err (g6 n hn 1 l12))) ?_; /-> ⊢ ∑ k ∈ range 3, (m i k - uX n k) ^ 2 = (m i 0 - uX n 0) ^ 2 + (m i 1 - uX n 1) ^ 2 -/ exact fy_n _ _ (m2 i) (x2 n)
  have ec (i : ℕ) (hi : i < 4) (n : ℕ) (hn : n < 3) : En (cou (K i i) (∑ k ∈ range 3, (m i k - uX n k) ^ 2)) (c_m i n) (c_r i n) := (En.cou F (eK i hi i hi) (ew i hi n hn))
  have epn (i : ℕ) (hi : i < 4) : En (∑ n ∈ range 3, nZ n * cou (K i i) (∑ k ∈ range 3, (m i k - uX n k) ^ 2)) (pn_m i) (pn_r i) := by refine En.of_eq (En.add (En.add (En.mul (En.nat 4) (ec i hi 0 l03)) (ec i hi 1 l13)) (ec i hi 2 l23)) ?_; /-> ⊢ ∑ n ∈ range 3, … = ↑4 * cou (K i i) (∑ k ∈ range 3, (m i k - uX 0 k) ^ 2) + cou (K i i) (∑ k ∈ range 3, (m i k - uX 1 k) ^ 2) + cou (K i i) (∑ k ∈ range 3, (m i k - uX 2 k) ^ 2) -/ exact fy_z _
  have eu10 : En (_) (u10_m) (u10_r) := (En.add (En.sub (En.sub (eK 1 l14 1 l14) (eK 1 l14 0 l04)) (eK 0 l04 1 l14)) (eK 0 l04 0 l04))
  --> eu10 : En (K 1 1 - K 1 0 - K 0 1 + K 0 0) u10_m u10_r
  have ew10 : En (∑ k ∈ range 3, (m 1 k - m 0 k) ^ 2) (w10_m) (w10_r) := by refine En.of_eq (En.nrm (em 1 l14 0 l02) (em 0 l04 0 l02) (em 1 l14 1 l12) (em 0 l04 1 l12)) ?_; /-> ⊢ ∑ k ∈ range 3, (m 1 k - m 0 k) ^ 2 = (m 1 0 - m 0 0) ^ 2 + (m 1 1 - m 0 1) ^ 2 -/ exact fy_n _ _ (m2 1) (m2 0)
  have ec10 : En (_) (c10_m) (c10_r) := (En.cou F eu10 ew10)
  --> ec10 : En (cou (K 1 1 - K 1 0 - K 0 1 + K 0 0) (∑ k ∈ range 3, (m 1 k - m 0 k) ^ 2)) c10_m c10_r
  have eu20 : En (_) (u20_m) (u20_r) := (En.add (En.sub (En.sub (eK 2 l24 2 l24) (eK 2 l24 0 l04)) (eK 0 l04 2 l24)) (eK 0 l04 0 l04))
  --> eu20 : En (K 2 2 - K 2 0 - K 0 2 + K 0 0) u20_m u20_r
  have ew20 : En (∑ k ∈ range 3, (m 2 k - m 0 k) ^ 2) (w20_m) (w20_r) := by refine En.of_eq (En.nrm (em 2 l24 0 l02) (em 0 l04 0 l02) (em 2 l24 1 l12) (em 0 l04 1 l12)) ?_; /-> ⊢ ∑ k ∈ range 3, (m 2 k - m 0 k) ^ 2 = (m 2 0 - m 0 0) ^ 2 + (m 2 1 - m 0 1) ^ 2 -/ exact fy_n _ _ (m2 2) (m2 0)
  have ec20 : En (_) (c20_m) (c20_r) := (En.cou F eu20 ew20)
  --> ec20 : En (cou (K 2 2 - K 2 0 - K 0 2 + K 0 0) (∑ k ∈ range 3, (m 2 k - m 0 k) ^ 2)) c20_m c20_r
  have es20 : En (_) (s20_m) (s20_r) := (En.add ec10 ec20)
  --> es20 : En (cou (K 1 1 - K 1 0 - K 0 1 + K 0 0) (∑ k ∈ range 3, (m 1 k - m 0 k) ^ 2) + cou (K 2 2 - K 2 0 - K 0 2 + K 0 0) (∑ k ∈ range 3, (m 2 k - m 0 k) ^ 2)) s20_m s20_r
  have eu21 : En (_) (u21_m) (u21_r) := (En.add (En.sub (En.sub (eK 2 l24 2 l24) (eK 2 l24 1 l14)) (eK 1 l14 2 l24)) (eK 1 l14 1 l14))
  --> eu21 : En (K 2 2 - K 2 1 - K 1 2 + K 1 1) u21_m u21_r
  have ew21 : En (∑ k ∈ range 3, (m 2 k - m 1 k) ^ 2) (w21_m) (w21_r) := by refine En.of_eq (En.nrm (em 2 l24 0 l02) (em 1 l14 0 l02) (em 2 l24 1 l12) (em 1 l14 1 l12)) ?_; /-> ⊢ ∑ k ∈ range 3, (m 2 k - m 1 k) ^ 2 = (m 2 0 - m 1 0) ^ 2 + (m 2 1 - m 1 1) ^ 2 -/ exact fy_n _ _ (m2 2) (m2 1)
  have ec21 : En (_) (c21_m) (c21_r) := (En.cou F eu21 ew21)
  --> ec21 : En (cou (K 2 2 - K 2 1 - K 1 2 + K 1 1) (∑ k ∈ range 3, (m 2 k - m 1 k) ^ 2)) c21_m c21_r
  have es21 : En (_) (s21_m) (s21_r) := (En.add es20 ec21)
  --> es21 : En (cou (K 1 1 - K 1 0 - K 0 1 + K 0 0) (∑ k ∈ range 3, (m 1 k - m 0 k) ^ 2) + cou (K 2 2 - K 2 0 - K 0 2 + K 0 0) (∑ k ∈ range 3, (m 2 k - m 0 k) ^ 2) + cou (K 2 2 - K 2 1 - K 1 2 + K 1 1) (∑ k ∈ range 3, (m 2 k - m 1 k) ^ 2)) s21_m s21_r
  have eu30 : En (_) (u30_m) (u30_r) := (En.add (En.sub (En.sub (eK 3 l34 3 l34) (eK 3 l34 0 l04)) (eK 0 l04 3 l34)) (eK 0 l04 0 l04))
  --> eu30 : En (K 3 3 - K 3 0 - K 0 3 + K 0 0) u30_m u30_r
  have ew30 : En (∑ k ∈ range 3, (m 3 k - m 0 k) ^ 2) (w30_m) (w30_r) := by refine En.of_eq (En.nrm (em 3 l34 0 l02) (em 0 l04 0 l02) (em 3 l34 1 l12) (em 0 l04 1 l12)) ?_; /-> ⊢ ∑ k ∈ range 3, (m 3 k - m 0 k) ^ 2 = (m 3 0 - m 0 0) ^ 2 + (m 3 1 - m 0 1) ^ 2 -/ exact fy_n _ _ (m2 3) (m2 0)
  have ec30 : En (_) (c30_m) (c30_r) := (En.cou F eu30 ew30)
  --> ec30 : En (cou (K 3 3 - K 3 0 - K 0 3 + K 0 0) (∑ k ∈ range 3, (m 3 k - m 0 k) ^ 2)) c30_m c30_r
  have es30 : En (_) (s30_m) (s30_r) := (En.add es21 ec30)
  --> es30 : En (cou (K 1 1 - K 1 0 - K 0 1 + K 0 0) (∑ k ∈ range 3, (m 1 k - m 0 k) ^ 2) + cou (K 2 2 - K 2 0 - K 0 2 + K 0 0) (∑ k ∈ range 3, (m 2 k - m 0 k) ^ 2) + cou (K 2 2 - K 2 1 - K 1 2 + K 1 1) (∑ k ∈ range 3, (m 2 k - m 1 k) ^ 2) + cou (K 3 3 - K 3 0 - K 0 3 + K 0 0) (∑ k ∈ range 3, (m 3 k - m 0 k) ^ 2)) s30_m s30_r
  have eu31 : En (_) (u31_m) (u31_r) := (En.add (En.sub (En.sub (eK 3 l34 3 l34) (eK 3 l34 1 l14)) (eK 1 l14 3 l34)) (eK 1 l14 1 l14))
  --> eu31 : En (K 3 3 - K 3 1 - K 1 3 + K 1 1) u31_m u31_r
  have ew31 : En (∑ k ∈ range 3, (m 3 k - m 1 k) ^ 2) (w31_m) (w31_r) := by refine En.of_eq (En.nrm (em 3 l34 0 l02) (em 1 l14 0 l02) (em 3 l34 1 l12) (em 1 l14 1 l12)) ?_; /-> ⊢ ∑ k ∈ range 3, (m 3 k - m 1 k) ^ 2 = (m 3 0 - m 1 0) ^ 2 + (m 3 1 - m 1 1) ^ 2 -/ exact fy_n _ _ (m2 3) (m2 1)
  have ec31 : En (_) (c31_m) (c31_r) := (En.cou F eu31 ew31)
  --> ec31 : En (cou (K 3 3 - K 3 1 - K 1 3 + K 1 1) (∑ k ∈ range 3, (m 3 k - m 1 k) ^ 2)) c31_m c31_r
  have es31 : En (_) (s31_m) (s31_r) := (En.add es30 ec31)
  --> es31 : En (cou (K 1 1 - K 1 0 - K 0 1 + K 0 0) (∑ k ∈ range 3, (m 1 k - m 0 k) ^ 2) + cou (K 2 2 - K 2 0 - K 0 2 + K 0 0) (∑ k ∈ range 3, (m 2 k - m 0 k) ^ 2) + cou (K 2 2 - K 2 1 - K 1 2 + K 1 1) (∑ k ∈ range 3, (m 2 k - m 1 k) ^ 2) + cou (K 3 3 - K 3 0 - K 0 3 + K 0 0) (∑ k ∈ range 3, (m 3 k - m 0 k) ^ 2) + cou (K 3 3 - K 3 1 - K 1 3 + K 1 1) (∑ k ∈ range 3, (m 3 k - m 1 k) ^ 2)) s31_m s31_r
  have eu32 : En (_) (u32_m) (u32_r) := (En.add (En.sub (En.sub (eK 3 l34 3 l34) (eK 3 l34 2 l24)) (eK 2 l24 3 l34)) (eK 2 l24 2 l24))
  --> eu32 : En (K 3 3 - K 3 2 - K 2 3 + K 2 2) u32_m u32_r
  have ew32 : En (∑ k ∈ range 3, (m 3 k - m 2 k) ^ 2) (w32_m) (w32_r) := by refine En.of_eq (En.nrm (em 3 l34 0 l02) (em 2 l24 0 l02) (em 3 l34 1 l12) (em 2 l24 1 l12)) ?_; /-> ⊢ ∑ k ∈ range 3, (m 3 k - m 2 k) ^ 2 = (m 3 0 - m 2 0) ^ 2 + (m 3 1 - m 2 1) ^ 2 -/ exact fy_n _ _ (m2 3) (m2 2)
  have ec32 : En (_) (c32_m) (c32_r) := (En.cou F eu32 ew32)
  --> ec32 : En (cou (K 3 3 - K 3 2 - K 2 3 + K 2 2) (∑ k ∈ range 3, (m 3 k - m 2 k) ^ 2)) c32_m c32_r
  have es32 : En (_) (s32_m) (s32_r) := (En.add es31 ec32)
  have eps : En (_) (ps_m) (ps_r) := (En.add (En.add (epn 0 l04) (epn 1 l14)) (En.add (epn 2 l24) (epn 3 l34)))
  --> eps : En (∑ n ∈ range 3, nZ n * cou (K 0 0) (∑ k ∈ range 3, (m 0 k - uX n k) ^ 2) + ∑ n ∈ range 3, nZ n * cou (K 1 1) (∑ k ∈ range 3, (m 1 k - uX n k) ^ 2) + (∑ n ∈ range 3, nZ n * cou (K 2 2) (∑ k ∈ range 3, (m 2 k - uX n k) ^ 2) + ∑ n ∈ range 3, nZ n * cou (K 3 3) (∑ k ∈ range 3, (m 3 k - uX n k) ^ 2))) ps_m ps_r
  have epot : En (pot) (pot_m) (pot_r) := by refine En.of_eq (En.sub es32 eps) ?_; exact fy_p _ _
  have eH : En (_) (H_m) (H_r) := (En.sub (En.add ekin epot) (En.err g8))
  --> eH : En (kin + pot - uE 0) H_m H_r
  have egg : En (_) (gg_m) (gg_r) := (En.mul (En.err (g5 a ha)) (En.err (g5 b hb)))
  --> egg : En (uC0 a * uC0 b) gg_m gg_r
  have ezz : En (_) (zz_m) (zz_r) := (En.mul egg ez3)
  --> ezz : En (uC0 a * uC0 b * √(1 / C 0 0 / C1 1 1 / C2 2 2 / C3 3 3)) zz_m zz_r
  have ezzz : En (_) (zzz_m) (zzz_r) := (En.mul ezz ezz)
  --> ezzz : En (uC0 a * uC0 b * √(1 / C 0 0 / C1 1 1 / C2 2 2 / C3 3 3) * (uC0 a * uC0 b * √(1 / C 0 0 / C1 1 1 / C2 2 2 / C3 3 3))) zzz_m zzz_r
  have ezc : En (_) (zc_m) (zc_r) := (En.mul ezzz ezz)
  --> ezc : En (uC0 a * uC0 b * √(1 / C 0 0 / C1 1 1 / C2 2 2 / C3 3 3) * (uC0 a * uC0 b * √(1 / C 0 0 / C1 1 1 / C2 2 2 / C3 3 3)) * (uC0 a * uC0 b * √(1 / C 0 0 / C1 1 1 / C2 2 2 / C3 3 3))) zc_m zc_r
  have eo : En (_) (o_m) (o_r) := (En.mul ezc ex)
  --> eo : En (uC0 a * uC0 b * √(1 / C 0 0 / C1 1 1 / C2 2 2 / C3 3 3) * (uC0 a * uC0 b * √(1 / C 0 0 / C1 1 1 / C2 2 2 / C3 3 3)) * (uC0 a * uC0 b * √(1 / C 0 0 / C1 1 1 / C2 2 2 / C3 3 3)) * rexp (∑ i ∈ range 4, ∑ k ∈ range 3, (uS a i k - uS b (uP p i) k) * d i k)) o_m o_r
  have eos : En (_) (os_m) (os_r) := (En.mul eo (En.err (g7 p hp)))
  --> eos : En (uC0 a * uC0 b * √(1 / C 0 0 / C1 1 1 / C2 2 2 / C3 3 3) * (uC0 a * uC0 b * √(1 / C 0 0 / C1 1 1 / C2 2 2 / C3 3 3)) * (uC0 a * uC0 b * √(1 / C 0 0 / C1 1 1 / C2 2 2 / C3 3 3)) * rexp (∑ i ∈ range 4, ∑ k ∈ range 3, (uS a i k - uS b (uP p i) k) * d i k) * qm_perm_sign 4 4 p) os_m os_r
  have eall : En (uC a * uC b * (qm_perm_sign 4 4 p * (ov * (kin + pot - uE 0))) / π ^ 6) (all_m) (all_r) := by refine En.of_eq (En.mul eos eH) ?_; /-> ⊢ … / π ^ 6 = uC0 a * uC0 b * √(1 / C 0 0 / C1 1 1 / C2 2 2 / C3 3 3) * (uC0 a * uC0 b * √(1 / C 0 0 / C1 1 1 / C2 2 2 / C3 3 3)) * (uC0 a * uC0 b * √(1 / C 0 0 / C1 1 1 / C2 2 2 / C3 3 3)) * rexp (∑ i ∈ range 4, ∑ k ∈ range 3, (uS a i k - uS b (uP p i) k) * d i k) * qm_perm_sign 4 4 p * (kin + pot - uE 0) -/ exact fy_f _ _ _ _ _ _ _ _ _
  exact fy_end eall
theorem fy_pair_le (F : Fx.Facts) (G : Fy.Facts) {a b : ℕ} (ha : a < uN 0) (hb : b < uN 0) : u_pair a b * (17592186044416 / π ^ 6) ≤ fy_pair a b := by
  unfold u_pair fy_pair
  --> ⊢ (uC a * uC b * ∑ p ∈ range 24, qm_perm_sign 4 4 p * u_term a b p) * (17592186044416 / π ^ 6) ≤ ∑ p ∈ range 24, fy_val a b p
  rw [mul_sum, sum_mul]
  --> ⊢ ∑ i ∈ range 24, uC a * uC b * (qm_perm_sign 4 4 i * u_term a b i) * (17592186044416 / π ^ 6) ≤ ∑ p ∈ range 24, fy_val a b p
  refine sum_le_sum fun p hp => ?_
  --> p : ℕ;  hp : p ∈ range 24
  --> ⊢ uC a * uC b * (qm_perm_sign 4 4 p * u_term a b p) * (17592186044416 / π ^ 6) ≤ fy_val a b p
  rw [← mul_div_assoc, mul_div_right_comm]
  --> ⊢ uC a * uC b * (qm_perm_sign 4 4 p * u_term a b p) / π ^ 6 * 17592186044416 ≤ fy_val a b p
  unfold fy_val
  --> ⊢ … ≤ have n := if a < uN 1 ∨ b < uN 1 ∨ a < uN 2 then 0 else fy_term a b p; if n = 0 then uC a * uC b * (qm_perm_sign 4 4 p * u_term a b p) / π ^ 6 * 17592186044416 else ↑n - 4611686018427387904
  extract_lets n
  --> n : ℕ
  --> ⊢ uC a * uC b * (qm_perm_sign 4 4 p * u_term a b p) / π ^ 6 * 17592186044416 ≤ if n = 0 then uC a * uC b * (qm_perm_sign 4 4 p * u_term a b p) / π ^ 6 * 17592186044416 else ↑n - 4611686018427387904
  by_cases h : n = 0
  --> h : n = 0
  · rw [if_pos h]
  --> h : ¬n = 0
  rw [if_neg h]
  --> ⊢ uC a * uC b * (qm_perm_sign 4 4 p * u_term a b p) / π ^ 6 * 17592186044416 ≤ ↑n - 4611686018427387904
  have k : ¬ (a < uN 1 ∨ b < uN 1 ∨ a < uN 2) := fun k => h (if_pos (by omega))
  have e : n = fy_term a b p := if_neg (by omega)
  rw [e] at h ⊢
  --> h : ¬fy_term a b p = 0  ⊢ … ≤ ↑(fy_term a b p) - 4611686018427387904
  exact fy_term_le F G ha hb (mem_range.1 hp) (by omega) (by omega) h
theorem fy_upper (U : Upper.Facts) (F : Fx.Facts) (G : Fy.Facts) : ¬ Claim u_top := by
  refine my_upper U (neg_of_mul_neg_left (b := 17592186044416 / π ^ 6) (lt_of_le_of_lt ?_ G.2.2.2.2.2.2.2.2.2.1) (by positivity))
  --> ⊢ (∑ a ∈ range (uN 0), (2 * ∑ b ∈ range a, u_pair a b + u_pair a a)) * (17592186044416 / π ^ 6) ≤ ∑ a ∈ range (uN 0), (2 * ∑ b ∈ range a, fy_pair a b + fy_pair a a)
  rw [sum_mul]
  --> ⊢ ∑ i ∈ range (uN 0), (2 * ∑ b ∈ range i, u_pair i b + u_pair i i) * (17592186044416 / π ^ 6) ≤ …
  refine sum_le_sum fun a ha => ?_
  --> a : ℕ;  ha : a ∈ range (uN 0)
  --> ⊢ (2 * ∑ b ∈ range a, u_pair a b + u_pair a a) * (17592186044416 / π ^ 6) ≤ 2 * ∑ b ∈ range a, fy_pair a b + fy_pair a a
  have ha := mem_range.1 ha
  --> ha : a < uN 0
  rw [add_mul, mul_assoc, sum_mul]
  --> ⊢ 2 * ∑ i ∈ range a, u_pair a i * (17592186044416 / π ^ 6) + u_pair a a * (17592186044416 / π ^ 6) ≤ …
  exact add_le_add (mul_le_mul_of_nonneg_left (sum_le_sum fun b hb => fy_pair_le F G ha ((mem_range.1 hb).trans ha)) (by norm_num)) (fy_pair_le F G ha ha)
end
end

-- Module Util
section
section
open Numerics Finset
macro "⅀ " xs:ident+ " < " n:term:max ", " b:term:67 : term =>
  xs.foldrM (fun x b => `(∑ $x:ident ∈ Finset.range $n, $b)) b
section
variable {α β γ ε ζ η : Type*} {a : Finset α} {b : Finset β} {c : Finset γ} {d : Finset ε} {e : Finset ζ} {g : Finset η}
theorem sc3 {f : α → β → γ → ℝ} : ∑ i ∈ a, ∑ j ∈ b, ∑ k ∈ c, f i j k = ∑ k ∈ c, ∑ i ∈ a, ∑ j ∈ b, f i j k :=
  (sum_congr rfl fun _ _ => sum_comm).trans sum_comm
theorem sc4 {f : α → β → γ → ε → ℝ} : ∑ i ∈ a, ∑ j ∈ b, ∑ k ∈ c, ∑ l ∈ d, f i j k l = ∑ l ∈ d, ∑ i ∈ a, ∑ j ∈ b, ∑ k ∈ c, f i j k l :=
  (sum_congr rfl fun _ _ => sc3).trans sum_comm
theorem sc5 {f : α → β → γ → ε → ζ → ℝ} : ∑ i ∈ a, ∑ j ∈ b, ∑ k ∈ c, ∑ l ∈ d, ∑ m ∈ e, f i j k l m = ∑ m ∈ e, ∑ i ∈ a, ∑ j ∈ b, ∑ k ∈ c, ∑ l ∈ d, f i j k l m :=
  (sum_congr rfl fun _ _ => sc4).trans sum_comm
theorem sc6 {f : α → β → γ → ε → ζ → η → ℝ} : ∑ i ∈ a, ∑ j ∈ b, ∑ k ∈ c, ∑ l ∈ d, ∑ m ∈ e, ∑ n ∈ g, f i j k l m n = ∑ n ∈ g, ∑ i ∈ a, ∑ j ∈ b, ∑ k ∈ c, ∑ l ∈ d, ∑ m ∈ e, f i j k l m n :=
  (sum_congr rfl fun _ _ => sc5).trans sum_comm
end
syntax "sperm" : tactic
macro_rules | `(tactic| sperm) => `(tactic| first
  | ((with_reducible_and_instances refine Finset.sum_congr rfl fun _ _ => ?_); sperm)
  | ((with_reducible_and_instances refine Eq.trans Finset.sum_comm (Finset.sum_congr rfl fun _ _ => ?_)); sperm)
  | ((with_reducible_and_instances refine Eq.trans sc3 (Finset.sum_congr rfl fun _ _ => ?_)); sperm)
  | ((with_reducible_and_instances refine Eq.trans sc4 (Finset.sum_congr rfl fun _ _ => ?_)); sperm)
  | ((with_reducible_and_instances refine Eq.trans sc5 (Finset.sum_congr rfl fun _ _ => ?_)); sperm)
  | ((with_reducible_and_instances refine Eq.trans sc6 (Finset.sum_congr rfl fun _ _ => ?_)); sperm)
  | ring1)
macro "sring" : tactic => `(tactic| ((try simp only [Finset.mul_sum, Finset.sum_mul, Finset.sum_div, ← Finset.sum_neg_distrib]) <;> sperm))
macro "smerge" : tactic => `(tactic| ((try simp only [Finset.mul_sum, Finset.sum_mul, Finset.sum_div, ← Finset.sum_neg_distrib, ← Finset.sum_add_distrib, ← Finset.sum_sub_distrib]) <;> sperm))
theorem rcongr {M : Type*} [AddCommMonoid M] {n : ℕ} {f g : ℕ → M} (h : ∀ i < n, f i = g i) : ⅀ i < n, f i = ⅀ i < n, g i :=
  sum_congr rfl fun i hi => h i (mem_range.1 hi)
theorem rle {n : ℕ} {f g : ℕ → ℝ} (h : ∀ i < n, f i ≤ g i) : ⅀ i < n, f i ≤ ⅀ i < n, g i :=
  sum_le_sum fun i hi => h i (mem_range.1 hi)
theorem rcut {n N : ℕ} {f : ℕ → ℝ} (hn : n ≤ N) (h : ∀ i < N, n ≤ i → f i = 0) : ⅀ i < N, f i = ⅀ i < n, f i :=
  (sum_subset (range_mono hn) fun i hi hj => h i (mem_range.1 hi) (by simpa using hj)).symm
theorem dl_comm (p q) : dl p q = dl q p := by simp [dl, eq_comm]
@[simp] theorem dl_self (p) : dl p p = 1 := by simp [dl]
theorem sum_dl {n p : ℕ} (h : p < n) (f : ℕ → ℝ) : ⅀ q < n, dl p q * f q = f p := by simp [dl, h]
theorem tri_succ (q) : tri (q + 1) = tri q + q := Nat.triangle_succ q
theorem tri_mono : Monotone tri := monotone_nat_of_le_succ fun n => by rw [tri_succ]; /-> ⊢ tri n ≤ tri n + n -/ omega
theorem tri_lt {p q n : ℕ} (h : p < q) (h' : q < n) : tri q + p < tri n := by
  have := tri_mono (show q + 1 ≤ n from h'); rw [tri_succ] at this; /-> this : tri q + q ≤ tri n -/ omega
theorem sum_flat (n : ℕ) (g : ℕ → ℝ) : ⅀ P < (tri n), g P = ⅀ q < n, ⅀ p < q, g (tri q + p) := by
  induction n with
  --> ⊢ ∑ P ∈ range (tri 0), g P = ∑ q ∈ range 0, ∑ p ∈ range q, g (tri q + p)
  | zero => simp [tri]
  --> ih : ∑ P ∈ range (tri n), g P = ∑ q ∈ range n, ∑ p ∈ range q, g (tri q + p)
  --> ⊢ ∑ P ∈ range (tri (n + 1)), g P = ∑ q ∈ range (n + 1), ∑ p ∈ range q, g (tri q + p)
  | succ n ih => rw [tri_succ, sum_range_add, ih, sum_range_succ]
def S2 (n : ℕ) (f : ℕ → ℕ → ℝ) : ℝ := ⅀ q < n, ⅀ p < q, f p q
def S3 (n : ℕ) (f : ℕ → ℕ → ℕ → ℝ) : ℝ := ⅀ k < n, S2 k fun i j => f i j k
def S4 (n : ℕ) (f : ℕ → ℕ → ℕ → ℕ → ℝ) : ℝ := ⅀ l < n, S3 l fun i j k => f i j k l
theorem S2_congr {n f g} (h : ∀ p q, p < q → q < n → f p q = g p q) : S2 n f = S2 n g :=
  rcongr fun q hq => rcongr fun p hp => h p q hp hq
theorem S4_le {n f g} (h : ∀ i j k l, i < j → j < k → k < l → l < n → f i j k l ≤ g i j k l) : S4 n f ≤ S4 n g :=
  rle fun l hl => rle fun k hk => rle fun j hj => rle fun i hi => h i j k l hi hj hk hl
theorem S4_congr {n f g} (h : ∀ i j k l, i < j → j < k → k < l → l < n → f i j k l = g i j k l) : S4 n f = S4 n g :=
  rcongr fun l hl => rcongr fun k hk => S2_congr fun i j hi hj => h i j k l hi hj hk hl
theorem S2_succ (n f) : S2 (n + 1) f = S2 n f + ⅀ p < n, f p n := sum_range_succ _ _
theorem S3_succ (n f) : S3 (n + 1) f = S3 n f + S2 n fun i j => f i j n := sum_range_succ _ _
theorem S4_succ (n f) : S4 (n + 1) f = S4 n f + S3 n fun i j k => f i j k n := sum_range_succ _ _
theorem S2_add (n) (f g : ℕ → ℕ → ℝ) : S2 n (fun p q => f p q + g p q) = S2 n f + S2 n g := by simp [S2, sum_add_distrib]
def Alt2 (t : ℕ → ℕ → ℝ) : Prop := ∀ i j, t i j = -t j i
def Alt3 (t : ℕ → ℕ → ℕ → ℝ) : Prop := (∀ i j k, t i j k = -t j i k) ∧ ∀ i, Alt2 (t i)
def Alt4 (t : ℕ → ℕ → ℕ → ℕ → ℝ) : Prop := (∀ i j k l, t i j k l = -t j i k l) ∧ ∀ i, Alt3 (t i)
theorem Alt2.zero {t} (h : Alt2 t) (i) : t i i = 0 := by linarith [h i i]
theorem Alt3.cyc {t} (h : Alt3 t) (i j k) : t i j k = t j k i := by rw [h.1, h.2 j i k, neg_neg]
theorem Alt4.swap {t} (h : Alt4 t) (i j k l) : t i j k l = t k l i j := by
  linarith [(h.2 i).1 j k l, h.1 i k j l, (h.2 k).cyc l i j]
theorem split11 {t} (h : Alt2 t) (n) (G : ℕ → ℕ → ℝ) : ⅀ p q < n, G p q * t p q = S2 n fun i j => (G i j - G j i) * t i j := by
  induction n with
  --> ⊢ ∑ p ∈ range 0, ∑ q ∈ range 0, G p q * t p q = S2 0 fun i j => (G i j - G j i) * t i j
  | zero => simp [S2]
  | succ n ih =>
    --> ih : ∑ p ∈ range n, ∑ q ∈ range n, G p q * t p q = S2 n fun i j => (G i j - G j i) * t i j
    --> ⊢ ∑ p ∈ range (n + 1), ∑ q ∈ range (n + 1), G p q * t p q = S2 (n + 1) fun i j => (G i j - G j i) * t i j
    rw [S2_succ, ← ih]; simp only [sum_range_succ, h.zero]
    --> ⊢ ∑ x ∈ range n, (∑ q ∈ range n, G x q * t x q + G x n * t x n) + (∑ q ∈ range n, G n q * t n q + G n n * 0) = ∑ p ∈ range n, ∑ q ∈ range n, G p q * t p q + ∑ p ∈ range n, (G p n - G n p) * t p n
    simp only [sum_add_distrib, h n, sub_mul, sum_sub_distrib, mul_neg, sum_neg_distrib]; /-> ⊢ ∑ x ∈ range n, ∑ q ∈ range n, G x q * t x q + ∑ x ∈ range n, G x n * t x n + (-∑ x ∈ range n, G n x * t x n + G n n * 0) = ∑ x ∈ range n, ∑ q ∈ range n, G x q * t x q + (∑ x ∈ range n, G x n * t x n - ∑ x ∈ range n, G n x * t x n) -/ ring
theorem split21 {t} (h : Alt3 t) (n) (G : ℕ → ℕ → ℕ → ℝ) :
    S2 n (fun p q => ⅀ r < n, G p q r * t p q r) = S3 n fun i j k => (G i j k - G i k j + G j k i) * t i j k := by
  induction n with
  --> ⊢ (S2 0 fun p q => ∑ r ∈ range 0, G p q r * t p q r) = S3 0 fun i j k => (G i j k - G i k j + G j k i) * t i j k
  | zero => simp [S2, S3]
  | succ n ih =>
    --> ih : (S2 n fun p q => ∑ r ∈ range n, G p q r * t p q r) = S3 n fun i j k => (G i j k - G i k j + G j k i) * t i j k
    --> ⊢ (S2 (n + 1) fun p q => ∑ r ∈ range (n + 1), G p q r * t p q r) = S3 (n + 1) …
    rw [S3_succ, ← ih]; simp only [S2_succ, sum_range_succ, S2_add, (h.2 _).zero, mul_zero, add_zero]
    --> ⊢ ((S2 n fun p q => ∑ r ∈ range n, G p q r * t p q r) + S2 n fun p q => G p q n * t p q n) + ∑ x ∈ range n, ∑ r ∈ range n, G x n r * t x n r = (S2 n fun p q => ∑ r ∈ range n, G p q r * t p q r) + S2 n fun i j => (G i j n - G i n j + G j n i) * t i j n
    rw [split11 (t := fun p r => t p n r) (fun i j => by linarith [h.cyc j i n, h.2 j i n]), add_assoc, ← S2_add]
    --> ⊢ (… + S2 n fun p q => G p q n * t p q n + (G p n q - G q n p) * t p n q) = …
    congr 1; refine S2_congr fun p q _ _ => ?_
    --> p q : ℕ;  x✝¹ : p < q;  x✝ : q < n
    --> ⊢ G p q n * t p q n + (G p n q - G q n p) * t p n q = (G p q n - G p n q + G q n p) * t p q n
    rw [h.2 p n q]; /-> ⊢ G p q n * t p q n + (G p n q - G q n p) * -t p q n = (G p q n - G p n q + G q n p) * t p q n -/ ring
def six (G : ℕ → ℕ → ℕ → ℕ → ℝ) (i j k l : ℕ) : ℝ := G i j k l - G i k j l + G i l j k + G j k i l - G j l i k + G k l i j
theorem split22 {t} (h : Alt4 t) (n) (G : ℕ → ℕ → ℕ → ℕ → ℝ) :
    S2 n (fun p q => S2 n fun r s => G p q r s * t p q r s) = S4 n fun i j k l => six G i j k l * t i j k l := by
  induction n with
  --> ⊢ (S2 0 fun p q => S2 0 fun r s => G p q r s * t p q r s) = S4 0 fun i j k l => six G i j k l * t i j k l
  | zero => simp [S2, S4]
  | succ n ih =>
    --> ih : (S2 n fun p q => S2 n fun r s => G p q r s * t p q r s) = S4 n fun i j k l => six G i j k l * t i j k l
    --> ⊢ (S2 (n + 1) fun p q => S2 (n + 1) fun r s => G p q r s * t p q r s) = S4 (n + 1) …
    have z (p r) : t p n r n = 0 := by rw [(h.2 p).cyc, ((h.2 p).2 r).zero]
    have := split21 (t := fun i j k => t i j k n) ⟨fun _ _ _ => h.1 .., fun i j k => (h.2 i).1 ..⟩ n fun p q r => G p q r n + G r n p q
    --> this : (S2 n fun p q => ∑ r ∈ range n, (G p q r n + G r n p q) * t p q r n) = S3 n fun i j k => (G i j k n + G k n i j - (G i k j n + G j n i k) + (G j k i n + G i n j k)) * t i j k n
    rw [S4_succ, ← ih]; simp only [S2_succ, S2_add, z, mul_zero, sum_const_zero, add_zero]
    --> ⊢ (((S2 n fun p q => S2 n fun r s => G p q r s * t p q r s) + S2 n fun p q => ∑ p_1 ∈ range n, G p q p_1 n * t p q p_1 n) + ∑ x ∈ range n, S2 n fun r s => G x n r s * t x n r s) = (S2 n fun p q => S2 n fun r s => G p q r s * t p q r s) + S3 n fun i j k => six G i j k n * t i j k n
    rw [add_assoc]; congr 1
    --> ⊢ ((S2 n fun p q => ∑ p_1 ∈ range n, G p q p_1 n * t p q p_1 n) + ∑ x ∈ range n, S2 n fun r s => G x n r s * t x n r s) = S3 n fun i j k => six G i j k n * t i j k n
    refine Eq.trans ?_ (this.trans ?_)
    --> ⊢ … = S2 n fun p q => ∑ r ∈ range n, (G p q r n + G r n p q) * t p q r n
    · simp only [add_mul, sum_add_distrib, S2_add]; congr 1
      --> ⊢ (∑ x ∈ range n, S2 n fun r s => G x n r s * t x n r s) = S2 n fun p q => ∑ x ∈ range n, G x n p q * t p q x n
      simp only [S2]; rw [sum_comm]; refine rcongr fun q _ => ?_
      --> q : ℕ;  x✝ : q < n
      --> ⊢ ∑ x ∈ range n, ∑ x_1 ∈ range q, G x n x_1 q * t x n x_1 q = ∑ x ∈ range q, ∑ x_1 ∈ range n, G x_1 n x q * t x q x_1 n
      rw [sum_comm]; /-> ⊢ ∑ y ∈ range q, ∑ x ∈ range n, G x n y q * t x n y q = … -/ exact rcongr fun p _ => rcongr fun r _ => by rw [h.swap]
    --> ⊢ (S3 n fun i j k => (G i j k n + G k n i j - (G i k j n + G j n i k) + (G j k i n + G i n j k)) * t i j k n) = …
    · congr 1; ext i j k; unfold six; /-> i j k : ℕ  ⊢ … = (G i j k n - G i k j n + G i n j k + G j k i n - G j n i k + G k n i j) * t i j k n -/ ring
def asym (T : ℕ → ℕ → ℕ → ℕ → ℝ) (p q r s : ℕ) : ℝ := T p q r s - T q p r s - T p q s r + T q p s r
theorem split_pairs {t : ℕ → ℕ → ℕ → ℕ → ℝ} (h1 : ∀ p q r s, t p q r s = -t q p r s) (h2 : ∀ p q, Alt2 (t p q)) (n) (T : ℕ → ℕ → ℕ → ℕ → ℝ) :
    ⅀ p q r s < n, T p q r s * t p q r s = S2 n fun p q => S2 n fun r s => asym T p q r s * t p q r s := by
  have k (f : ℕ → ℕ → ℝ) (hf : ∀ i, f i i = 0) (n) : ⅀ p q < n, f p q = S2 n fun p q => f p q + f q p := by
    induction n with
    --> ⊢ ∑ p ∈ range 0, ∑ q ∈ range 0, f p q = S2 0 fun p q => f p q + f q p
    | zero => simp [S2]
    --> ih : ∑ p ∈ range n, ∑ q ∈ range n, f p q = S2 n fun p q => f p q + f q p
    --> ⊢ ∑ p ∈ range (n + 1), ∑ q ∈ range (n + 1), f p q = S2 (n + 1) fun p q => f p q + f q p
    | succ n ih => rw [S2_succ, ← ih]; simp only [sum_range_succ, hf, sum_add_distrib]; /-> ⊢ ∑ x ∈ range n, ∑ q ∈ range n, f x q + ∑ q ∈ range n, f n q + (∑ x ∈ range n, f x n + 0) = ∑ x ∈ range n, ∑ q ∈ range n, f x q + (∑ x ∈ range n, f x n + ∑ q ∈ range n, f n q) -/ ring
  rw [k _ fun i => by simp [show ∀ r s, t i i r s = 0 from fun r s => by linarith [h1 i i r s]]]
  --> ⊢ (S2 n fun p q => … + ∑ r ∈ range n, ∑ s ∈ range n, T q p r s * t q p r s) = …
  refine S2_congr fun p q _ _ => ?_
  --> p q : ℕ;  x✝¹ : p < q;  x✝ : q < n
  --> ⊢ ∑ r ∈ range n, ∑ s ∈ range n, T p q r s * t p q r s + ∑ r ∈ range n, ∑ s ∈ range n, T q p r s * t q p r s = S2 n fun r s => asym T p q r s * t p q r s
  rw [split11 (h2 p q), split11 (h2 q p), ← S2_add]
  --> ⊢ (S2 n fun p_1 q_1 => (T p q p_1 q_1 - T p q q_1 p_1) * t p q p_1 q_1 + (T q p p_1 q_1 - T q p q_1 p_1) * t q p p_1 q_1) = …
  exact S2_congr fun r s _ _ => by rw [h1 q p, asym]; /-> r s : ℕ;  x✝¹ : r < s;  x✝ : s < n  ⊢ (T p q r s - T p q s r) * t p q r s + (T q p r s - T q p s r) * -t p q r s = (T p q r s - T q p r s - T p q s r + T q p s r) * t p q r s -/ ring
theorem compact_sum (z : ℕ → ℕ) (n : ℕ) (f : ℕ → ℝ) (cnt ix : ℕ → ℕ) (h0 : cnt 0 = 0)
    (h1 : ∀ i < n, cnt (i + 1) = cnt i + if z i = 0 then 0 else 1)
    (h2 : ∀ k < cnt n, ix k = ⅀ i < n, if cnt (i + 1) ≤ k then 1 else 0) (hf : ∀ i < n, z i = 0 → f i = 0) :
    ⅀ k < (cnt n), f (ix k) = ⅀ i < n, f i := by
  have mono (i j) (hij : i ≤ j) : j ≤ n → cnt i ≤ cnt j := by
    induction j, hij using Nat.le_induction with
    --> ⊢ i ≤ n → cnt i ≤ cnt i
    | base => simp
    --> ih : j ≤ n → cnt i ≤ cnt j  ⊢ j + 1 ≤ n → cnt i ≤ cnt (j + 1)
    | succ j _ ih => intro hj; rw [h1 j hj]; have := ih (by omega); /-> hj : j + 1 ≤ n;  this : cnt i ≤ cnt j  ⊢ cnt i ≤ cnt j + if z j = 0 then 0 else 1 -/ omega
  suffices ∀ m ≤ n, ⅀ k < (cnt m), f (ix k) = ⅀ i < m, f i from this n le_rfl
  intro m
  --> m : ℕ  ⊢ m ≤ n → ∑ k ∈ range (cnt m), f (ix k) = ∑ i ∈ range m, f i
  induction m with
  --> ⊢ 0 ≤ n → ∑ k ∈ range (cnt 0), f (ix k) = ∑ i ∈ range 0, f i
  | zero => simp [h0]
  | succ m ih =>
    --> ih : m ≤ n → ∑ k ∈ range (cnt m), f (ix k) = ∑ i ∈ range m, f i
    --> ⊢ m + 1 ≤ n → ∑ k ∈ range (cnt (m + 1)), f (ix k) = ∑ i ∈ range (m + 1), f i
    intro hm
    --> hm : m + 1 ≤ n
    have e := h1 m hm
    --> e : cnt (m + 1) = cnt m + if z m = 0 then 0 else 1
    rw [sum_range_succ, ← ih (by omega), e]
    --> ⊢ ∑ k ∈ range (cnt m + if z m = 0 then 0 else 1), f (ix k) = ∑ k ∈ range (cnt m), f (ix k) + f m
    split_ifs at e ⊢ with hz
    --> hz : z m = 0;  e : cnt (m + 1) = cnt m + 0
    --> ⊢ ∑ x ∈ range (cnt m + 0), f (ix x) = ∑ x ∈ range (cnt m), f (ix x) + f m
    · simp [hf m hm hz]
    --> hz : ¬z m = 0;  e : cnt (m + 1) = cnt m + 1
    --> ⊢ ∑ x ∈ range (cnt m + 1), f (ix x) = ∑ x ∈ range (cnt m), f (ix x) + f m
    rw [sum_range_succ, h2 (cnt m) (by have := mono _ _ hm le_rfl; omega), sum_boole]
    --> ⊢ ∑ x ∈ range (cnt m), f (ix x) + f ↑(#({x ∈ range n | cnt (x + 1) ≤ cnt m})) = ∑ x ∈ range (cnt m), f (ix x) + f m
    congr 2
    --> ⊢ ↑(#({x ∈ range n | cnt (x + 1) ≤ cnt m})) = m
    refine Eq.trans (congrArg card ?_) (card_range m)
    --> ⊢ {x ∈ range n | cnt (x + 1) ≤ cnt m} = range m
    ext i; simp only [mem_filter, mem_range]
    --> i : ℕ  ⊢ i < n ∧ cnt (i + 1) ≤ cnt m ↔ i < m
    have := mono (i + 1) m; have := mono (m + 1) (i + 1); /-> this✝ : i + 1 ≤ m → m ≤ n → cnt (i + 1) ≤ cnt m;  this : m + 1 ≤ i + 1 → i + 1 ≤ n → cnt (m + 1) ≤ cnt (i + 1) -/ omega
end
end

-- Module Gs
section
section
open QM Numerics Finset Real MeasureTheory
set_option maxHeartbeats 200000

structure Pr where
  (a x y z n : ℝ)
  pos : 0 < a
noncomputable def Pr.c (g : Pr) : Space := !₂[g.x, g.y, g.z]
noncomputable def Pr.f (g : Pr) (y : Space) : ℝ := g.n * exp (-g.a * ‖y - g.c‖ ^ 2)
def Pr.refl (g : Pr) : Pr := ⟨g.a, g.x, g.y, -g.z, g.n, g.pos⟩
theorem Pr.refl_refl (g : Pr) : g.refl.refl = g := by simp [Pr.refl]
theorem Pr.f_gto (g : Pr) : g.f = fun y => g.n * gto g.a g.c 0 y := by
  funext y; /-> y : Space  ⊢ g.f y = g.n * gto g.a g.c 0 y -/ simp [Pr.f, gto]
theorem Pr.trial (g : Pr) : Trial g.f := by
  rw [g.f_gto]; /-> ⊢ Trial fun y => g.n * gto g.a g.c 0 y -/ exact (trial_gto g.pos).const_mul _
theorem Pr.rapid (g : Pr) : Rapid g.f := g.trial.rapid
theorem nsq3 (x : Space) : ‖x‖ ^ 2 = g_d2 (x 0) (x 1) (x 2) := by
  rw [EuclideanSpace.norm_sq_eq]; simp [Fin.sum_univ_three, g_d2, sq]
theorem inn3 (x y : Space) : inner ℝ x y = x 0 * y 0 + x 1 * y 1 + x 2 * y 2 := by
  simp [PiLp.inner_apply, Fin.sum_univ_three, mul_comm]
noncomputable def Pr.u (g h : Pr) : ℝ := 1 / (g.a + h.a)
noncomputable def Pr.px (g h : Pr) : ℝ := (g.a * g.x + h.a * h.x) * (1 / (g.a + h.a))
noncomputable def Pr.py (g h : Pr) : ℝ := (g.a * g.y + h.a * h.y) * (1 / (g.a + h.a))
noncomputable def Pr.pz (g h : Pr) : ℝ := (g.a * g.z + h.a * h.z) * (1 / (g.a + h.a))
noncomputable def Pr.P (g h : Pr) : Space := !₂[g.px h, g.py h, g.pz h]
noncomputable def Pr.d2 (g h : Pr) : ℝ := g_d2 (g.x - h.x) (g.y - h.y) (g.z - h.z)
noncomputable def Pr.S (g h : Pr) : ℝ := g.n * h.n * g_ov g.a h.a (g.d2 h)
theorem Pr.u_pos (g h : Pr) : 0 < g.u h := by
  have := g.pos; have := h.pos; unfold Pr.u; /-> this✝ : 0 < g.a;  this : 0 < h.a  ⊢ 0 < 1 / (g.a + h.a) -/ positivity

theorem Pr.mul (g h : Pr) (y : Space) : g.f y * h.f y =
    g.S h / √(π * g.u h) ^ 3 * exp (-(g.u h)⁻¹ * ‖y - g.P h‖ ^ 2) := by
  have h1 := g.pos; have h2 := h.pos; have h3 := g.u_pos h
  --> h1 : 0 < g.a;  h2 : 0 < h.a;  h3 : 0 < g.u h
  have e : -g.a * ‖y - g.c‖ ^ 2 + -h.a * ‖y - h.c‖ ^ 2 =
      -(g.a * h.a * g.u h * g.d2 h) + -(g.u h)⁻¹ * ‖y - g.P h‖ ^ 2 := by
    simp only [nsq3]
    --> ⊢ -g.a * g_d2 ((y - g.c).ofLp 0) ((y - g.c).ofLp 1) ((y - g.c).ofLp 2) + -h.a * g_d2 ((y - h.c).ofLp 0) ((y - h.c).ofLp 1) ((y - h.c).ofLp 2) = -(g.a * h.a * g.u h * g.d2 h) + -(g.u h)⁻¹ * g_d2 ((y - g.P h).ofLp 0) ((y - g.P h).ofLp 1) ((y - g.P h).ofLp 2)
    simp [g_d2, Pr.c, Pr.P, Pr.px, Pr.py, Pr.pz, Pr.u, Pr.d2]
    field_simp; ring
  have e2 := congrArg exp e
  --> e2 : rexp (-g.a * ‖y - g.c‖ ^ 2 + -h.a * ‖y - h.c‖ ^ 2) = rexp (-(g.a * h.a * g.u h * g.d2 h) + -(g.u h)⁻¹ * ‖y - g.P h‖ ^ 2)
  rw [exp_add, exp_add] at e2
  --> e2 : rexp (-g.a * ‖y - g.c‖ ^ 2) * rexp (-h.a * ‖y - h.c‖ ^ 2) = rexp (-(g.a * h.a * g.u h * g.d2 h)) * rexp (-(g.u h)⁻¹ * ‖y - g.P h‖ ^ 2)
  have e3 : g.S h / √(π * g.u h) ^ 3 = g.n * h.n * exp (-(g.a * h.a * g.u h * g.d2 h)) := by
    rw [div_eq_iff (by positivity)]; simp only [Pr.S, g_ov, Pr.u]; /-> ⊢ g.n * h.n * (√(π * (1 / (g.a + h.a))) ^ 3 * rexp (-(g.a * h.a * (1 / (g.a + h.a)) * g.d2 h))) = g.n * h.n * rexp (-(g.a * h.a * (1 / (g.a + h.a)) * g.d2 h)) * √(π * (1 / (g.a + h.a))) ^ 3 -/ ring
  rw [e3]; unfold Pr.f
  --> ⊢ g.n * rexp (-g.a * ‖y - g.c‖ ^ 2) * (h.n * rexp (-h.a * ‖y - h.c‖ ^ 2)) = g.n * h.n * rexp (-(g.a * h.a * g.u h * g.d2 h)) * rexp (-(g.u h)⁻¹ * ‖y - g.P h‖ ^ 2)
  linear_combination g.n * h.n * e2

def Av (u : ℝ) (P : Space) (F : Space → ℝ) (r : ℝ) : Prop :=
  Integrable (fun y => F y * exp (-u⁻¹ * ‖y - P‖ ^ 2)) ∧
    (∫ y, F y * exp (-u⁻¹ * ‖y - P‖ ^ 2)) / √(π * u) ^ 3 = r
theorem Av.add {u P F G r s} (h : Av u P F r) (k : Av u P G s) : Av u P (fun y => F y + G y) (r + s) := by
  simp only [Av, add_mul]
  --> ⊢ Integrable (fun y => F y * rexp (-u⁻¹ * ‖y - P‖ ^ 2) + G y * rexp (-u⁻¹ * ‖y - P‖ ^ 2)) volume ∧ (∫ (y : Space), F y * rexp (-u⁻¹ * ‖y - P‖ ^ 2) + G y * rexp (-u⁻¹ * ‖y - P‖ ^ 2)) / √(π * u) ^ 3 = r + s
  exact ⟨h.1.add k.1, by rw [integral_add h.1 k.1, add_div, h.2, k.2]⟩
theorem Av.mul {u P F r} (h : Av u P F r) (c : ℝ) : Av u P (fun y => c * F y) (c * r) := by
  simp only [Av, mul_assoc]
  --> ⊢ Integrable (fun y => c * (F y * rexp (-u⁻¹ * ‖y - P‖ ^ 2))) volume ∧ (∫ (y : Space), c * (F y * rexp (-u⁻¹ * ‖y - P‖ ^ 2))) / √(π * u) ^ 3 = c * r
  exact ⟨h.1.const_mul c, by rw [integral_const_mul, mul_div_assoc, h.2]⟩
theorem Av.of {u : ℝ} (hu : 0 < u) (P : Space) {F : Space → ℝ} (hF : Weight F) {r : ℝ}
    (h : ∀ (K : Matrix (Fin 1) (Fin 1) ℝ) (v : Fin 1 → ℝ) (m : Config 1), K.PosDef → v ≠ 0 →
      ECG.cov K v v = u → ECG.combo v m = P → ECG.avg K m (fun x => F (ECG.combo v x)) = r) : Av u P F r := by
  constructor
  --> ⊢ Integrable (fun y => F y * rexp (-u⁻¹ * ‖y - P‖ ^ 2)) volume
  · have := (trial_gto (A := P) (l := 0) (inv_pos.2 hu)).rapid
    --> this : Rapid (gto u⁻¹ P 0)
    simpa [gto] using (hF.mul_rapid this).integrable
  --> ⊢ (∫ (y : Space), F y * rexp (-u⁻¹ * ‖y - P‖ ^ 2)) / √(π * u) ^ 3 = r
  have hK : (Matrix.diagonal fun _ : Fin 1 => u).PosDef := Matrix.PosDef.diagonal fun _ => hu
  --> hK : (Matrix.diagonal fun x => u).PosDef
  have hv : (fun _ : Fin 1 => (1 : ℝ)) ≠ 0 := fun h => by simpa using congrFun h 0
  --> hv : (fun x => 1) ≠ 0
  have h1 : ECG.cov (Matrix.diagonal fun _ : Fin 1 => u) (fun _ => 1) (fun _ => 1) = u := by simp [ECG.cov]
  --> h1 : (ECG.cov (Matrix.diagonal fun x => u) (fun x => 1) fun x => 1) = u
  have h2 : ECG.combo (fun _ : Fin 1 => 1) (fun _ => P) = P := by simp [ECG.combo]
  --> h2 : (ECG.combo (fun x => 1) fun x => P) = P
  rw [← h _ _ _ hK hv h1 h2, ECG.avg_comp_combo hK hv, h1, h2]
theorem Av.int {g h : Pr} {F r} (k : Av (g.u h) (g.P h) F r) :
    ∫ y, F y * (g.f y * h.f y) = g.S h * r := by
  simp only [Pr.mul, mul_left_comm (F _)]
  --> ⊢ ∫ (y : Space), g.S h / √(π * g.u h) ^ 3 * (F y * rexp (-(g.u h)⁻¹ * ‖y - g.P h‖ ^ 2)) = g.S h * r
  rw [integral_const_mul, ← k.2]; /-> ⊢ g.S h / √(π * g.u h) ^ 3 * ∫ (a : Space), F a * rexp (-(g.u h)⁻¹ * ‖a - g.P h‖ ^ 2) = g.S h * ((∫ (y : Space), F y * rexp (-(g.u h)⁻¹ * ‖y - g.P h‖ ^ 2)) / √(π * g.u h) ^ 3) -/ ring

section
variable {u : ℝ} (hu : 0 < u) (P A B : Space)
include hu
theorem av_one : Av u P (fun _ => 1) 1 :=
  Av.of hu P (by fun_prop) fun _ _ m hK _ _ _ => ECG.avg_const hK m 1
theorem av_sq : Av u P (fun y => ‖y - A‖ ^ 2) (‖P - A‖ ^ 2 + 3 / 2 * u) :=
  Av.of hu P (by fun_prop) fun _ v m hK _ h1 h2 => by
    --> ⊢ (ECG.avg x✝¹ m fun x => ‖ECG.combo v x - A‖ ^ 2) = ‖P - A‖ ^ 2 + 3 / 2 * u
    simpa only [real_inner_self_eq_norm_sq, h1, h2] using ECG.avg_inner hK m v v A A
theorem av_sq2 : Av u P (fun y => ‖y - A‖ ^ 2 * ‖y - B‖ ^ 2)
    ((‖P - A‖ ^ 2 + 3 / 2 * u) * (‖P - B‖ ^ 2 + 3 / 2 * u) + 2 * u * inner ℝ (P - A) (P - B) + 3 / 2 * u ^ 2) :=
  Av.of hu P (by fun_prop) fun _ v m hK _ h1 h2 => by
    --> ⊢ (ECG.avg x✝¹ m fun x => ‖ECG.combo v x - A‖ ^ 2 * ‖ECG.combo v x - B‖ ^ 2) = (‖P - A‖ ^ 2 + 3 / 2 * u) * (‖P - B‖ ^ 2 + 3 / 2 * u) + 2 * u * inner ℝ (P - A) (P - B) + 3 / 2 * u ^ 2
    simpa only [h1, h2] using ECG.avg_sq_mul_sq hK m v v A B
theorem av_inv : Av u P (fun y => ‖y - A‖⁻¹) (cou u (‖P - A‖ ^ 2)) :=
  Av.of hu P (Weight.inv_norm (Onto.id.sub_const A)) fun _ v m hK hv h1 h2 => by
    --> ⊢ (ECG.avg x✝ m fun x => ‖ECG.combo v x - A‖⁻¹) = cou u (‖P - A‖ ^ 2)
    simpa only [h1, h2, one_div, cou_eq] using ECG.avg_inv hK hv m A
theorem av_inv2 : Av u P (fun y => (‖y - A‖ ^ 2)⁻¹) (qm_avg_inv_sq u (‖P - A‖ ^ 2)) :=
  Av.of hu P (Weight.inv_norm_sq (Onto.id.sub_const A)) fun _ v m hK hv h1 h2 => by
    --> ⊢ (ECG.avg x✝ m fun x => (‖ECG.combo v x - A‖ ^ 2)⁻¹) = qm_avg_inv_sq u (‖P - A‖ ^ 2)
    simpa only [h1, h2, one_div] using ECG.avg_inv_sq hK hv m A
theorem sq_div_eq (pp pq qq : ℝ) : qm_avg_sq_div u u u pp pq qq =
    (qq + 3 / 2 * u) * cou u pp - 2 * pq * (2 / √(π * u) * boys 1 (pp / u)) - u / 2 * (2 / √(π * u) * exp (-(pp / u))) := by
  have h := boys_succ 1 (pp / u)
  --> h : (2 * ↑1 + 1) * boys 1 (pp / u) = 2 * (pp / u) * boys (1 + 1) (pp / u) + rexp (-(pp / u))
  have e : pp = u * (pp / u) := by field_simp
  simp only [qm_avg_sq_div, cou_eq, qm_avg_inv, div_self hu.ne']
  --> ⊢ 2 / √(π * u) * ((qq + 3 / 2 * u) * boys 0 (pp / u) - 1 * (2 * pq + 3 / 2 * u) * boys 1 (pp / u) + 1 ^ 2 * pp * boys 2 (pp / u)) = (qq + 3 / 2 * u) * (2 / √(π * u) * boys 0 (pp / u)) - … - …
  norm_num at h
  --> h : 3 * boys 1 (pp / u) = 2 * (pp / u) * boys 2 (pp / u) + rexp (-(pp / u))
  linear_combination (-(2 / √(π * u)) * u / 2) * h + 2 / √(π * u) * boys 2 (pp / u) * e
theorem av_sqinv : Av u P (fun y => ‖y - A‖⁻¹ * ‖y - B‖ ^ 2)
    (qm_avg_sq_div u u u (‖P - A‖ ^ 2) (inner ℝ (P - B) (P - A)) (‖P - B‖ ^ 2)) :=
  Av.of hu P ((Weight.inv_norm (Onto.id.sub_const A)).mul_slow (by fun_prop)) fun _ v m hK hv h1 h2 => by
    --> ⊢ (ECG.avg x✝ m fun x => ‖ECG.combo v x - A‖⁻¹ * ‖ECG.combo v x - B‖ ^ 2) = qm_avg_sq_div u u u (‖P - A‖ ^ 2) (inner ℝ (P - B) (P - A)) (‖P - B‖ ^ 2)
    simpa only [h1, h2, div_eq_inv_mul] using ECG.avg_sq_div_norm hK hv m v A B
theorem g_r_eq (pp : ℝ) : qm_avg_sq_div u u u pp pp pp = g_r u pp := by
  have h := boys_succ 0 (pp / u)
  --> h : (2 * ↑0 + 1) * boys 0 (pp / u) = 2 * (pp / u) * boys (0 + 1) (pp / u) + rexp (-(pp / u))
  have e : pp = u * (pp / u) := by field_simp
  simp only [sq_div_eq hu, g_r, cou_eq, qm_avg_inv]
  --> ⊢ (pp + 3 / 2 * u) * (2 / √(π * u) * boys 0 (pp / u)) - 2 * pp * (2 / √(π * u) * boys 1 (pp / u)) - u / 2 * (2 / √(π * u) * rexp (-(pp / u))) = (pp + u / 2) * (2 / √(π * u) * boys 0 (pp / u)) + u / √(π * u) * rexp (-(pp / u))
  norm_num at h
  --> h : boys 0 (pp / u) = 2 * (pp / u) * boys 1 (pp / u) + rexp (-(pp / u))
  linear_combination (2 / √(π * u) * u) * h - 2 * (2 / √(π * u)) * boys 1 (pp / u) * e
end
theorem g_f1_eq (u pp : ℝ) : g_f1 u pp (cou u pp) (2 / √(π * u) * exp (-(pp / u))) = 2 / √(π * u) * boys 1 (pp / u) := by
  unfold g_f1
  --> ⊢ (if 1e-6 < pp / u then (cou u pp - 2 / √(π * u) * rexp (-(pp / u))) / (2 * (pp / u)) else 2 / √(π * u) * boys 1 (pp / u)) = 2 / √(π * u) * boys 1 (pp / u)
  split_ifs with h0
  --> h0 : 1e-6 < pp / u
  --> ⊢ (cou u pp - 2 / √(π * u) * rexp (-(pp / u))) / (2 * (pp / u)) = 2 / √(π * u) * boys 1 (pp / u)
  · have h := boys_succ 0 (pp / u)
    --> h : (2 * ↑0 + 1) * boys 0 (pp / u) = 2 * (pp / u) * boys (0 + 1) (pp / u) + rexp (-(pp / u))
    norm_num at h
    --> h : boys 0 (pp / u) = 2 * (pp / u) * boys 1 (pp / u) + rexp (-(pp / u))
    have : 0 < pp / u := lt_trans (by norm_num) h0
    rw [div_eq_iff (by positivity)]
    --> ⊢ cou u pp - 2 / √(π * u) * rexp (-(pp / u)) = 2 / √(π * u) * boys 1 (pp / u) * (2 * (pp / u))
    simp only [cou_eq, qm_avg_inv]
    --> ⊢ 2 / √(π * u) * boys 0 (pp / u) - 2 / √(π * u) * rexp (-(pp / u)) = …
    linear_combination (2 / √(π * u)) * h
  --> h0 : ¬1e-6 < pp / u  ⊢ 2 / √(π * u) * boys 1 (pp / u) = 2 / √(π * u) * boys 1 (pp / u)
  · rfl

noncomputable def Pr.w (g : Pr) (X y : Space) : ℝ := 3 * g.a + 1 / 2 - 2 * g.a ^ 2 * ‖y - g.c‖ ^ 2 - 6 * ‖y - X‖⁻¹
noncomputable def Pr.h (g : Pr) (X y : Space) : ℝ := g.w X y * g.f y
theorem Pr.PA (g h : Pr) : g.P h - g.c = (h.a * g.u h) • (h.c - g.c) := by
  have h1 := g.pos; have h2 := h.pos
  --> h1 : 0 < g.a;  h2 : 0 < h.a
  ext k; /-> k : Fin 3  ⊢ (g.P h - g.c).ofLp k = ((h.a * g.u h) • (h.c - g.c)).ofLp k -/ fin_cases k <;> simp [Pr.c, Pr.P, Pr.px, Pr.py, Pr.pz, Pr.u] <;> field_simp <;> ring
theorem Pr.PB (g h : Pr) : g.P h - h.c = (-(g.a * g.u h)) • (h.c - g.c) := by
  have h1 := g.pos; have h2 := h.pos
  --> h1 : 0 < g.a;  h2 : 0 < h.a
  ext k; /-> k : Fin 3  ⊢ (g.P h - h.c).ofLp k = (-(g.a * g.u h) • (h.c - g.c)).ofLp k -/ fin_cases k <;> simp [Pr.c, Pr.P, Pr.px, Pr.py, Pr.pz, Pr.u] <;> field_simp <;> ring
theorem Pr.d2_eq (g h : Pr) : ‖h.c - g.c‖ ^ 2 = g.d2 h := by
  simp only [nsq3]; simp [Pr.d2, g_d2, Pr.c]; /-> ⊢ (h.x - g.x) * (h.x - g.x) + (h.y - g.y) * (h.y - g.y) + (h.z - g.z) * (h.z - g.z) = (g.x - h.x) * (g.x - h.x) + (g.y - h.y) * (g.y - h.y) + (g.z - h.z) * (g.z - h.z) -/ ring
theorem Pr.int_f (g h : Pr) : ∫ y, g.f y * h.f y = g.S h := by
  simpa using (av_one (g.u_pos h) (g.P h)).int
theorem Pr.int_h (g h : Pr) (X : Space) : ∫ y, g.h X y * h.f y =
    g.S h * g_h g.a h.a (g.u h) (g.d2 h) (cou (g.u h) (‖g.P h - X‖ ^ 2)) := by
  have hu := g.u_pos h; have h1 := g.pos; have h2 := h.pos
  --> hu : 0 < g.u h;  h1 : 0 < g.a;  h2 : 0 < h.a
  have k := ((((av_one hu (g.P h)).mul (3 * g.a + 1 / 2)).add ((av_sq hu (g.P h) g.c).mul (-2 * g.a ^ 2))).add
    ((av_inv hu (g.P h) X).mul (-6))).int
  --> k : ∫ (y : Space), ((3 * g.a + 1 / 2) * 1 + -2 * g.a ^ 2 * ‖y - g.c‖ ^ 2 + -6 * ‖y - X‖⁻¹) * (g.f y * h.f y) = g.S h * ((3 * g.a + 1 / 2) * 1 + -2 * g.a ^ 2 * (‖g.P h - g.c‖ ^ 2 + 3 / 2 * g.u h) + -6 * cou (g.u h) (‖g.P h - X‖ ^ 2))
  refine Eq.trans (integral_congr_ae (.of_forall fun y => ?_)) (k.trans (congrArg _ ?_))
  --> y : Space
  --> ⊢ (fun y => g.h X y * h.f y) y = ((3 * g.a + 1 / 2) * 1 + -2 * g.a ^ 2 * ‖y - g.c‖ ^ 2 + -6 * ‖y - X‖⁻¹) * (g.f y * h.f y)
  · simp only [Pr.h, Pr.w]; /-> ⊢ (3 * g.a + 1 / 2 - 2 * g.a ^ 2 * ‖y - g.c‖ ^ 2 - 6 * ‖y - X‖⁻¹) * g.f y * h.f y = … -/ ring
  --> ⊢ (3 * g.a + 1 / 2) * 1 + -2 * g.a ^ 2 * (‖g.P h - g.c‖ ^ 2 + 3 / 2 * g.u h) + -6 * cou (g.u h) (‖g.P h - X‖ ^ 2) = …
  simp only [g.PA, norm_smul, mul_pow, Real.norm_eq_abs, sq_abs, Pr.d2_eq, g_h]
  --> ⊢ (3 * g.a + 1 / 2) * 1 + -2 * g.a ^ 2 * (h.a ^ 2 * g.u h ^ 2 * g.d2 h + 3 / 2 * g.u h) + -6 * cou (g.u h) (‖g.P h - X‖ ^ 2) = g.a * h.a * g.u h * (3 - 2 * (g.a * h.a * g.u h * g.d2 h)) - 6 * cou (g.u h) (‖g.P h - X‖ ^ 2) + 1 / 2
  generalize cou _ _ = v
  --> v : ℝ  ⊢ … + -6 * v = … - 6 * v + 1 / 2
  unfold Pr.u; field_simp; /-> ⊢ (3 * g.a * 2 + 1) * (g.a + h.a) ^ 2 + -(g.a ^ 2 * 2 * (2 * h.a ^ 2 * g.d2 h + 3 * (g.a + h.a))) + -(2 * (g.a + h.a) ^ 2 * 6 * v) = 2 * (g.a * h.a * (3 * (g.a + h.a) - g.a * 2 * h.a * g.d2 h) - (g.a + h.a) ^ 2 * 6 * v) + (g.a + h.a) ^ 2 -/ ring
theorem Pr.int_hh (g h : Pr) (X : Space) : Integrable (fun y => g.h X y * h.h X y) ∧ ∫ y, g.h X y * h.h X y =
    g.S h * g_hh g.a h.a (g.u h) (g.d2 h) (‖g.P h - X‖ ^ 2) (inner ℝ (h.c - g.c) (g.P h - X)) (cou (g.u h) (‖g.P h - X‖ ^ 2)) := by
  have hu := g.u_pos h; have h1 := g.pos; have h2 := h.pos
  --> hu : 0 < g.u h;  h1 : 0 < g.a;  h2 : 0 < h.a
  have k := ((av_one hu (g.P h)).mul ((3 * g.a + 1 / 2) * (3 * h.a + 1 / 2))).add
    ((av_sq hu (g.P h) g.c).mul (-2 * g.a ^ 2 * (3 * h.a + 1 / 2))) |>.add
    ((av_sq hu (g.P h) h.c).mul (-2 * h.a ^ 2 * (3 * g.a + 1 / 2))) |>.add
    ((av_sq2 hu (g.P h) g.c h.c).mul (4 * g.a ^ 2 * h.a ^ 2)) |>.add
    ((av_inv hu (g.P h) X).mul (-6 * (3 * g.a + 3 * h.a + 1))) |>.add
    ((av_sqinv hu (g.P h) X g.c).mul (12 * g.a ^ 2)) |>.add
    ((av_sqinv hu (g.P h) X h.c).mul (12 * h.a ^ 2)) |>.add
    ((av_inv2 hu (g.P h) X).mul 36)
  constructor
  --> ⊢ Integrable (fun y => g.h X y * h.h X y) volume
  · refine (k.1.const_mul (g.S h / √(π * g.u h) ^ 3)).congr (.of_forall fun y => ?_)
    --> y : Space  ⊢ (long)
    simp only []
    rw [mul_left_comm, ← Pr.mul]
    --> ⊢ ((3 * g.a + 1 / 2) * (3 * h.a + 1 / 2) * 1 + -2 * g.a ^ 2 * (3 * h.a + 1 / 2) * ‖y - g.c‖ ^ 2 + -2 * h.a ^ 2 * (3 * g.a + 1 / 2) * ‖y - h.c‖ ^ 2 + 4 * g.a ^ 2 * h.a ^ 2 * (‖y - g.c‖ ^ 2 * ‖y - h.c‖ ^ 2) + -6 * (3 * g.a + 3 * h.a + 1) * ‖y - X‖⁻¹ + 12 * g.a ^ 2 * (‖y - X‖⁻¹ * ‖y - g.c‖ ^ 2) + 12 * h.a ^ 2 * (‖y - X‖⁻¹ * ‖y - h.c‖ ^ 2) + 36 * (‖y - X‖ ^ 2)⁻¹) * (g.f y * h.f y) = g.h X y * h.h X y
    simp only [Pr.h, Pr.w]; /-> ⊢ … = (3 * g.a + 1 / 2 - 2 * g.a ^ 2 * ‖y - g.c‖ ^ 2 - 6 * ‖y - X‖⁻¹) * g.f y * ((3 * h.a + 1 / 2 - 2 * h.a ^ 2 * ‖y - h.c‖ ^ 2 - 6 * ‖y - X‖⁻¹) * h.f y) -/ ring
  --> ⊢ ∫ (y : Space), g.h X y * h.h X y = g.S h * g_hh g.a h.a (g.u h) (g.d2 h) (‖g.P h - X‖ ^ 2) (inner ℝ (h.c - g.c) (g.P h - X)) (cou (g.u h) (‖g.P h - X‖ ^ 2))
  refine Eq.trans (integral_congr_ae (.of_forall fun y => ?_)) (k.int.trans (congrArg _ ?_))
  --> y : Space
  --> ⊢ (fun y => g.h X y * h.h X y) y = ((3 * g.a + 1 / 2) * (3 * h.a + 1 / 2) * 1 + -2 * g.a ^ 2 * (3 * h.a + 1 / 2) * ‖y - g.c‖ ^ 2 + -2 * h.a ^ 2 * (3 * g.a + 1 / 2) * ‖y - h.c‖ ^ 2 + 4 * g.a ^ 2 * h.a ^ 2 * (‖y - g.c‖ ^ 2 * ‖y - h.c‖ ^ 2) + -6 * (3 * g.a + 3 * h.a + 1) * ‖y - X‖⁻¹ + 12 * g.a ^ 2 * (‖y - X‖⁻¹ * ‖y - g.c‖ ^ 2) + 12 * h.a ^ 2 * (‖y - X‖⁻¹ * ‖y - h.c‖ ^ 2) + 36 * (‖y - X‖ ^ 2)⁻¹) * (g.f y * h.f y)
  · simp only [Pr.h, Pr.w]; /-> ⊢ (3 * g.a + 1 / 2 - 2 * g.a ^ 2 * ‖y - g.c‖ ^ 2 - 6 * ‖y - X‖⁻¹) * g.f y * ((3 * h.a + 1 / 2 - 2 * h.a ^ 2 * ‖y - h.c‖ ^ 2 - 6 * ‖y - X‖⁻¹) * h.f y) = … -/ ring
  clear k
  simp only [g.PA, g.PB, norm_smul, mul_pow, Real.norm_eq_abs, sq_abs, Pr.d2_eq, g_hh, g_f1_eq, sq_div_eq hu,
    real_inner_smul_left, real_inner_smul_right, real_inner_self_eq_norm_sq, qm_avg_inv_sq]
  ring

theorem Pr.pd_f (g : Pr) (k : Fin 3) : pd (unit k) g.f = fun y => -2 * g.a * (y k - g.c k) * g.f y := by
  funext y
  --> y : Space  ⊢ pd (unit k) g.f y = -2 * g.a * (y.ofLp k - g.c.ofLp k) * g.f y
  have d : Differentiable ℝ fun y : Space => ‖y - g.c‖ ^ 2 := (differentiable_id.sub_const _).norm_sq ℝ
  unfold Pr.f
  --> ⊢ pd (unit k) (fun y => g.n * rexp (-g.a * ‖y - g.c‖ ^ 2)) y = -2 * g.a * (y.ofLp k - g.c.ofLp k) * (g.n * rexp (-g.a * ‖y - g.c‖ ^ 2))
  rw [pd_const_mul, pd_exp (f := fun y => -g.a * ‖y - g.c‖ ^ 2) (d.const_mul _ y), pd_const_mul, pd_norm_sq]; /-> ⊢ g.n * (rexp (-g.a * ‖y - g.c‖ ^ 2) * (-g.a * (2 * (y.ofLp k - g.c.ofLp k)))) = … -/ ring
theorem Pr.smooth (g : Pr) : ContDiff ℝ 2 g.f :=
  contDiff_const.mul (contDiff_const.mul ((contDiff_id.sub contDiff_const).norm_sq ℝ)).exp
theorem Pr.lap_f (g : Pr) (y : Space) : lap g.f y = (-6 * g.a + 4 * g.a ^ 2 * ‖y - g.c‖ ^ 2) * g.f y := by
  have e (k : Fin 3) : pd (unit k) (pd (unit k) g.f) y = (-2 * g.a + 4 * g.a ^ 2 * (y k - g.c k) ^ 2) * g.f y := by
    rw [g.pd_f, pd_mul (f := fun y : Space => -2 * g.a * (y k - g.c k)) (by fun_prop) (g.smooth.differentiable (by norm_num) y),
      pd_const_mul, pd_sub (f := fun y : Space => y k) (by fun_prop) (by fun_prop), pd_coord, pd_const, g.pd_f]
    --> ⊢ -2 * g.a * ((if k = k then 1 else 0) - 0) * g.f y + -2 * g.a * (y.ofLp k - g.c.ofLp k) * (fun y => -2 * g.a * (y.ofLp k - g.c.ofLp k) * g.f y) y = …
    simp; /-> ⊢ -(2 * g.a * g.f y) + 2 * g.a * (y.ofLp k - g.c.ofLp k) * (2 * g.a * (y.ofLp k - g.c.ofLp k) * g.f y) = (-(2 * g.a) + …) * g.f y -/ ring
  simp only [lap, e, Fin.sum_univ_three, nsq3, g_d2, PiLp.sub_apply]; /-> ⊢ (-2 * g.a + 4 * g.a ^ 2 * (y.ofLp 0 - g.c.ofLp 0) ^ 2) * g.f y + (-2 * g.a + 4 * g.a ^ 2 * (y.ofLp 1 - g.c.ofLp 1) ^ 2) * g.f y + (-2 * g.a + 4 * g.a ^ 2 * (y.ofLp 2 - g.c.ofLp 2) ^ 2) * g.f y = (-6 * g.a + 4 * g.a ^ 2 * ((y.ofLp 0 - g.c.ofLp 0) * (y.ofLp 0 - g.c.ofLp 0) + (y.ofLp 1 - g.c.ofLp 1) * (y.ofLp 1 - g.c.ofLp 1) + (y.ofLp 2 - g.c.ofLp 2) * (y.ofLp 2 - g.c.ofLp 2))) * g.f y -/ ring
noncomputable def vH (X y : Space) : ℝ := -6 / ‖y - X‖
theorem w_vH (X : Space) : Weight (vH X) := by
  have := Weight.inv_norm (Onto.id.sub_const X)
  --> this : Weight fun x => ‖x - X‖⁻¹
  unfold vH; simp only [div_eq_mul_inv]; /-> ⊢ Weight fun y => -6 * ‖y - X‖⁻¹ -/ exact this.const_mul _
theorem Pr.form (g : Pr) (X : Space) {f : Space → ℝ} (hf : Trial f) :
    form₁ (vH X) g.f f + 1 / 2 * ∫ y, g.f y * f y = ∫ y, g.h X y * f y := by
  have w0 : Weight fun y => ‖y - X‖⁻¹ := Weight.inv_norm (Onto.id.sub_const X)
  have w1 : Weight (g.w X) := by unfold Pr.w; /-> ⊢ Weight fun y => 3 * g.a + 1 / 2 - 2 * g.a ^ 2 * ‖y - g.c‖ ^ 2 - 6 * ‖y - X‖⁻¹ -/ fun_prop
  have w2 : Weight fun y => g.w X y - 1 / 2 := by fun_prop
  have w3 := (w2.mul_rapid g.rapid).weight
  --> w3 : Weight fun x => (g.w X x - 1 / 2) * g.f x
  rw [green₁ [] (w_vH X) g.trial hf w3 (fun _ _ => g.smooth.contDiffAt)
    (fun y _ => by simp only [g.lap_f, vH, Pr.w]; ring), ← integral_const_mul,
    ← integral_add (w3.mul_rapid hf.rapid).integrable]
  --> ⊢ ∫ (a : Space), (g.w X a - 1 / 2) * g.f a * f a + 1 / 2 * (g.f a * f a) = ∫ (y : Space), g.h X y * f y
  · exact integral_congr_ae (.of_forall fun y => by simp only [Pr.h]; /-> y : Space  ⊢ (g.w X y - 1 / 2) * g.f y * f y + 1 / 2 * (g.f y * f y) = g.w X y * g.f y * f y -/ ring)
  --> ⊢ Integrable (fun a => 1 / 2 * (g.f a * f a)) volume
  · exact (g.trial.memLp.integrable_mul hf.memLp).const_mul _
theorem Pr.h_memLp (g : Pr) (X : Space) : MemLp (g.h X) 2 := by
  rw [memLp_two_iff_integrable_sq]
  --> ⊢ Integrable (fun x => g.h X x ^ 2) volume
  · simpa only [sq] using (g.int_hh g X).1
  --> ⊢ AEStronglyMeasurable (g.h X) volume
  · apply Measurable.aestronglyMeasurable; unfold Pr.h Pr.w Pr.f; /-> ⊢ Measurable fun y => (3 * g.a + 1 / 2 - 2 * g.a ^ 2 * ‖y - g.c‖ ^ 2 - 6 * ‖y - X‖⁻¹) * (g.n * rexp (-g.a * ‖y - g.c‖ ^ 2)) -/ fun_prop

noncomputable def eri (a b c d : Space → ℝ) : ℝ := ∫ y : Config 2, ‖y 0 - y 1‖ * (a (y 0) * b (y 0) * (c (y 1) * d (y 1)))
noncomputable def Pr.R (g h k l : Pr) : ℝ :=
  g.S h * k.S l * g_r (g.u h + k.u l) (g_d2 (g.px h - k.px l) (g.py h - k.py l) (g.pz h - k.pz l))
theorem Pr.eri_eq (g h k l : Pr) : eri g.f h.f k.f l.f = g.R h k l := by
  have h1 := g.u_pos h; have h2 := k.u_pos l
  --> h1 : 0 < g.u h;  h2 : 0 < k.u l
  have e : g_d2 (g.px h - k.px l) (g.py h - k.py l) (g.pz h - k.pz l) = ‖g.P h - k.P l‖ ^ 2 := by
    rw [nsq3]; /-> ⊢ … = g_d2 ((g.P h - k.P l).ofLp 0) ((g.P h - k.P l).ofLp 1) ((g.P h - k.P l).ofLp 2) -/ simp [Pr.P]
  simp only [eri, Pr.mul, Pr.R, e]
  --> ⊢ ∫ (y : Config 2), ‖y 0 - y 1‖ * (g.S h / √(π * g.u h) ^ 3 * rexp (-(g.u h)⁻¹ * ‖y 0 - g.P h‖ ^ 2) * (k.S l / √(π * k.u l) ^ 3 * rexp (-(k.u l)⁻¹ * ‖y 1 - k.P l‖ ^ 2))) = g.S h * k.S l * g_r (g.u h + k.u l) (‖g.P h - k.P l‖ ^ 2)
  clear e
  generalize g.u h = u at *; generalize k.u l = v at *
  --> u : ℝ;  h1 : 0 < u;  v : ℝ;  h2 : 0 < v
  --> ⊢ ∫ (y : Config 2), ‖y 0 - y 1‖ * (g.S h / √(π * u) ^ 3 * rexp (-u⁻¹ * ‖y 0 - g.P h‖ ^ 2) * (k.S l / √(π * v) ^ 3 * rexp (-v⁻¹ * ‖y 1 - k.P l‖ ^ 2))) = g.S h * k.S l * g_r (u + v) (‖g.P h - k.P l‖ ^ 2)
  generalize g.P h = P; generalize k.P l = Q
  --> P Q : Space
  --> ⊢ ∫ (y : Config 2), ‖y 0 - y 1‖ * (g.S h / √(π * u) ^ 3 * rexp (-u⁻¹ * ‖y 0 - P‖ ^ 2) * (k.S l / √(π * v) ^ 3 * rexp (-v⁻¹ * ‖y 1 - Q‖ ^ 2))) = g.S h * k.S l * g_r (u + v) (‖P - Q‖ ^ 2)
  have hK : (Matrix.diagonal ![u, v]).PosDef := Matrix.PosDef.diagonal fun i => by fin_cases i <;> simpa
  have hv : ![(1 : ℝ), -1] ≠ 0 := fun h => by simpa using congrFun h 0
  have hi : (Matrix.diagonal ![u, v])⁻¹ = Matrix.diagonal ![u⁻¹, v⁻¹] := by
    apply Matrix.inv_eq_right_inv
    --> ⊢ Matrix.diagonal ![u, v] * Matrix.diagonal ![u⁻¹, v⁻¹] = 1
    rw [Matrix.diagonal_mul_diagonal, ← Matrix.diagonal_one]
    --> ⊢ (Matrix.diagonal fun i => ![u, v] i * ![u⁻¹, v⁻¹] i) = Matrix.diagonal fun x => 1
    congr 1; funext i; /-> i : Fin (Nat.succ 0).succ  ⊢ ![u, v] i * ![u⁻¹, v⁻¹] i = 1 -/ fin_cases i <;> simp [h1.ne', h2.ne']
  have c1 : ECG.cov (Matrix.diagonal ![u, v]) ![1, -1] ![1, -1] = u + v := by simp [ECG.cov]
  have c2 (y : Config 2) : ECG.combo ![1, -1] y = y 0 - y 1 := by simp [ECG.combo, sub_eq_add_neg]
  have c3 (y : Config 2) : ECG.gauss (Matrix.diagonal ![u⁻¹, v⁻¹]) ![P, Q] y = exp (-u⁻¹ * ‖y 0 - P‖ ^ 2) * exp (-v⁻¹ * ‖y 1 - Q‖ ^ 2) := by
    rw [← exp_add]; simp [ECG.gauss]; /-> ⊢ -(v⁻¹ * ‖y 1 - Q‖ ^ 2) + -(u⁻¹ * ‖y 0 - P‖ ^ 2) = -(u⁻¹ * ‖y 0 - P‖ ^ 2) + -(v⁻¹ * ‖y 1 - Q‖ ^ 2) -/ ring
  have c4 : √(π ^ 2 * (Matrix.diagonal ![u, v]).det) = √(π * u) * √(π * v) := by
    rw [← sqrt_mul (by positivity)]; congr 1; simp; /-> ⊢ π ^ 2 * (u * v) = π * u * (π * v) -/ ring
  have c5 (r : ℝ) : r ^ 2 / r = r := by rw [sq, mul_self_div_self]
  have a := ECG.avg_sq_div_norm hK hv ![P, Q] ![1, -1] 0 0
  simp only [c1, c2, sub_zero, real_inner_self_eq_norm_sq, g_r_eq (add_pos h1 h2), ECG.avg, hi, c3, c4, c5,
    Matrix.cons_val_zero, Matrix.cons_val_one] at a
  --> a : (∫ (x : Config (Nat.succ 0).succ), ‖x 0 - x 1‖ * (rexp (-u⁻¹ * ‖x 0 - P‖ ^ 2) * rexp (-v⁻¹ * ‖x 1 - Q‖ ^ 2))) / (√(π * u) * √(π * v)) ^ 3 = g_r (u + v) (‖P - Q‖ ^ 2)
  rw [← a, ← integral_div, ← integral_const_mul]
  --> ⊢ … = ∫ (a : Config (Nat.succ 0).succ), g.S h * k.S l * (‖a 0 - a 1‖ * (rexp (-u⁻¹ * ‖a 0 - P‖ ^ 2) * rexp (-v⁻¹ * ‖a 1 - Q‖ ^ 2)) / (√(π * u) * √(π * v)) ^ 3)
  exact integral_congr_ae (.of_forall fun y => by simp only []; /-> y : Config 2  ⊢ … = g.S h * k.S l * (‖y 0 - y 1‖ * (rexp (-u⁻¹ * ‖y 0 - P‖ ^ 2) * rexp (-v⁻¹ * ‖y 1 - Q‖ ^ 2)) / (√(π * u) * √(π * v)) ^ 3) -/ ring)
end
end

-- Module One0
section
section
open QM Numerics Finset Real MeasureTheory
set_option maxHeartbeats 200000

def OV : Submodule ℝ ((Space → ℝ) × (Space → ℝ)) where
  carrier := {p | MemLp p.1 2 (volume : Measure Space) ∧ Trial p.2}
  add_mem' := fun h k => ⟨h.1.add k.1, h.2.add k.2⟩
  zero_mem' := ⟨MemLp.zero, by
    --> ⊢ Trial 0.2
    have := Trial.sum (u := fun (_ : ℕ) (_ : Space) => (0:ℝ)) ∅ (by simp)
    --> this : Trial fun x => ∑ i ∈ ∅, 0
    simp only [sum_empty] at this; /-> this : Trial fun x => 0 -/ exact this⟩
  smul_mem' := fun c _ h => ⟨h.1.const_smul c, h.2.const_mul c⟩
noncomputable def oQf (X : Space) (f g : Space → ℝ) : ℝ := form₁ (vH X) f g + 1 / 2 * ∫ y, f y * g y
noncomputable def oB0 (X : Space) (p q : OV) : ℝ := 4 * (∫ y, p.1.1 y * q.1.1 y) + oQf X p.1.2 q.1.2
theorem int_comm (f g : Space → ℝ) : ∫ y, f y * g y = ∫ y, g y * f y := by simp only [mul_comm]
theorem oB0_comm (X : Space) (p q : OV) : oB0 X p q = oB0 X q p := by
  unfold oB0 oQf; /-> ⊢ (4 * ∫ (y : Space), (↑p).1 y * (↑q).1 y) + (form₁ (vH X) (↑p).2 (↑q).2 + 1 / 2 * ∫ (y : Space), (↑p).2 y * (↑q).2 y) = (4 * ∫ (y : Space), (↑q).1 y * (↑p).1 y) + (form₁ (vH X) (↑q).2 (↑p).2 + 1 / 2 * ∫ (y : Space), (↑q).2 y * (↑p).2 y) -/ rw [form₁_comm, int_comm p.1.1, int_comm p.1.2]
theorem int_addl {f g h : Space → ℝ} (hf : MemLp f 2) (hg : MemLp g 2) (hh : MemLp h 2) :
    ∫ y, (f y + g y) * h y = (∫ y, f y * h y) + ∫ y, g y * h y := by
  simp only [add_mul]; /-> ⊢ ∫ (y : Space), f y * h y + g y * h y = (∫ (y : Space), f y * h y) + ∫ (y : Space), g y * h y -/ exact integral_add (hf.integrable_mul hh) (hg.integrable_mul hh)
theorem oB0_add (X : Space) (p p' q : OV) : oB0 X (p + p') q = oB0 X p q + oB0 X p' q := by
  show 4 * (∫ y, (p.1.1 y + p'.1.1 y) * q.1.1 y) + (form₁ (vH X) (fun y => p.1.2 y + p'.1.2 y) q.1.2
    + 1 / 2 * ∫ y, (p.1.2 y + p'.1.2 y) * q.1.2 y) = _
  --> ⊢ (4 * ∫ (y : Space), ((↑p).1 y + (↑p').1 y) * (↑q).1 y) + (form₁ (vH X) (fun y => (↑p).2 y + (↑p').2 y) (↑q).2 + 1 / 2 * ∫ (y : Space), ((↑p).2 y + (↑p').2 y) * (↑q).2 y) = oB0 X p q + oB0 X p' q
  rw [int_addl p.2.1 p'.2.1 q.2.1, int_addl p.2.2.memLp p'.2.2.memLp q.2.2.memLp,
    form₁_add (w_vH X) p.2.2 p'.2.2 q.2.2]
  --> ⊢ 4 * ((∫ (y : Space), (↑p).1 y * (↑q).1 y) + ∫ (y : Space), (↑p').1 y * (↑q).1 y) + (form₁ (vH X) (↑p).2 (↑q).2 + form₁ (vH X) (↑p').2 (↑q).2 + 1 / 2 * ((∫ (y : Space), (↑p).2 y * (↑q).2 y) + ∫ (y : Space), (↑p').2 y * (↑q).2 y)) = oB0 X p q + oB0 X p' q
  unfold oB0 oQf; /-> ⊢ … = (4 * ∫ (y : Space), (↑p).1 y * (↑q).1 y) + (form₁ (vH X) (↑p).2 (↑q).2 + 1 / 2 * ∫ (y : Space), (↑p).2 y * (↑q).2 y) + ((4 * ∫ (y : Space), (↑p').1 y * (↑q).1 y) + (form₁ (vH X) (↑p').2 (↑q).2 + 1 / 2 * ∫ (y : Space), (↑p').2 y * (↑q).2 y)) -/ ring
theorem oB0_smul (X : Space) (c : ℝ) (p q : OV) : oB0 X (c • p) q = c • oB0 X p q := by
  show 4 * (∫ y, (c * p.1.1 y) * q.1.1 y) + (form₁ (vH X) (fun y => c * p.1.2 y) q.1.2
    + 1 / 2 * ∫ y, (c * p.1.2 y) * q.1.2 y) = c * _
  --> ⊢ (4 * ∫ (y : Space), c * (↑p).1 y * (↑q).1 y) + (form₁ (vH X) (fun y => c * (↑p).2 y) (↑q).2 + 1 / 2 * ∫ (y : Space), c * (↑p).2 y * (↑q).2 y) = c * oB0 X p q
  simp only [mul_assoc, integral_const_mul, form₁_const_mul]
  --> ⊢ 4 * (c * ∫ (a : Space), (↑p).1 a * (↑q).1 a) + (c * form₁ (vH X) (↑p).2 (↑q).2 + 1 / 2 * (c * ∫ (a : Space), (↑p).2 a * (↑q).2 a)) = c * oB0 X p q
  unfold oB0 oQf; /-> ⊢ … = c * ((4 * ∫ (y : Space), (↑p).1 y * (↑q).1 y) + (form₁ (vH X) (↑p).2 (↑q).2 + 1 / 2 * ∫ (y : Space), (↑p).2 y * (↑q).2 y)) -/ ring
noncomputable def oB (X : Space) : OV →ₗ[ℝ] OV →ₗ[ℝ] ℝ := LinearMap.mk₂ ℝ (oB0 X) (oB0_add X) (oB0_smul X)
  (fun p q r => by simp only [oB0_comm X p, oB0_add]) (fun c p q => by simp only [oB0_comm X p, oB0_smul])
theorem oB_eq (X : Space) (p q : OV) : oB X p q = 4 * (∫ y, p.1.1 y * q.1.1 y) + oQf X p.1.2 q.1.2 := rfl
theorem oB_comm (X : Space) (p q : OV) : oB X p q = oB X q p := oB0_comm X p q
theorem hy_memLp (X : Space) (q : hydrogenShells 5) : MemLp (fun x => hydrogenState 6 q.1 (x - X)) 2 :=
  (trial_hydrogenState (by norm_num : (0:ℝ) < 6) q.2).memLp.comp_measurePreserving (measurePreserving_sub_right volume X)
noncomputable def oHy (X : Space) : OV →ₗ[ℝ] (hydrogenShells 5 → ℝ) where
  toFun p q := ∫ x, p.1.2 x * hydrogenState 6 q.1 (x - X)
  map_add' p p' := funext fun q => int_addl p.2.2.memLp p'.2.2.memLp (hy_memLp X q)
  map_smul' c p := funext fun q => by
    --> ⊢ ∫ (x : Space), (↑(c • p)).2 x * hydrogenState 6 (↑q) (x - X) = ((RingHom.id ℝ) c • fun q => ∫ (x : Space), (↑p).2 x * hydrogenState 6 (↑q) (x - X)) q
    show ∫ x, c * p.1.2 x * _ = c * ∫ x, p.1.2 x * _
    --> ⊢ ∫ (x : Space), c * (↑p).2 x * hydrogenState 6 (↑q) (x - X) = c * …
    simp only [mul_assoc, integral_const_mul]
theorem oB_pos (X : Space) (p : OV) (h : oHy X p = 0) : 0 ≤ oB X p p := by
  have h1 := Trial.le_form₁ (f := p.1.2) (v := vH X) (s := hydrogenShells 5)
    (u := fun q x => hydrogenState 6 q (x - X)) p.2.2 (w_vH X)
    (fun q hq => by
      --> q : ℕ × ℤ × ℕ;  hq : q ∈ hydrogenShells 5  ⊢ Weight fun x => hydrogenState 6 q (x - X)
      have := trial_hydrogenState (by norm_num : (0:ℝ) < 6) hq
      --> this : Trial (hydrogenState 6 q)
      have : Trial fun x => hydrogenState 6 q (x - X) := by fun_prop
      exact this.rapid.weight)
    (fun g hg => hydrogen_shells (by norm_num : (0:ℝ) < 6) X 5 hg)
  --> h1 : (bohrLevel 6 5 * ∫ (x : Space), (↑p).2 x ^ 2) - ∑ a ∈ hydrogenShells 5, (bohrLevel 6 5 - bohrLevel 6 (a.2.2 + a.1)) * (∫ (x : Space), hydrogenState 6 a (x - X) * (↑p).2 x) ^ 2 ≤ form₁ (vH X) (↑p).2 (↑p).2
  rw [sum_eq_zero fun q hq => by
    --> q : ℕ × ℤ × ℕ;  hq : q ∈ hydrogenShells 5
    --> ⊢ (bohrLevel 6 5 - bohrLevel 6 (q.2.2 + q.1)) * (∫ (x : Space), hydrogenState 6 q (x - X) * (↑p).2 x) ^ 2 = 0
    have : ∫ x, p.1.2 x * hydrogenState 6 q (x - X) = 0 := congrFun h ⟨q, hq⟩
    rw [int_comm, this]; simp] at h1
  --> h1 : (bohrLevel 6 5 * ∫ (x : Space), (↑p).2 x ^ 2) - 0 ≤ form₁ (vH X) (↑p).2 (↑p).2
  have h2 : bohrLevel 6 5 = -1 / 2 := by norm_num [bohrLevel]
  have h3 : 0 ≤ ∫ y, p.1.1 y * p.1.1 y := integral_nonneg fun y => mul_self_nonneg _
  simp only [h2, sq] at h1
  --> h1 : (-1 / 2 * ∫ (x : Space), (↑p).2 x * (↑p).2 x) - 0 ≤ form₁ (vH X) (↑p).2 (↑p).2
  rw [oB_eq, oQf]; /-> ⊢ 0 ≤ (4 * ∫ (y : Space), (↑p).1 y * (↑p).1 y) + (form₁ (vH X) (↑p).2 (↑p).2 + 1 / 2 * ∫ (y : Space), (↑p).2 y * (↑p).2 y) -/ linear_combination h1 + 4 * h3
theorem card_sh5 : (hydrogenShells 5).card = 55 := by decide +kernel
theorem oB_exists (X : Space) (n : ℕ) (p : ℕ → OV)
    (hp : ∀ z : ℕ → ℝ, 0 ≤ oB X (⅀ k < 55, z k • p (n + k)) (⅀ k < 55, z k • p (n + k)) → ∀ k < 55, z k = 0)
    (F : OV) (x : ℕ → ℝ) : ∃ v : ℕ → ℝ, (∀ j < n, v j = x j) ∧
      2 * oB X (⅀ j < (n + 55), v j • p j) F - oB X (⅀ j < (n + 55), v j • p j) (⅀ j < (n + 55), v j • p j) ≤ oB X F F := by
  let T : (Fin 55 → ℝ) →ₗ[ℝ] (hydrogenShells 5 → ℝ) := oHy X ∘ₗ Fintype.linearCombination ℝ fun k : Fin 55 => p (n + k)
  have hT (z : Fin 55 → ℝ) : T z = oHy X (⅀ k < 55, (if h : k < 55 then z ⟨k, h⟩ else 0) • p (n + k)) := by
    rw [sum_range]; simp only [Fin.is_lt, dite_true]; /-> ⊢ T z = (oHy X) (∑ x, z ⟨↑x, ⋯⟩ • p (n + ↑x)) -/ rfl
  have hi : Function.Injective T := (injective_iff_map_eq_zero T).2 fun z hz => funext fun k => by
    --> z : Fin 55 → ℝ;  hz : T z = 0;  k : Fin 55  ⊢ z k = 0 k
    rw [hT] at hz
    --> hz : (oHy X) (∑ k ∈ range 55, (if h : k < 55 then z ⟨k, h⟩ else 0) • p (n + k)) = 0
    have := hp _ (oB_pos X _ hz) k k.2
    --> this : (if h : ↑k < 55 then z ⟨↑k, h⟩ else 0) = 0
    simpa using this
  obtain ⟨z, hz⟩ := (LinearMap.injective_iff_surjective_of_finrank_eq_finrank (by simp [card_sh5])).1 hi
    (oHy X (F - ⅀ j < n, x j • p j))
  --> z : Fin 55 → ℝ;  hz : T z = (oHy X) (F - ∑ j ∈ range n, x j • p j)
  rw [hT] at hz
  --> hz : (oHy X) (∑ k ∈ range 55, (if h : k < 55 then z ⟨k, h⟩ else 0) • p (n + k)) = …
  obtain ⟨w, hw⟩ : ∃ w : ℕ → ℝ, oHy X (⅀ k < 55, w k • p (n + k)) = oHy X (F - ⅀ j < n, x j • p j) := ⟨_, hz⟩
  refine ⟨fun j => if j < n then x j else w (j - n), fun j hj => if_pos hj, ?_⟩
  --> ⊢ 2 * ((oB X) (∑ j ∈ range (n + 55), (fun j => if j < n then x j else w (j - n)) j • p j)) F - ((oB X) (∑ j ∈ range (n + 55), (fun j => if j < n then x j else w (j - n)) j • p j)) (∑ j ∈ range (n + 55), (fun j => if j < n then x j else w (j - n)) j • p j) ≤ ((oB X) F) F
  have e : (⅀ j < (n + 55), (if j < n then x j else w (j - n)) • p j) = (⅀ j < n, x j • p j) + ⅀ k < 55, w k • p (n + k) := by
    rw [sum_range_add]
    --> ⊢ ∑ x_1 ∈ range n, (if x_1 < n then x x_1 else w (x_1 - n)) • p x_1 + ∑ x_1 ∈ range 55, (if n + x_1 < n then x (n + x_1) else w (n + x_1 - n)) • p (n + x_1) = …
    refine congrArg₂ (· + ·) (sum_congr rfl fun j hj => ?_) (sum_congr rfl fun j _ => ?_)
    --> j : ℕ;  hj : j ∈ range n  ⊢ (if j < n then x j else w (j - n)) • p j = x j • p j
    · rw [if_pos (mem_range.1 hj)]
    --> j : ℕ;  x✝ : j ∈ range 55
    --> ⊢ (if n + j < n then x (n + j) else w (n + j - n)) • p (n + j) = w j • p (n + j)
    · simp
  beta_reduce
  --> ⊢ 2 * ((oB X) (∑ j ∈ range (n + 55), (if j < n then x j else w (j - n)) • p j)) F - ((oB X) (∑ j ∈ range (n + 55), (if j < n then x j else w (j - n)) • p j)) (∑ j ∈ range (n + 55), (if j < n then x j else w (j - n)) • p j) ≤ ((oB X) F) F
  rw [e]
  --> ⊢ 2 * ((oB X) (∑ j ∈ range n, x j • p j + ∑ k ∈ range 55, w k • p (n + k))) F - ((oB X) (∑ j ∈ range n, x j • p j + ∑ k ∈ range 55, w k • p (n + k))) (∑ j ∈ range n, x j • p j + ∑ k ∈ range 55, w k • p (n + k)) ≤ ((oB X) F) F
  generalize (⅀ j < n, x j • p j) = A at *
  --> A : ↥OV
  --> hz : (oHy X) (∑ k ∈ range 55, (if h : k < 55 then z ⟨k, h⟩ else 0) • p (n + k)) = (oHy X) (F - A)
  --> hw : (oHy X) (∑ k ∈ range 55, w k • p (n + k)) = (oHy X) (F - A)
  --> e : ∑ j ∈ range (n + 55), (if j < n then x j else w (j - n)) • p j = A + ∑ k ∈ range 55, w k • p (n + k)
  --> ⊢ 2 * ((oB X) (A + ∑ k ∈ range 55, w k • p (n + k))) F - ((oB X) (A + ∑ k ∈ range 55, w k • p (n + k))) (A + ∑ k ∈ range 55, w k • p (n + k)) ≤ ((oB X) F) F
  generalize (⅀ k < 55, w k • p (n + k)) = C at *
  --> C : ↥OV;  hw : (oHy X) C = (oHy X) (F - A)
  --> e : ∑ j ∈ range (n + 55), (if j < n then x j else w (j - n)) • p j = A + C
  --> ⊢ 2 * ((oB X) (A + C)) F - ((oB X) (A + C)) (A + C) ≤ ((oB X) F) F
  have := oB_pos X (F - (A + C)) (by rw [map_sub, map_add, hw, map_sub]; /-> ⊢ (oHy X) F - ((oHy X) A + ((oHy X) F - (oHy X) A)) = 0 -/ abel)
  --> this : 0 ≤ ((oB X) (F - (A + C))) (F - (A + C))
  generalize A + C = D at *
  --> D : ↥OV;  e : ∑ j ∈ range (n + 55), (if j < n then x j else w (j - n)) • p j = D
  --> this : 0 ≤ ((oB X) (F - D)) (F - D)  ⊢ 2 * ((oB X) D) F - ((oB X) D) D ≤ ((oB X) F) F
  simp only [map_sub, LinearMap.sub_apply] at this
  --> this : 0 ≤ ((oB X) F) F - ((oB X) D) F - (((oB X) F) D - ((oB X) D) D)
  linear_combination this - oB_comm X F D

noncomputable def oIt (X : Space) (t : ℕ) (g : Pr) : OV :=
  if t = 0 then ⟨(fun y => -g.f y, 0), g.rapid.memLp.neg, OV.zero_mem.2⟩ else ⟨(g.h X, g.f), g.h_memLp X, g.trial⟩
noncomputable def oFf {f : Space → ℝ} (hf : Trial f) : OV := ⟨(fun y => -1 / 4 * f y, f), hf.memLp.const_mul _, hf⟩
theorem oQf_zero (X : Space) (f : Space → ℝ) : oQf X 0 f = 0 := by
  have := form₁_const_mul (V := vH X) (φ := f) (ψ := f) 0
  --> this : form₁ (vH X) (fun x => 0 * f x) f = 0 * form₁ (vH X) f f
  simp only [zero_mul] at this
  --> this : form₁ (vH X) (fun x => 0) f = 0
  unfold oQf; rw [show (0 : Space → ℝ) = fun _ => 0 from rfl, this]; /-> ⊢ 0 + 1 / 2 * ∫ (y : Space), (fun x => 0) y * f y = 0 -/ simp
theorem oB_ff (X : Space) {f : Space → ℝ} (hf : Trial f) : oB X (oFf hf) (oFf hf) = form₁ (vH X) f f + 3 / 4 * ∫ y, f y ^ 2 := by
  have (y : Space) : -1 / 4 * f y * (-1 / 4 * f y) = 1 / 16 * (f y * f y) := by ring
  simp only [oB_eq, oFf, oQf, this, integral_const_mul, sq]; /-> ⊢ 4 * (1 / 16 * ∫ (a : Space), f a * f a) + (form₁ (vH X) f f + 1 / 2 * ∫ (a : Space), f a * f a) = form₁ (vH X) f f + 3 / 4 * ∫ (y : Space), f y * f y -/ ring
theorem oB_if (X : Space) {f : Space → ℝ} (hf : Trial f) (t : ℕ) (g : Pr) :
    oB X (oIt X t g) (oFf hf) = if t = 0 then ∫ y, g.f y * f y else 0 := by
  have (a b : ℝ) : a * (-1 / 4 * b) = -1 / 4 * (a * b) := by ring
  unfold oIt; split_ifs
  --> h✝ : t = 0  ⊢ ((oB X) ⟨(fun y => -g.f y, 0), ⋯⟩) (oFf hf) = ∫ (y : Space), g.f y * f y
  · simp only [oB_eq, oFf, oQf_zero]
    --> ⊢ (4 * ∫ (y : Space), -g.f y * (-1 / 4 * f y)) + 0 = ∫ (y : Space), g.f y * f y
    simp only [this (-g.f _), integral_const_mul]
    --> ⊢ 4 * (-1 / 4 * ∫ (a : Space), -g.f a * f a) + 0 = ∫ (y : Space), g.f y * f y
    simp only [neg_mul, integral_neg]; /-> ⊢ 4 * (-1 / 4 * -∫ (a : Space), g.f a * f a) + 0 = ∫ (y : Space), g.f y * f y -/ ring
  --> h✝ : ¬t = 0  ⊢ ((oB X) ⟨(g.h X, g.f), ⋯⟩) (oFf hf) = 0
  · simp only [oB_eq, oFf, oQf]
    --> ⊢ (4 * ∫ (y : Space), g.h X y * (-1 / 4 * f y)) + (form₁ (vH X) g.f f + 1 / 2 * ∫ (y : Space), g.f y * f y) = 0
    rw [g.form X hf]
    --> ⊢ (4 * ∫ (y : Space), g.h X y * (-1 / 4 * f y)) + ∫ (y : Space), g.h X y * f y = 0
    simp only [this (g.h X _), integral_const_mul]; /-> ⊢ 4 * (-1 / 4 * ∫ (a : Space), g.h X a * f a) + ∫ (a : Space), g.h X a * f a = 0 -/ ring
theorem oB_00 (X : Space) (g h : Pr) : oB X (oIt X 0 g) (oIt X 0 h) = g.S h * 4 := by
  simp only [oIt, if_true, oB_eq, oQf_zero, neg_mul_neg, Pr.int_f]; /-> ⊢ 4 * g.S h + 0 = g.S h * 4 -/ ring
theorem oB_10 (X : Space) (g h : Pr) {t : ℕ} (ht : t ≠ 0) : oB X (oIt X t g) (oIt X 0 h) =
    g.S h * (-4 * g_h g.a h.a (g.u h) (g.d2 h) (cou (g.u h) (‖g.P h - X‖ ^ 2))) := by
  rw [oB_comm]
  --> ⊢ ((oB X) (oIt X 0 h)) (oIt X t g) = g.S h * (-4 * g_h g.a h.a (g.u h) (g.d2 h) (cou (g.u h) (‖g.P h - X‖ ^ 2)))
  simp only [oIt, if_true, if_neg ht, oB_eq, oQf_zero, neg_mul, integral_neg]
  --> ⊢ (4 * -∫ (a : Space), h.f a * g.h X a) + 0 = g.S h * -(4 * …)
  rw [int_comm, Pr.int_h]; /-> ⊢ 4 * -(g.S h * …) + 0 = g.S h * -(4 * g_h g.a h.a (g.u h) (g.d2 h) (cou (g.u h) (‖g.P h - X‖ ^ 2))) -/ ring
theorem oB_11 (X : Space) (g h : Pr) {t s : ℕ} (ht : t ≠ 0) (hs : s ≠ 0) : oB X (oIt X t g) (oIt X s h) =
    g.S h * (4 * g_hh g.a h.a (g.u h) (g.d2 h) (‖g.P h - X‖ ^ 2) (inner ℝ (h.c - g.c) (g.P h - X)) (cou (g.u h) (‖g.P h - X‖ ^ 2))
      + g_h g.a h.a (g.u h) (g.d2 h) (cou (g.u h) (‖g.P h - X‖ ^ 2))) := by
  simp only [oIt, if_neg hs, if_neg ht, oB_eq, oQf]
  --> ⊢ (4 * ∫ (y : Space), g.h X y * h.h X y) + (form₁ (vH X) g.f h.f + 1 / 2 * ∫ (y : Space), g.f y * h.f y) = …
  rw [g.form X h.trial, Pr.int_h, (g.int_hh h X).2]; /-> ⊢ 4 * (g.S h * …) + g.S h * … = g.S h * (4 * g_hh g.a h.a (g.u h) (g.d2 h) (‖g.P h - X‖ ^ 2) (inner ℝ (h.c - g.c) (g.P h - X)) (cou (g.u h) (‖g.P h - X‖ ^ 2)) + g_h g.a h.a (g.u h) (g.d2 h) (cou (g.u h) (‖g.P h - X‖ ^ 2))) -/ ring
end
end

-- Module Dims
def Dims.Facts : Prop :=
  (((4 : ℕ) < (Numerics.«nO»)) ∧ (((Numerics.«nO») ≤ (Numerics.«nG»)) ∧ (((Numerics.«nG») ≤ (Numerics.«nP»)) ∧ ((Numerics.«nP») ≤ (Numerics.«nD»))))) ∧
  (∀ «q» : ℕ, «q» < (Numerics.«nO») → (∀ «p» : ℕ, «p» < «q» → (((Numerics.«bsg» «p» «q») < (2 : ℕ)) ∧ (((Numerics.«bpos» «p» «q») < (Numerics.«bs» (Numerics.«bsg» «p» «q»))) ∧ (((Numerics.«bp» (Numerics.«bsg» «p» «q») (Numerics.«bpos» «p» «q»)) = «p») ∧ ((Numerics.«bq» (Numerics.«bsg» «p» «q») (Numerics.«bpos» «p» «q»)) = «q»)))))) ∧
  (∀ «g» : ℕ, «g» < (2 : ℕ) → (∀ «i» : ℕ, «i» < (Numerics.«bs» «g») → (((Numerics.«bp» «g» «i») < (Numerics.«bq» «g» «i»)) ∧ (((Numerics.«bq» «g» «i») < (Numerics.«nO»)) ∧ (((Numerics.«bsg» (Numerics.«bp» «g» «i») (Numerics.«bq» «g» «i»)) = «g») ∧ ((Numerics.«bpos» (Numerics.«bp» «g» «i») (Numerics.«bq» «g» «i»)) = «i»)))))) ∧
  True
section
section
open Numerics Finset
set_option maxHeartbeats 200000
theorem S2_blocks (h : Dims.Facts) (f : ℕ → ℕ → ℝ) : S2 nO f = ⅀ g < 2, ⅀ i < (bs g), f (bp g i) (bq g i) := by
  obtain ⟨-, h1, h2, -⟩ := h
  --> h1 : ∀ q < nO, ∀ p < q, bsg p q < 2 ∧ bpos p q < bs (bsg p q) ∧ bp (bsg p q) (bpos p q) = p ∧ bq (bsg p q) (bpos p q) = q
  --> h2 : ∀ g < 2, ∀ i < bs g, bp g i < bq g i ∧ bq g i < nO ∧ bsg (bp g i) (bq g i) = g ∧ bpos (bp g i) (bq g i) = i
  unfold S2
  --> ⊢ ∑ q ∈ range nO, ∑ p ∈ range q, f p q = ∑ g ∈ range 2, ∑ i ∈ range (bs g), f (bp g i) (bq g i)
  rw [sum_sigma', sum_sigma']
  --> ⊢ ∑ x ∈ (range nO).sigma range, f x.snd x.fst = ∑ x ∈ (range 2).sigma fun g => range (bs g), f (bp x.fst x.snd) (bq x.fst x.snd)
  refine sum_nbij' (fun x => ⟨bsg x.2 x.1, bpos x.2 x.1⟩) (fun x => ⟨bq x.1 x.2, bp x.1 x.2⟩) ?_ ?_ ?_ ?_ ?_ <;>
    rintro ⟨a, b⟩ hx <;> simp only [mem_sigma, mem_range] at hx ⊢
  --> a b : ℕ;  hx : a < nO ∧ b < a  ⊢ bsg b a < 2 ∧ bpos b a < bs (bsg b a)
  · have := h1 a hx.1 b hx.2; /-> this : bsg b a < 2 ∧ bpos b a < bs (bsg b a) ∧ bp (bsg b a) (bpos b a) = b ∧ bq (bsg b a) (bpos b a) = a -/ tauto
  --> a b : ℕ;  hx : a < 2 ∧ b < bs a  ⊢ bq a b < nO ∧ bp a b < bq a b
  · have := h2 a hx.1 b hx.2; /-> this : bp a b < bq a b ∧ bq a b < nO ∧ bsg (bp a b) (bq a b) = a ∧ bpos (bp a b) (bq a b) = b -/ tauto
  --> a b : ℕ;  hx : a < nO ∧ b < a  ⊢ ⟨bq (bsg b a) (bpos b a), bp (bsg b a) (bpos b a)⟩ = ⟨a, b⟩
  · obtain ⟨-, -, e1, e2⟩ := h1 a hx.1 b hx.2; /-> e1 : bp (bsg b a) (bpos b a) = b;  e2 : bq (bsg b a) (bpos b a) = a -/ rw [e1, e2]
  --> a b : ℕ;  hx : a < 2 ∧ b < bs a  ⊢ ⟨bsg (bp a b) (bq a b), bpos (bp a b) (bq a b)⟩ = ⟨a, b⟩
  · obtain ⟨-, -, e1, e2⟩ := h2 a hx.1 b hx.2; /-> e1 : bsg (bp a b) (bq a b) = a;  e2 : bpos (bp a b) (bq a b) = b -/ rw [e1, e2]
  --> a b : ℕ;  hx : a < nO ∧ b < a  ⊢ f b a = f (bp (bsg b a) (bpos b a)) (bq (bsg b a) (bpos b a))
  · obtain ⟨-, -, e1, e2⟩ := h1 a hx.1 b hx.2; rw [e1, e2]
theorem S22_blocks (h : Dims.Facts) (f : ℕ → ℕ → ℕ → ℕ → ℝ)
    (h0 : ∀ g < 2, ∀ i < bs g, ∀ j < bs (1 - g), f (bp g i) (bq g i) (bp (1 - g) j) (bq (1 - g) j) = 0) :
    (S2 nO fun p q => S2 nO fun r s => f p q r s) = ⅀ g < 2, ⅀ i j < (bs g), f (bp g i) (bq g i) (bp g j) (bq g j) := by
  simp only [S2_blocks h]
  --> ⊢ ∑ g ∈ range 2, ∑ i ∈ range (bs g), ∑ g_1 ∈ range 2, ∑ i_1 ∈ range (bs g_1), f (bp g i) (bq g i) (bp g_1 i_1) (bq g_1 i_1) = …
  refine rcongr fun g hg => rcongr fun i hi => ?_
  --> g : ℕ;  hg : g < 2;  i : ℕ;  hi : i < bs g
  --> ⊢ ∑ g_1 ∈ range 2, ∑ i_1 ∈ range (bs g_1), f (bp g i) (bq g i) (bp g_1 i_1) (bq g_1 i_1) = ∑ j ∈ range (bs g), f (bp g i) (bq g i) (bp g j) (bq g j)
  refine sum_eq_single_of_mem g (mem_range.2 hg) fun k hk hne => ?_
  --> k : ℕ;  hk : k ∈ range 2;  hne : k ≠ g
  --> ⊢ ∑ i_1 ∈ range (bs k), f (bp g i) (bq g i) (bp k i_1) (bq k i_1) = 0
  obtain rfl : k = 1 - g := by have := mem_range.1 hk; /-> this : k < 2 -/ omega
  --> ⊢ ∑ i_1 ∈ range (bs (1 - g)), f (bp g i) (bq g i) (bp (1 - g) i_1) (bq (1 - g) i_1) = 0
  exact sum_eq_zero fun j hj => h0 g hg i hi j (mem_range.1 hj)
end
end

-- Module Frame
def Frame.Facts : Prop :=
  (∀ «i» : ℕ, «i» < (Numerics.«nD») → (((Numerics.«gm» «i») < (Numerics.«nD»)) ∧ (((Numerics.«gm» (Numerics.«gm» «i»)) = «i») ∧ (((Numerics.«ga» (Numerics.«gm» «i»)) = (Numerics.«ga» «i»)) ∧ (((Numerics.«gp» (Numerics.«gm» «i») (1 : ℕ)) = (Numerics.«gp» «i» (1 : ℕ))) ∧ … (the rest restates the numerics in Lean)
section
section
open QM Numerics Finset Real MeasureTheory
set_option maxHeartbeats 200000

theorem ga_pos (i : ℕ) : 0 < ga i := by unfold ga; split_ifs with h; /-> h : 0 < gd i 0  ⊢ 0 < gd i 0 -/ exacts [h, one_pos]
noncomputable def gP (i : ℕ) : Pr := ⟨ga i, gp i 1, gp i 2, gp i 3, gp i 4, ga_pos i⟩
theorem gS_eq (i j : ℕ) : gS i j = (gP i).S (gP j) := rfl
theorem gP_gm (h : Frame.Facts) {i : ℕ} (hi : i < nD) : gP (gm i) = (gP i).refl := by
  obtain ⟨-, -, a, b, c, d, e⟩ := h.1 i hi
  --> a : ga (gm i) = ga i;  b : gp (gm i) 1 = gp i 1;  c : gp (gm i) 2 = gp i 2;  d : gp (gm i) 3 = -gp i 3
  --> e : gp (gm i) 4 = gp i 4
  simp only [gP, Pr.refl, Pr.mk.injEq]; /-> ⊢ ga (gm i) = ga i ∧ gp (gm i) 1 = gp i 1 ∧ gp (gm i) 2 = gp i 2 ∧ gp (gm i) 3 = -gp i 3 ∧ gp (gm i) 4 = gp i 4 -/ exact ⟨a, b, c, d, e⟩
theorem fEl_eq (k : ℕ) : fEl k = eliminate fUU k := by
  induction k with
  --> ⊢ fEl 0 = eliminate fUU 0
  | zero => funext i j; rw [fEl]; /-> i j : ℕ  ⊢ (if 0 = 0 then fUU i j else qm_eliminate (0 - 1) i j (fEl (0 - 1) i j) (fEl (0 - 1) i (0 - 1)) (fEl (0 - 1) (0 - 1) j) (fEl (0 - 1) (0 - 1) (0 - 1))) = eliminate fUU 0 i j -/ simp [eliminate]
  --> ih : fEl k = eliminate fUU k  ⊢ fEl (k + 1) = eliminate fUU (k + 1)
  | succ k ih => funext i j; rw [fEl]; /-> i j : ℕ  ⊢ (if k + 1 = 0 then fUU i j else qm_eliminate (k + 1 - 1) i j (fEl (k + 1 - 1) i j) (fEl (k + 1 - 1) i (k + 1 - 1)) (fEl (k + 1 - 1) (k + 1 - 1) j) (fEl (k + 1 - 1) (k + 1 - 1) (k + 1 - 1))) = eliminate fUU (k + 1) i j -/ simp [eliminate, ih]
theorem square_mul_one {n : ℕ} {A B : ℕ → ℕ → ℝ} (h : square n A * square n B = 1) {p q : ℕ} (hp : p < n) (hq : q < n) :
    ⅀ k < n, A p k * B k q = dl p q := by
  have := congrFun (congrFun h ⟨p, hp⟩) ⟨q, hq⟩
  --> this : (square n A * square n B) ⟨p, hp⟩ ⟨q, hq⟩ = 1 ⟨p, hp⟩ ⟨q, hq⟩
  simpa [Matrix.mul_apply, square, Matrix.one_apply, dl, Finset.sum_range] using this
theorem fUZ (h : Frame.Facts) {p q : ℕ} (hp : p < nO) (hq : q < nO) : ⅀ i < nG, fU p i * fZ i q = dl p q := by
  have pd : (square nO fUU).PosDef := posDef_square (by norm_num) (fun i _ j _ => by simp only [fUU, mul_comm]) h.2.2.2.1
  have h1 : square nO fUU * square nO (fEl nO) = 1 := by
    rw [fEl_eq, ← inv_square pd]; /-> ⊢ square nO fUU * (square nO fUU)⁻¹ = 1 -/ exact Matrix.mul_nonsing_inv _ pd.det_pos.ne'.isUnit
  rw [← square_mul_one h1 hp hq]
  --> ⊢ ∑ i ∈ range nG, fU p i * fZ i q = ∑ k ∈ range nO, fUU p k * fEl nO k q
  simp only [fZ, fUU, mul_sum, sum_mul]
  --> ⊢ ∑ i ∈ range nG, ∑ i_1 ∈ range nO, fU p i * (fU i_1 i * fEl nO i_1 q) = ∑ k ∈ range nO, ∑ i ∈ range nG, fU p i * fU k i * fEl nO k q
  rw [sum_comm]; /-> ⊢ ∑ y ∈ range nO, ∑ x ∈ range nG, fU p x * (fU y x * fEl nO y q) = … -/ exact rcongr fun _ _ => rcongr fun _ _ => by ring
theorem fC_zero {i j : ℕ} (hi : i < nP) (hj : nP ≤ j) : fC i j = 0 := by simp [fC, hi, hj]
theorem fUC (hd : Dims.Facts) (h : Frame.Facts) {p : ℕ} (hp : p < nO) (j : ℕ) : ⅀ i < nG, fU p i * fC i j = dl p j := by
  obtain ⟨-, d1, d2, d3⟩ := hd.1
  --> d1 : nO ≤ nG;  d2 : nG ≤ nP;  d3 : nP ≤ nD
  by_cases hj : nP ≤ j
  --> hj : nP ≤ j
  · rw [sum_eq_zero fun i hi => by rw [fC_zero (by have := mem_range.1 hi; omega) hj, mul_zero]]
    --> ⊢ 0 = dl p j
    unfold dl; /-> ⊢ 0 = if p = j then 1 else 0 -/ rw [if_neg (by omega)]
  --> hj : ¬nP ≤ j
  · have : ⅀ i < nG, fU p i * fC i j = (⅀ i < nG, fU p i * fCt i j) + ⅀ q < nO, (⅀ i < nG, fU p i * fZ i q) * fRes q j := by
      simp only [sum_mul]; rw [sum_comm, ← sum_add_distrib]
      --> ⊢ ∑ i ∈ range nG, fU p i * fC i j = ∑ x ∈ range nG, (fU p x * fCt x j + ∑ x_1 ∈ range nO, fU p x * fZ x x_1 * fRes x_1 j)
      refine rcongr fun i hi => ?_
      --> i : ℕ;  hi : i < nG
      --> ⊢ fU p i * fC i j = fU p i * fCt i j + ∑ x ∈ range nO, fU p i * fZ i x * fRes x j
      simp only [fC, hj, and_false, if_false, hi, if_true, mul_add, mul_sum, mul_assoc]
    rw [this, rcongr (n := nO) fun q hq => by rw [fUZ h hp hq], sum_dl hp]; unfold fRes; /-> ⊢ ∑ i ∈ range nG, fU p i * fCt i j + (dl p j - ∑ k ∈ range nG, fU p k * fCt k j) = dl p j -/ ring
noncomputable def opT (x : ℕ → ℝ) (i : ℕ) : ℝ := f_pm i (x (gr i)) (x (gm (gr i)))
noncomputable def opV (x : ℕ → ℝ) (p : ℕ) : ℝ := ⅀ t < (fVn p), fV p t * x (fVi p t)
noncomputable def opM (x : ℕ → ℝ) (p : ℕ) : ℝ := ⅀ t < (fMn p), fM p t * x (fMi p t)
theorem gr_lt (h : Frame.Facts) {i : ℕ} (hi : i < nG) : gr i < nG := by
  unfold gr; split_ifs; /-> h✝ : gm i < i  ⊢ i < nG -/ exacts [hi, h.2.1 i hi]
theorem fU_op (h : Frame.Facts) (x : ℕ → ℝ) {p : ℕ} (hp : p < nO) : ⅀ i < nG, fU p i * x i = opM (opV (opT x)) p := by
  have a (j : ℕ) (hj : j < nG) : ⅀ i < nG, f_pm j (dl (gr j) i) (dl (gm (gr j)) i) * x i = opT x j := by
    have h1 := gr_lt h hj
    --> h1 : gr j < nG
    have h2 := h.2.1 _ h1
    --> h2 : gm (gr j) < nG
    unfold opT f_pm; /-> ⊢ ∑ i ∈ range nG, (if gm j < j then dl (gr j) i - dl (gm (gr j)) i else dl (gr j) i + dl (gm (gr j)) i) * x i = if gm j < j then x (gr j) - x (gm (gr j)) else x (gr j) + x (gm (gr j)) -/ split_ifs <;> simp only [add_mul, sub_mul, sum_add_distrib, sum_sub_distrib, sum_dl h1, sum_dl h2]
  have b (q : ℕ) (hq : q < nO) : ⅀ i < nG, fU1 q i * x i = opV (opT x) q := by
    simp only [fU1, sum_mul, opV]; rw [sum_comm]
    --> ⊢ ∑ y ∈ range (fVn q), ∑ x_1 ∈ range nG, fV q y * f_pm (fVi q y) (dl (gr (fVi q y)) x_1) (dl (gm (gr (fVi q y))) x_1) * x x_1 = ∑ t ∈ range (fVn q), fV q t * opT x (fVi q t)
    refine rcongr fun t ht => ?_
    --> t : ℕ;  ht : t < fVn q
    --> ⊢ ∑ x_1 ∈ range nG, fV q t * f_pm (fVi q t) (dl (gr (fVi q t)) x_1) (dl (gm (gr (fVi q t))) x_1) * x x_1 = fV q t * opT x (fVi q t)
    rw [← a _ ((h.2.2.1 q hq).1 t ht), mul_sum]; /-> ⊢ … = ∑ i ∈ range nG, fV q t * (f_pm (fVi q t) (dl (gr (fVi q t)) i) (dl (gm (gr (fVi q t))) i) * x i) -/ simp only [mul_assoc]
  simp only [fU, sum_mul, opM]; rw [sum_comm]
  --> ⊢ ∑ y ∈ range (fMn p), ∑ x_1 ∈ range nG, fM p y * fU1 (fMi p y) x_1 * x x_1 = ∑ t ∈ range (fMn p), fM p t * opV (opT x) (fMi p t)
  refine rcongr fun t ht => ?_
  --> t : ℕ;  ht : t < fMn p
  --> ⊢ ∑ x_1 ∈ range nG, fM p t * fU1 (fMi p t) x_1 * x x_1 = fM p t * opV (opT x) (fMi p t)
  rw [← b _ ((h.2.2.1 p hp).2 t ht), mul_sum]; /-> ⊢ ∑ x_1 ∈ range nG, fM p t * fU1 (fMi p t) x_1 * x x_1 = ∑ i ∈ range nG, fM p t * (fU1 (fMi p t) i * x i) -/ simp only [mul_assoc]
theorem psd_strict {n : ℕ} {A : ℕ → ℕ → ℝ} {η : ℝ} (hη : 0 < η) (h : psd n fun i j => A i j - η * dl i j) (x : ℕ → ℝ)
    (hx : ⅀ i j < n, x i * A i j * x j ≤ 0) : ∀ i < n, x i = 0 := by
  have h1 := h x
  have e : ⅀ i j < n, x i * (A i j - η * dl i j) * x j = (⅀ i j < n, x i * A i j * x j) - η * ⅀ i < n, x i ^ 2 := by
    rw [mul_sum, ← sum_sub_distrib]; refine rcongr fun i hi => ?_
    --> i : ℕ;  hi : i < n
    --> ⊢ ∑ j ∈ range n, x i * (A i j - η * dl i j) * x j = ∑ j ∈ range n, x i * A i j * x j - η * x i ^ 2
    rw [show η * x i ^ 2 = ⅀ j < n, dl i j * (η * x i * x j) by rw [sum_dl hi]; ring, ← sum_sub_distrib]
    --> ⊢ … = ∑ x_1 ∈ range n, (x i * A i x_1 * x x_1 - dl i x_1 * (η * x i * x x_1))
    exact rcongr fun _ _ => by ring
  rw [e] at h1
  have : ⅀ i < n, x i ^ 2 = 0 := le_antisymm (nonpos_of_mul_nonpos_right (by linarith) hη) (sum_nonneg fun _ _ => sq_nonneg _)
  intro i hi
  --> i : ℕ;  hi : i < n
  simpa using (sum_eq_zero_iff_of_nonneg fun _ _ => sq_nonneg _).1 this i (mem_range.2 hi)
theorem Pr.int (g h : Pr) : Integrable fun y => g.f y * h.f y := g.rapid.memLp.integrable_mul h.rapid.memLp
structure IsFrame (e : ℕ → Space → ℝ) : Prop where
  rapid : ∀ p, Rapid (e p)
  gram : psd nP fun p q => dl p q - ∫ y, e p y * e q y
  exp : ∀ i < nD, ∀ y, (gP i).f y = ⅀ p < nD, fC i p * e p y
  op : ∀ p < nO, ∀ y, e p y = opM (opV (opT fun i => (gP i).f y)) p
theorem exists_frame (hd : Dims.Facts) (h : Frame.Facts) : ∃ e, IsFrame e := by
  obtain ⟨-, d1, d2, d3⟩ := hd.1
  --> d1 : nO ≤ nG;  d2 : nG ≤ nP;  d3 : nP ≤ nD
  have cc (i j : ℕ) : fCC (max i j) (min i j) = ⅀ k < nD, fC i k * fC j k := by
    unfold fCC; rw [if_pos (by omega)]
    --> ⊢ ∑ k ∈ range nD, fC (max i j) k * fC (min i j) k = ∑ k ∈ range nD, fC i k * fC j k
    rcases le_total i j with l | l
    --> l : i ≤ j
    · simp only [max_eq_right l, min_eq_left l, mul_comm]
    --> l : j ≤ i
    · simp only [max_eq_left l, min_eq_right l]
  have hp := h.2.2.2.2.1
  --> hp : psd nD fun i j => fCC (max i j) (min i j) - gS i j - 1e-18 * dl i j
  simp only [cc] at hp
  --> hp : psd nD fun i j => ∑ k ∈ range nD, fC i k * fC j k - gS i j - 1e-18 * dl i j
  have hS : psd nD gS := psd_congr (psd_moments (μ := volume) (w := fun _ => 1) (f := fun i => (gP i).f) (n := nD) (fun _ => zero_le_one)
    (fun i _ j _ => by simpa using Pr.int _ _)) fun i _ j _ => by simp only [one_mul, Pr.int_f, gS_eq]
  have hu : IsUnit (square nD fC) := by
    rw [← Matrix.vecMul_injective_iff_isUnit]
    --> ⊢ Function.Injective fun v => Matrix.vecMul v (square nD fC)
    refine (injective_iff_map_eq_zero (square nD fC).vecMulLinear).2 fun v hv => ?_
    --> v : Fin nD → ℝ;  hv : (square nD fC).vecMulLinear v = 0  ⊢ v = 0
    let x : ℕ → ℝ := fun i => if h : i < nD then v ⟨i, h⟩ else 0
    have hx (k : ℕ) (hk : k < nD) : ⅀ i < nD, x i * fC i k = 0 := by
      simpa [x, Finset.sum_range, Matrix.vecMul, dotProduct, square] using congrFun hv ⟨k, hk⟩
    have e : ⅀ i j < nD, x i * (⅀ k < nD, fC i k * fC j k) * x j = ⅀ k < nD, (⅀ i < nD, x i * fC i k) * ⅀ i < nD, x i * fC i k := by
      simp only [mul_sum, sum_mul]; /-> ⊢ ∑ x_1 ∈ range nD, ∑ x_2 ∈ range nD, ∑ i ∈ range nD, x x_1 * (fC x_1 i * fC x_2 i) * x x_2 = ∑ x_1 ∈ range nD, ∑ x_2 ∈ range nD, ∑ i ∈ range nD, x i * fC i x_1 * (x x_2 * fC x_2 x_1) -/ sring
    have := psd_strict (by norm_num) hp x (by
      --> ⊢ ∑ i ∈ range nD, ∑ j ∈ range nD, x i * (∑ k ∈ range nD, fC i k * fC j k - gS i j) * x j ≤ 0
      simp only [mul_sub, sub_mul, sum_sub_distrib]
      --> ⊢ ∑ x_1 ∈ range nD, ∑ x_2 ∈ range nD, (x x_1 * ∑ k ∈ range nD, fC x_1 k * fC x_2 k) * x x_2 - ∑ x_1 ∈ range nD, ∑ x_2 ∈ range nD, x x_1 * gS x_1 x_2 * x x_2 ≤ 0
      rw [e, sum_eq_zero fun k hk => by rw [hx k (mem_range.1 hk), mul_zero]]
      --> ⊢ 0 - ∑ x_1 ∈ range nD, ∑ x_2 ∈ range nD, x x_1 * gS x_1 x_2 * x x_2 ≤ 0
      linarith [hS x])
    --> this : ∀ i < nD, x i = 0
    funext i; /-> i : Fin nD  ⊢ v i = 0 i -/ simpa [x] using this i i.2
  obtain ⟨I, hI⟩ := hu.exists_right_inv
  --> I : Matrix (Fin nD) (Fin nD) ℝ;  hI : square nD fC * I = 1
  let J : ℕ → ℕ → ℝ := fun i j => if h : i < nD ∧ j < nD then I ⟨i, h.1⟩ ⟨j, h.2⟩ else 0
  have hJ : I = square nD J := by ext i j; /-> i j : Fin nD  ⊢ I i j = square nD J i j -/ simp [square, J]
  clear_value J
  rw [hJ] at hI
  --> hI : square nD fC * square nD J = 1
  have hI' := mul_eq_one_comm.1 hI
  --> hI' : square nD J * square nD fC = 1
  have ex (i : ℕ) (hi : i < nD) (y : Space) : (gP i).f y = ⅀ p < nD, fC i p * ⅀ j < nD, J p j * (gP j).f y := by
    simp only [mul_sum, ← mul_assoc]; rw [sum_comm, ← sum_dl hi fun j => (gP j).f y]
    --> ⊢ ∑ q ∈ range nD, dl i q * (gP q).f y = ∑ y_1 ∈ range nD, ∑ x ∈ range nD, fC i x * J x y_1 * (gP y_1).f y
    exact rcongr fun j hj => by rw [← sum_mul, square_mul_one hI hi hj]
  refine ⟨fun p y => ⅀ j < nD, J p j * (gP j).f y, fun p => ?_, ?_, ex, fun p hp y => ?_⟩
  --> p : ℕ  ⊢ Rapid fun y => ∑ j ∈ range nD, J p j * (gP j).f y
  · have := fun j => (gP j).rapid
    --> this : ∀ (j : ℕ), Rapid (gP j).f
    fun_prop
  --> ⊢ psd nP fun p q => dl p q - ∫ (y : Space), (∑ j ∈ range nD, J p j * (gP j).f y) * ∑ j ∈ range nD, J q j * (gP j).f y
  · have h0 : psd nD fun i j => (⅀ k < nD, fC i k * fC j k) - gS i j := by
      refine psd_congr (psd_add hp (psd_mul (t := 0.000000000000000001) (by norm_num) (psd_gram nD (range nD) dl))) fun i hi j _ => ?_
      --> i : ℕ;  hi : i < nD;  j : ℕ;  x✝ : j < nD
      --> ⊢ … - 1e-18 * dl i j + 1e-18 * ∑ a ∈ range nD, dl i a * dl j a = ∑ k ∈ range nD, fC i k * fC j k - gS i j
      rw [sum_dl hi, dl_comm j]; /-> ⊢ … + 1e-18 * dl i j = … -/ norm_num
    refine psd_congr (psd_conj h0 nP J) fun p hp q hq => ?_
    --> p : ℕ;  hp : p < nP;  q : ℕ;  hq : q < nP
    --> ⊢ ∑ i ∈ range nD, ∑ j ∈ range nD, J p i * (∑ k ∈ range nD, fC i k * fC j k - gS i j) * J q j = …
    rw [integral_sum_mul_sum _ _ _ _ fun _ _ _ _ => Pr.int _ _]
    --> ⊢ … = dl p q - ∑ i ∈ range nD, ∑ j ∈ range nD, (J p i * ∫ (x : Space), (gP i).f x * (gP j).f x) * J q j
    simp only [mul_sub, sub_mul, sum_sub_distrib, Pr.int_f, gS_eq]
    --> ⊢ ∑ x ∈ range nD, ∑ x_1 ∈ range nD, (J p x * ∑ k ∈ range nD, fC x k * fC x_1 k) * J q x_1 - ∑ x ∈ range nD, ∑ x_1 ∈ range nD, J p x * (gP x).S (gP x_1) * J q x_1 = dl p q - ∑ x ∈ range nD, ∑ x_1 ∈ range nD, J p x * (gP x).S (gP x_1) * J q x_1
    refine congrArg₂ (· - ·) ?_ (rcongr fun _ _ => rcongr fun _ _ => by ring)
    --> ⊢ ∑ x ∈ range nD, ∑ x_1 ∈ range nD, (J p x * ∑ k ∈ range nD, fC x k * fC x_1 k) * J q x_1 = dl p q
    have : dl p q = ⅀ k < nD, (⅀ i < nD, J p i * fC i k) * ⅀ i < nD, J q i * fC i k := by
      rw [rcongr fun k hk => by rw [square_mul_one hI' (by omega) hk, square_mul_one hI' (by omega) hk], sum_dl (by omega), dl_comm]
    rw [this]; simp only [mul_sum, sum_mul]; /-> ⊢ ∑ x ∈ range nD, ∑ x_1 ∈ range nD, ∑ i ∈ range nD, J p x * (fC x i * fC x_1 i) * J q x_1 = ∑ x ∈ range nD, ∑ x_1 ∈ range nD, ∑ i ∈ range nD, J p i * fC i x * (J q x_1 * fC x_1 x) -/ sring
  --> p : ℕ;  hp : p < nO;  y : Space
  --> ⊢ ∑ j ∈ range nD, J p j * (gP j).f y = opM (opV (opT fun i => (gP i).f y)) p
  · rw [← fU_op h _ hp, rcongr (n := nG) fun i hi => by rw [ex i (by omega) y, mul_sum], sum_comm]
    --> ⊢ ∑ j ∈ range nD, J p j * (gP j).f y = ∑ y_1 ∈ range nD, ∑ x ∈ range nG, fU p x * (fC x y_1 * ∑ j ∈ range nD, J y_1 j * (gP j).f y)
    rw [← sum_dl (show p < nD by omega) fun p => ⅀ j < nD, J p j * (gP j).f y]
    --> ⊢ ∑ q ∈ range nD, dl p q * ∑ j ∈ range nD, J q j * (gP j).f y = …
    refine rcongr fun j _ => ?_
    --> j : ℕ;  x✝ : j < nD
    --> ⊢ dl p j * ∑ j_1 ∈ range nD, J j j_1 * (gP j_1).f y = ∑ x ∈ range nG, fU p x * (fC x j * ∑ j_1 ∈ range nD, J j j_1 * (gP j_1).f y)
    rw [← fUC hd h hp j, sum_mul]; /-> ⊢ ∑ i ∈ range nG, fU p i * fC i j * … = … -/ simp only [mul_assoc]
end
end

-- Module Aq
section

end

-- Module Core
section
section
open Numerics Finset RealInnerProductSpace
set_option maxHeartbeats 200000
structure Mdl (V : Type) [SeminormedAddCommGroup V] [InnerProductSpace ℝ V] where
  a : ℕ → Module.End ℝ V
  c : ℕ → Module.End ℝ V
  N : Module.End ℝ V
  vac : V
  adj : ∀ p u w, ⟪c p u, w⟫ = ⟪u, a p w⟫
  aa : ∀ p q u, a p (a q u) = -a q (a p u)
  ac : ∀ p q u, a p (c q u) = dl p q • u - c q (a p u)
  Na : ∀ p u, N (a p u) = a p (N u) - a p u
  Nc : ∀ p u, N (c p u) = c p (N u) + c p u
  Nvac : N vac = 0
  bes : ∀ n u, ⅀ p < n, ⟪a p u, a p u⟫ ≤ ⟪u, N u⟫
  avac : ∀ p, a p vac = 0
  nvac : ⟪vac, vac⟫ = 1
  zero : ∀ u, N u = 0 → ∃ x : ℝ, u = x • vac
noncomputable def foldH (e : ℝ) (A : ℕ → ℕ → ℝ) (W : ℕ → ℕ → ℕ → ℕ → ℝ) (p q r s : ℕ) : ℝ :=
  asym (fun p q r s => (e / 12 * dl p r + A p r / 3) * dl q s) p q r s + W p q r s
namespace Mdl
variable {V : Type} [SeminormedAddCommGroup V] [InnerProductSpace ℝ V] (m : Mdl V) {u v : V} {n N : ℕ}
theorem lower {k l : ℝ} (h : m.N u = k • u) (p) (e : k - 1 = l := by norm_num) : m.N (m.a p u) = l • m.a p u := by
  rw [m.Na, h, map_smul, ← e]; /-> ⊢ k • (m.a p) u - (m.a p) u = (k - 1) • (m.a p) u -/ module
theorem bes' {k : ℝ} (h : m.N u = k • u) (n) : ⅀ p < n, ⟪m.a p u, m.a p u⟫ ≤ k * ⟪u, u⟫ := by
  have := m.bes n u; /-> this : ∑ p ∈ range n, ⟪(m.a p) u, (m.a p) u⟫ ≤ ⟪u, m.N u⟫ -/ rwa [h, real_inner_smul_right] at this
theorem adj' (p u w) : ⟪u, m.c p w⟫ = ⟪m.a p u, w⟫ := by rw [real_inner_comm, m.adj, real_inner_comm]
theorem cc (p q u v) : ⟪m.c p u, m.c q v⟫ = dl p q * ⟪u, v⟫ - ⟪m.a q u, m.a p v⟫ := by
  rw [m.adj, m.ac, inner_sub_right, real_inner_smul_right, m.adj']
def g1 (u v : V) (p q : ℕ) : ℝ := ⟪m.a p u, m.a q v⟫
def g2 (u v : V) (p q r s : ℕ) : ℝ := ⟪m.a q (m.a p u), m.a s (m.a r v)⟫
def t (v : V) (i j k l : ℕ) : ℝ := ⟪m.vac, m.a l (m.a k (m.a j (m.a i v)))⟫
theorem alt3 (v : V) : Alt3 fun j k l => ⟪m.vac, m.a l (m.a k (m.a j v))⟫ :=
  ⟨fun i j k => by beta_reduce; rw [m.aa j i]; simp, fun i j k => by beta_reduce; rw [m.aa k j]; /-> ⊢ ⟪m.vac, -(m.a j) ((m.a k) ((m.a i) v))⟫ = -⟪m.vac, (m.a j) ((m.a k) ((m.a i) v))⟫ -/ simp⟩
theorem alt (v : V) : Alt4 (m.t v) := ⟨fun i j k l => by unfold t; rw [m.aa j i]; simp, fun i => m.alt3 _⟩
theorem t_sub (u v : V) (i j k l) : m.t (u - v) i j k l = m.t u i j k l - m.t v i j k l := by simp [t, inner_sub_right]
def up (n : ℕ) (w : ℕ → V) : V := ⅀ p < n, m.c p (w p)
theorem up_smul (n) (k : ℝ) (w : ℕ → V) : m.up n (fun p => k • w p) = k • m.up n w := by simp [up, smul_sum]
theorem up_neg (n) (w : ℕ → V) : m.up n (fun p => -w p) = -m.up n w := by simp [up]
theorem up_zero (n) : m.up n (fun _ => 0) = 0 := by simp [up]
theorem a_up (p n w) : m.a p (m.up n w) = (if p < n then w p else 0) - m.up n fun q => m.a p (w q) := by
  simp [up, m.ac, dl]
theorem inner_up (n w v) : ⟪m.up n w, v⟫ = ⅀ p < n, ⟪w p, m.a p v⟫ := by simp [up, sum_inner, m.adj]
theorem N_up {w : ℕ → V} {k : ℝ} (h : ∀ p, m.N (w p) = (k - 1) • w p) : m.N (m.up n w) = k • m.up n w := by
  simp only [up, map_sum, m.Nc, h, map_smul, smul_sum]; /-> ⊢ ∑ x ∈ range n, ((k - 1) • (m.c x) (w x) + (m.c x) (w x)) = ∑ x ∈ range n, k • (m.c x) (w x) -/ exact rcongr fun _ _ => by module
def cr1 (n : ℕ) (x : ℕ → ℝ) : V := m.up n fun p => x p • m.vac
def cr2 (n : ℕ) (x : ℕ → ℕ → ℝ) : V := m.up n fun p => m.cr1 n (x p)
def cr3 (n : ℕ) (x : ℕ → ℕ → ℕ → ℝ) : V := m.up n fun p => m.cr2 n (x p)
noncomputable def cr4 (n : ℕ) (x : ℕ → ℕ → ℕ → ℕ → ℝ) : V := (1 / 24 : ℝ) • m.up n fun p => m.cr3 n (x p)
theorem a_cr1 {p} (h : p < n) (x) : m.a p (m.cr1 n x) = x p • m.vac := by simp [cr1, a_up, h, m.avac, up_zero]
theorem a_cr2 {p x} (h : p < n) (hx : Alt2 x) : m.a p (m.cr2 n x) = (2 : ℝ) • m.cr1 n (x p) := by
  simp only [cr2, a_up, h, m.a_cr1 h, if_true]; simp only [cr1, fun q => hx q p, neg_smul, up_neg]; /-> ⊢ ((m.up n fun p_1 => x p p_1 • m.vac) - -m.up n fun p_1 => x p p_1 • m.vac) = 2 • m.up n fun p_1 => x p p_1 • m.vac -/ module
theorem a_cr3 {p x} (h : p < n) (hx : Alt3 x) : m.a p (m.cr3 n x) = (3 : ℝ) • m.cr2 n (x p) := by
  simp only [cr3, a_up, h, m.a_cr2 h (hx.2 _), if_true, up_smul]; simp only [cr2, cr1, fun q => hx.1 q p, neg_smul, up_neg]; /-> ⊢ ((m.up n fun p_1 => m.up n fun p_2 => x p p_1 p_2 • m.vac) - 2 • -m.up n fun p_1 => m.up n fun p_2 => x p p_1 p_2 • m.vac) = 3 • m.up n fun p_1 => m.up n fun p_2 => x p p_1 p_2 • m.vac -/ module
theorem a_cr4 {p x} (h : p < n) (hx : Alt4 x) : m.a p (m.cr4 n x) = (1 / 6 : ℝ) • m.cr3 n (x p) := by
  simp only [cr4, map_smul, a_up, h, m.a_cr3 h (hx.2 _), if_true, up_smul]; simp only [cr3, cr2, cr1, fun q => hx.1 q p, neg_smul, up_neg]; /-> ⊢ (1 / 24) • ((m.up n fun p_1 => m.up n fun p_2 => m.up n fun p_3 => x p p_1 p_2 p_3 • m.vac) - 3 • -m.up n fun p_1 => m.up n fun p_2 => m.up n fun p_3 => x p p_1 p_2 p_3 • m.vac) = (1 / 6) • m.up n fun p_1 => m.up n fun p_2 => m.up n fun p_3 => x p p_1 p_2 p_3 • m.vac -/ module
theorem N_cr4 (n x) : m.N (m.cr4 n x) = (4 : ℝ) • m.cr4 n x := by
  rw [cr4, map_smul, smul_comm]; congr 1
  --> ⊢ m.N (m.up n fun p => m.cr3 n (x p)) = 4 • m.up n fun p => m.cr3 n (x p)
  exact m.N_up fun _ => m.N_up fun _ => m.N_up fun _ => m.N_up fun _ => by norm_num [m.Nvac]
theorem t_cr4 {x} (hx : Alt4 x) {i j k l} (hi : i < j) (hj : j < k) (hk : k < l) : m.t (m.cr4 n x) i j k l = if l < n then x i j k l else 0 := by
  split_ifs with h
  --> h : l < n  ⊢ m.t (m.cr4 n x) i j k l = x i j k l
  · simp only [t, m.a_cr4 (show i < n by omega) hx, map_smul, m.a_cr3 (show j < n by omega) (hx.2 _), m.a_cr2 (show k < n by omega) ((hx.2 _).2 _), m.a_cr1 h, real_inner_smul_right, m.nvac]; /-> ⊢ 1 / 6 * (3 * (2 * (x i j k l * 1))) = x i j k l -/ ring
  --> h : ¬l < n  ⊢ m.t (m.cr4 n x) i j k l = 0
  · have : m.a l (m.cr4 n x) = 0 := by simp [cr4, cr3, cr2, cr1, a_up, h, m.avac, up_zero]
    rw [(m.alt _).swap, (m.alt _).1]; /-> ⊢ -m.t (m.cr4 n x) l k i j = 0 -/ simp [t, this]
theorem g0_cr4 (x v) : ⟪m.cr4 n x, v⟫ = ⅀ i j k l < n, 1 / 24 * (x i j k l * m.t v i j k l) := by
  simp only [cr4, cr3, cr2, cr1, inner_up, real_inner_smul_left, mul_sum, t]
theorem g1_cr4 {p x} (h : p < n) (hx : Alt4 x) (v q) : m.g1 (m.cr4 n x) v p q = ⅀ j k l < n, 1 / 6 * (x p j k l * m.t v q j k l) := by
  simp only [g1, m.a_cr4 h hx, cr3, cr2, cr1, inner_up, real_inner_smul_left, mul_sum, t]
theorem g2_cr4 {p q x} (h : p < n) (hq : q < n) (hx : Alt4 x) (v r s) : m.g2 (m.cr4 n x) v p q r s = ⅀ k l < n, x p q k l / 2 * m.t v r s k l := by
  simp only [g2, m.a_cr4 h hx, map_smul, m.a_cr3 hq (hx.2 _), cr2, cr1, inner_up, real_inner_smul_left, t]; /-> ⊢ 1 / 6 * (3 * ∑ x_1 ∈ range n, ∑ x_2 ∈ range n, x p q x_1 x_2 * ⟪m.vac, (m.a x_2) ((m.a x_1) ((m.a s) ((m.a r) v)))⟫) = ∑ k ∈ range n, ∑ l ∈ range n, x p q k l / 2 * ⟪m.vac, (m.a l) ((m.a k) ((m.a s) ((m.a r) v)))⟫ -/ sring
theorem g2_split (u v n) (T : ℕ → ℕ → ℕ → ℕ → ℝ) : ⅀ p q r s < n, T p q r s * m.g2 u v p q r s = S2 n fun p q => S2 n fun r s => asym T p q r s * m.g2 u v p q r s :=
  split_pairs (fun p q r s => by unfold g2; rw [m.aa q p]; simp) (fun p q r s => by unfold g2; rw [m.aa s r]; simp) n T
def H2 (n : ℕ) (e : ℝ) (A : ℕ → ℕ → ℝ) (W : ℕ → ℕ → ℕ → ℕ → ℝ) (u v : V) : ℝ :=
  e * ⟪u, v⟫ + (⅀ p q < n, A p q * m.g1 u v p q) + S2 n fun p q => S2 n fun r s => W p q r s * m.g2 u v p q r s
theorem S2_comm (n) (f : ℕ → ℕ → ℕ → ℕ → ℝ) : (S2 n fun p q => S2 n fun r s => f p q r s) = S2 n fun r s => S2 n fun p q => f p q r s := by
  have k (g : ℕ → ℕ → ℝ) : S2 n g = ∑ x ∈ (range n).sigma range, g x.2 x.1 := by rw [S2, sum_sigma]
  simp only [k]; /-> ⊢ ∑ x ∈ (range n).sigma range, ∑ x_1 ∈ (range n).sigma range, f x.snd x.fst x_1.snd x_1.fst = ∑ x ∈ (range n).sigma range, ∑ x_1 ∈ (range n).sigma range, f x_1.snd x_1.fst x.snd x.fst -/ exact sum_comm
theorem H2_cr4 {x} (hx : Alt4 x) (e A W v) : m.H2 n e A W (m.cr4 n x) v =
    S4 n fun i j k l => six (fun r s k l => S2 n fun p q => foldH e A W p q r s * x p q k l) i j k l * m.t v i j k l := by
  have h1 : e * ⟪m.cr4 n x, v⟫ + (⅀ p q < n, A p q * m.g1 (m.cr4 n x) v p q) = ⅀ p q r s < n, (e / 12 * dl p r + A p r / 3) * dl q s * m.g2 (m.cr4 n x) v p q r s := by
    rw [g0_cr4, mul_sum, ← sum_add_distrib]; refine rcongr fun p hp => ?_
    --> p : ℕ;  hp : p < n
    --> ⊢ e * ∑ j ∈ range n, ∑ k ∈ range n, ∑ l ∈ range n, 1 / 24 * (x p j k l * m.t v p j k l) + … = …
    trans ⅀ q < n, (e / 12 * (⅀ k l < n, x p q k l / 2 * m.t v p q k l) + ⅀ r < n, A p r / 3 * ⅀ k l < n, x p q k l / 2 * m.t v r q k l)
    --> ⊢ … = ∑ q ∈ range n, (e / 12 * ∑ k ∈ range n, ∑ l ∈ range n, x p q k l / 2 * m.t v p q k l + ∑ r ∈ range n, A p r / 3 * ∑ k ∈ range n, ∑ l ∈ range n, x p q k l / 2 * m.t v r q k l)
    · simp only [m.g1_cr4 hp hx, sum_add_distrib]; refine congrArg₂ (· + ·) ?_ ?_
      --> ⊢ … = ∑ x_1 ∈ range n, e / 12 * ∑ k ∈ range n, ∑ l ∈ range n, x p x_1 k l / 2 * m.t v p x_1 k l
      · sring
      --> ⊢ ∑ x_1 ∈ range n, A p x_1 * ∑ j ∈ range n, ∑ k ∈ range n, ∑ l ∈ range n, 1 / 6 * (x p j k l * m.t v x_1 j k l) = ∑ x_1 ∈ range n, ∑ r ∈ range n, A p r / 3 * ∑ k ∈ range n, ∑ l ∈ range n, x p x_1 k l / 2 * m.t v r x_1 k l
      · simp only [mul_sum]; refine Eq.trans sum_comm ?_; /-> ⊢ ∑ y ∈ range n, ∑ x_1 ∈ range n, ∑ x_2 ∈ range n, ∑ i ∈ range n, A p x_1 * (1 / 6 * (x p y x_2 i * m.t v x_1 y x_2 i)) = ∑ x_1 ∈ range n, ∑ x_2 ∈ range n, ∑ x_3 ∈ range n, ∑ i ∈ range n, A p x_2 / 3 * (x p x_1 x_3 i / 2 * m.t v x_2 x_1 x_3 i) -/ sperm
    --> ⊢ ∑ q ∈ range n, (e / 12 * ∑ k ∈ range n, ∑ l ∈ range n, x p q k l / 2 * m.t v p q k l + ∑ r ∈ range n, A p r / 3 * ∑ k ∈ range n, ∑ l ∈ range n, x p q k l / 2 * m.t v r q k l) = …
    · refine rcongr fun q hq => ?_
      --> q : ℕ;  hq : q < n
      --> ⊢ e / 12 * ∑ k ∈ range n, ∑ l ∈ range n, x p q k l / 2 * m.t v p q k l + ∑ r ∈ range n, A p r / 3 * ∑ k ∈ range n, ∑ l ∈ range n, x p q k l / 2 * m.t v r q k l = ∑ r ∈ range n, ∑ s ∈ range n, (e / 12 * dl p r + A p r / 3) * dl q s * m.g2 (m.cr4 n x) v p q r s
      simp only [mul_assoc, ← mul_sum, sum_dl hq, add_mul, sum_add_distrib, sum_dl hp, m.g2_cr4 hp hq hx]
  rw [H2, h1, g2_split, ← split22 (m.alt v)]
  --> ⊢ ((S2 n fun p q => S2 n fun r s => asym (fun p q r s => (e / 12 * dl p r + A p r / 3) * dl q s) p q r s * m.g2 (m.cr4 n x) v p q r s) + S2 n fun p q => S2 n fun r s => W p q r s * m.g2 (m.cr4 n x) v p q r s) = S2 n fun p q => S2 n fun r s => (S2 n fun p_1 q_1 => foldH e A W p_1 q_1 p q * x p_1 q_1 r s) * m.t v p q r s
  trans S2 n fun p q => S2 n fun r s => S2 n fun k l => foldH e A W p q r s * x p q k l * m.t v r s k l
  --> ⊢ … = S2 n fun p q => S2 n fun r s => S2 n fun k l => foldH e A W p q r s * x p q k l * m.t v r s k l
  · simp only [← S2_add, ← add_mul]
    --> ⊢ (S2 n fun p q => S2 n fun p_1 q_1 => (asym … p q p_1 q_1 + W p q p_1 q_1) * m.g2 (m.cr4 n x) v p q p_1 q_1) = …
    refine S2_congr fun p q hp hq => S2_congr fun r s _ _ => ?_
    --> p q : ℕ;  hp : p < q;  hq : q < n;  r s : ℕ;  x✝¹ : r < s;  x✝ : s < n
    --> ⊢ (asym … p q r s + W p q r s) * m.g2 (m.cr4 n x) v p q r s = …
    rw [m.g2_cr4 (hp.trans hq) hq hx, split11 (((m.alt v).2 r).2 s)]
    --> ⊢ (… * S2 n fun i j => (x p q i j / 2 - x p q j i / 2) * m.t v r s i j) = …
    simp only [S2, mul_sum]
    --> ⊢ ∑ x_1 ∈ range n, ∑ i ∈ range x_1, … * ((x p q i x_1 / 2 - x p q x_1 i / 2) * m.t v r s i x_1) = ∑ x_1 ∈ range n, ∑ x_2 ∈ range x_1, foldH e A W p q r s * x p q x_2 x_1 * m.t v r s x_2 x_1
    exact rcongr fun l _ => rcongr fun k _ => by rw [(hx.2 p).2 q l k, foldH]; /-> l : ℕ;  x✝¹ : l < n;  k : ℕ;  x✝ : k < l  ⊢ … * ((x p q k l / 2 - -x p q k l / 2) * m.t v r s k l) = (asym (fun p q r s => (e / 12 * dl p r + A p r / 3) * dl q s) p q r s + W p q r s) * x p q k l * m.t v r s k l -/ ring
  --> ⊢ (S2 n fun p q => S2 n fun r s => S2 n fun k l => foldH e A W p q r s * x p q k l * m.t v r s k l) = …
  · rw [S2_comm]; refine S2_congr fun r s _ _ => ?_
    --> r s : ℕ;  x✝¹ : r < s;  x✝ : s < n
    --> ⊢ (S2 n fun p q => …) = S2 n fun r_1 s_1 => (S2 n fun p q => foldH e A W p q r s * x p q r_1 s_1) * m.t v r s r_1 s_1
    rw [S2_comm]; /-> ⊢ (S2 n fun r_1 s_1 => S2 n fun p q => foldH e A W p q r s * x p q r_1 s_1 * m.t v r s r_1 s_1) = … -/ simp only [S2, sum_mul]
theorem H2_add {A W} (hA : ∀ p q, A p q = A q p) (hW : ∀ p q r s, W p q r s = W r s p q) (e u v) :
    m.H2 n e A W (u + v) (u + v) = m.H2 n e A W u u + 2 * m.H2 n e A W u v + m.H2 n e A W v v := by
  have : m.H2 n e A W v u = m.H2 n e A W u v := by
    unfold H2; rw [real_inner_comm, sum_comm, S2_comm]; congr 1
    --> ⊢ e * ⟪u, v⟫ + ∑ y ∈ range n, ∑ x ∈ range n, A x y * m.g1 v u x y = e * ⟪u, v⟫ + ∑ p ∈ range n, ∑ q ∈ range n, A p q * m.g1 u v p q
    · congr 1; /-> ⊢ ∑ y ∈ range n, ∑ x ∈ range n, A x y * m.g1 v u x y = ∑ p ∈ range n, ∑ q ∈ range n, A p q * m.g1 u v p q -/ exact rcongr fun p _ => rcongr fun q _ => by rw [hA, g1, g1, real_inner_comm]
    --> ⊢ (S2 n fun r s => S2 n fun p q => W p q r s * m.g2 v u p q r s) = S2 n fun p q => S2 n fun r s => W p q r s * m.g2 u v p q r s
    · exact S2_congr fun p q _ _ => S2_congr fun r s _ _ => by rw [hW, g2, g2, real_inner_comm]
  simp only [H2, g1, g2, map_add, inner_add_left, inner_add_right, mul_add, sum_add_distrib, S2_add] at this ⊢
  --> this : (e * ⟪v, u⟫ + ∑ p ∈ range n, ∑ q ∈ range n, A p q * ⟪(m.a p) v, (m.a q) u⟫ + S2 n fun p q => S2 n fun r s => W p q r s * ⟪(m.a q) ((m.a p) v), (m.a s) ((m.a r) u)⟫) = e * ⟪u, v⟫ + ∑ p ∈ range n, ∑ q ∈ range n, A p q * ⟪(m.a p) u, (m.a q) v⟫ + S2 n fun p q => S2 n fun r s => W p q r s * ⟪(m.a q) ((m.a p) u), (m.a s) ((m.a r) v)⟫
  --> ⊢ (long)
  linarith
theorem a_le (p u) : ⟪m.a p u, m.a p u⟫ ≤ ⟪u, u⟫ := by
  have := m.cc p p u u; rw [dl_self] at this; /-> this : ⟪(m.c p) u, (m.c p) u⟫ = 1 * ⟪u, u⟫ - ⟪(m.a p) u, (m.a p) u⟫ -/ linarith [real_inner_self_nonneg (x := m.c p u)]
theorem hole_le {p q} (h : q ≠ p) (u) : ⟪m.a q u, m.a q u⟫ - ⟪m.a p (m.a q u), m.a p (m.a q u)⟫ ≤ ⟪u, u⟫ - ⟪m.a p u, m.a p u⟫ := by
  have := m.a_le q (m.c p u)
  --> this : ⟪(m.a q) ((m.c p) u), (m.a q) ((m.c p) u)⟫ ≤ ⟪(m.c p) u, (m.c p) u⟫
  rwa [m.ac, show dl q p = 0 by simp [dl, h], zero_smul, zero_sub, inner_neg_neg, m.cc, m.cc, dl_self, one_mul, one_mul] at this
theorem bonf (h : m.N u = (4 : ℝ) • u) {l} (hl : 2 < l) (ht : m.t u 0 1 2 l = 0) :
    m.g1 u u 0 0 + m.g1 u u 1 1 + m.g1 u u 2 2 + m.g1 u u l l ≤ 3 * ⟪u, u⟫ := by
  obtain ⟨x, hx⟩ := m.zero _ ((m.lower (l := 0) (m.lower (l := 1) (m.lower (l := 2) (m.lower (l := 3) h 0) 1) 2) l).trans (zero_smul _ _))
  --> x : ℝ;  hx : (m.a l) ((m.a 2) ((m.a 1) ((m.a 0) u))) = x • m.vac
  rw [t, hx, real_inner_smul_right, m.nvac, mul_one] at ht
  --> ht : x = 0
  have := m.hole_le (p := l) (q := 2) (by omega) (m.a 1 (m.a 0 u))
  --> this : ⟪(m.a 2) ((m.a 1) ((m.a 0) u)), (m.a 2) ((m.a 1) ((m.a 0) u))⟫ - ⟪(m.a l) ((m.a 2) ((m.a 1) ((m.a 0) u))), (m.a l) ((m.a 2) ((m.a 1) ((m.a 0) u)))⟫ ≤ ⟪(m.a 1) ((m.a 0) u), (m.a 1) ((m.a 0) u)⟫ - ⟪(m.a l) ((m.a 1) ((m.a 0) u)), (m.a l) ((m.a 1) ((m.a 0) u))⟫
  rw [hx, ht, zero_smul, inner_zero_left] at this
  --> this : ⟪(m.a 2) ((m.a 1) ((m.a 0) u)), (m.a 2) ((m.a 1) ((m.a 0) u))⟫ - 0 ≤ ⟪(m.a 1) ((m.a 0) u), (m.a 1) ((m.a 0) u)⟫ - ⟪(m.a l) ((m.a 1) ((m.a 0) u)), (m.a l) ((m.a 1) ((m.a 0) u))⟫
  unfold g1
  --> ⊢ ⟪(m.a 0) u, (m.a 0) u⟫ + ⟪(m.a 1) u, (m.a 1) u⟫ + ⟪(m.a 2) u, (m.a 2) u⟫ + ⟪(m.a l) u, (m.a l) u⟫ ≤ 3 * ⟪u, u⟫
  linarith [m.hole_le (p := l) (q := 1) (by omega) (m.a 0 u), m.hole_le (p := l) (q := 0) (by omega) u, m.hole_le (p := 2) (q := 1) (by omega) (m.a 0 u), m.hole_le (p := 2) (q := 0) (by omega) u, m.hole_le (p := 1) (q := 0) (by omega) u]
def Orth (u : V) : Prop := m.N u = (4 : ℝ) • u ∧ m.t u 0 1 2 3 = 0 ∧ m.t u 0 1 2 4 = 0
theorem orth_sub (h : m.N u = (4 : ℝ) • u) {x} (hx : Alt4 x) (hn : 4 < n) (h3 : x 0 1 2 3 = m.t u 0 1 2 3) (h4 : x 0 1 2 4 = m.t u 0 1 2 4) : m.Orth (u - m.cr4 n x) := by
  refine ⟨by rw [map_sub, h, N_cr4, smul_sub], ?_, ?_⟩ <;>
    rw [t_sub, m.t_cr4 hx (by omega) (by omega) (by omega), if_pos (by omega)] <;> linarith
theorem diag_le (hN : 4 < N) (d : ℝ) (β : ℕ → ℝ) (h : ∀ u, m.Orth u → 0 ≤ d * ⟪u, u⟫ + ⅀ p < N, β p * m.g1 u u p p) (hu : m.N u = (4 : ℝ) • u) :
    (S4 N fun i j k l => (d + β i + β j + β k + β l) * m.t u i j k l ^ 2) ≤ d * ⟪u, u⟫ + ⅀ p < N, β p * m.g1 u u p p := by
  have hx := m.alt u
  --> hx : Alt4 (m.t u)
  have h0 := h _ (m.orth_sub hu hx hN rfl rfl)
  --> h0 : 0 ≤ d * ⟪u - m.cr4 N (m.t u), u - m.cr4 N (m.t u)⟫ + ∑ p ∈ range N, β p * m.g1 (u - m.cr4 N (m.t u)) (u - m.cr4 N (m.t u)) p p
  have k (v) : d * ⟪m.cr4 N (m.t u), v⟫ + ⅀ p < N, β p * m.g1 (m.cr4 N (m.t u)) v p p = S4 N fun i j k l => (d + β i + β j + β k + β l) * m.t u i j k l * m.t v i j k l := by
    trans ⅀ i j k l < N, (d / 24 + β i / 6) * m.t u i j k l * m.t v i j k l
    --> ⊢ … = ∑ i ∈ range N, ∑ j ∈ range N, ∑ k ∈ range N, ∑ l ∈ range N, (d / 24 + β i / 6) * m.t u i j k l * m.t v i j k l
    · rw [g0_cr4, mul_sum, ← sum_add_distrib]; refine rcongr fun p hp => ?_
      --> p : ℕ;  hp : p < N
      --> ⊢ d * ∑ j ∈ range N, ∑ k ∈ range N, ∑ l ∈ range N, 1 / 24 * (m.t u p j k l * m.t v p j k l) + β p * m.g1 (m.cr4 N (m.t u)) v p p = ∑ j ∈ range N, ∑ k ∈ range N, ∑ l ∈ range N, (d / 24 + β p / 6) * m.t u p j k l * m.t v p j k l
      rw [m.g1_cr4 hp hx]; /-> ⊢ … + β p * ∑ j ∈ range N, ∑ k ∈ range N, ∑ l ∈ range N, 1 / 6 * (m.t u p j k l * m.t v p j k l) = … -/ smerge
    --> ⊢ ∑ i ∈ range N, ∑ j ∈ range N, ∑ k ∈ range N, ∑ l ∈ range N, (d / 24 + β i / 6) * m.t u i j k l * m.t v i j k l = …
    rw [split_pairs (m.alt v).1 fun p q => ((m.alt v).2 p).2 q, split22 (m.alt v)]
    --> ⊢ (S4 N fun i j k l => six (asym fun i j k l => (d / 24 + β i / 6) * m.t u i j k l) i j k l * m.t v i j k l) = …
    have : asym (fun i j k l => (d / 24 + β i / 6) * m.t u i j k l) = fun i j k l => (d / 6 + β i / 3 + β j / 3) * m.t u i j k l := by
      ext i j k l; rw [asym, hx.1 j i, hx.1 j i, (hx.2 i).2 j l k]; /-> i j k l : ℕ  ⊢ (d / 24 + β i / 6) * m.t u i j k l - (d / 24 + β j / 6) * -m.t u i j k l - (d / 24 + β i / 6) * -m.t u i j k l + (d / 24 + β j / 6) * - -m.t u i j k l = … -/ ring
    rw [this]; refine S4_congr fun i j k l _ _ _ _ => ?_
    --> i j k l : ℕ;  x✝³ : i < j;  x✝² : j < k;  x✝¹ : k < l;  x✝ : l < N
    --> ⊢ six (fun i j k l => (d / 6 + β i / 3 + β j / 3) * m.t u i j k l) i j k l * m.t v i j k l = …
    rw [six, hx.swap k l, hx.swap j l, hx.swap j k, (hx.2 i).cyc l, (hx.2 i).1 k j]; /-> ⊢ (… - (d / 6 + β i / 3 + β k / 3) * -m.t u i j k l + (d / 6 + β i / 3 + β l / 3) * m.t u i j k l + (d / 6 + β j / 3 + β k / 3) * m.t u i j k l - (d / 6 + β j / 3 + β l / 3) * -m.t u i j k l + (d / 6 + β k / 3 + β l / 3) * m.t u i j k l) * m.t v i j k l = … -/ ring
  have k1 := k u
  --> k1 : d * ⟪m.cr4 N (m.t u), u⟫ + ∑ p ∈ range N, β p * m.g1 (m.cr4 N (m.t u)) u p p = S4 N fun i j k l => (d + β i + β j + β k + β l) * m.t u i j k l * m.t u i j k l
  have k2 := (k (m.cr4 N (m.t u))).trans (S4_congr fun i j k l a b c e => by rw [m.t_cr4 hx a b c, if_pos e])
  --> k2 : d * ⟪m.cr4 N (m.t u), m.cr4 N (m.t u)⟫ + ∑ p ∈ range N, β p * m.g1 (m.cr4 N (m.t u)) (m.cr4 N (m.t u)) p p = S4 N fun i j k l => (d + β i + β j + β k + β l) * m.t u i j k l * m.t u i j k l
  generalize m.cr4 N (m.t u) = w at *
  --> w : V;  h0 : 0 ≤ d * ⟪u - w, u - w⟫ + ∑ p ∈ range N, β p * m.g1 (u - w) (u - w) p p
  --> k : ∀ (v : V), d * ⟪w, v⟫ + ∑ p ∈ range N, β p * m.g1 w v p p = …
  --> k1 : d * ⟪w, u⟫ + ∑ p ∈ range N, β p * m.g1 w u p p = …
  --> k2 : d * ⟪w, w⟫ + ∑ p ∈ range N, β p * m.g1 w w p p = …
  simp only [g1, map_sub, real_inner_sub_sub_self, real_inner_comm w u, real_inner_comm (m.a _ w) (m.a _ u), mul_add, mul_sub, sum_add_distrib, sum_sub_distrib, mul_left_comm _ (2 : ℝ), ← mul_sum, mul_assoc, ← sq] at h0 k1 k2 ⊢
  --> h0 : 0 ≤ d * ⟪u, u⟫ - 2 * (d * ⟪w, u⟫) + d * ⟪w, w⟫ + (∑ x ∈ range N, β x * ⟪(m.a x) u, (m.a x) u⟫ - 2 * ∑ i ∈ range N, β i * ⟪(m.a i) w, (m.a i) u⟫ + ∑ x ∈ range N, β x * ⟪(m.a x) w, (m.a x) w⟫)
  --> k1 : d * ⟪w, u⟫ + ∑ p ∈ range N, β p * ⟪(m.a p) w, (m.a p) u⟫ = S4 N fun i j k l => (d + β i + β j + β k + β l) * m.t u i j k l ^ 2
  --> k2 : d * ⟪w, w⟫ + ∑ p ∈ range N, β p * ⟪(m.a p) w, (m.a p) w⟫ = S4 N fun i j k l => (d + β i + β j + β k + β l) * m.t u i j k l ^ 2
  --> ⊢ … ≤ d * ⟪u, u⟫ + ∑ p ∈ range N, β p * ⟪(m.a p) u, (m.a p) u⟫
  linarith
theorem bes3 (h : m.N v = (3 : ℝ) • v) (N) : (S3 N fun i j k => ⟪m.vac, m.a k (m.a j (m.a i v))⟫ ^ 2) ≤ ⟪v, v⟫ := by
  have ha := m.alt3 v
  --> ha : Alt3 fun j k l => ⟪m.vac, (m.a l) ((m.a k) ((m.a j) v))⟫
  have h0 (w : V) : ⟪m.vac, w⟫ * ⟪m.vac, w⟫ ≤ ⟪w, w⟫ := by simpa only [m.nvac, one_mul] using real_inner_mul_inner_self_le m.vac w
  have h1 : ⅀ i j k < N, ⟪m.vac, m.a k (m.a j (m.a i v))⟫ * ⟪m.vac, m.a k (m.a j (m.a i v))⟫ ≤ ⅀ i < N, 2 * ⟪m.a i v, m.a i v⟫ :=
    rle fun i _ => le_trans (rle fun j _ => (rle fun k _ => h0 _).trans ((m.bes' (m.lower (l := 1) (m.lower (l := 2) h i) j) N).trans (one_mul _).le)) (m.bes' (m.lower h i) N)
  rw [← mul_sum] at h1
  --> h1 : … ≤ 2 * ∑ i ∈ range N, ⟪(m.a i) v, (m.a i) v⟫
  have h2 (t) (ht : Alt3 t) : ⅀ i j k < N, t i j k * t i j k = 6 * S3 N fun i j k => t i j k ^ 2 := by
    trans S2 N fun p q => ⅀ r < N, 2 * t p q r * t p q r
    --> ⊢ … = S2 N fun p q => ∑ r ∈ range N, 2 * t p q r * t p q r
    · simp only [split11 (ht.2 _), S2]; rw [sum_comm]; refine rcongr fun q _ => ?_
      --> q : ℕ;  x✝ : q < N
      --> ⊢ ∑ x ∈ range N, ∑ x_1 ∈ range q, (t x x_1 q - t x q x_1) * t x x_1 q = ∑ x ∈ range q, ∑ r ∈ range N, 2 * t x q r * t x q r
      rw [sum_comm]; /-> ⊢ ∑ y ∈ range q, ∑ x ∈ range N, (t x y q - t x q y) * t x y q = … -/ exact rcongr fun p _ => rcongr fun r _ => by rw [ht.2 r q p, ht.cyc r]; /-> p : ℕ;  x✝¹ : p < q;  r : ℕ;  x✝ : r < N  ⊢ (t p q r - -t p q r) * t p q r = 2 * t p q r * t p q r -/ ring
    --> ⊢ (S2 N fun p q => ∑ r ∈ range N, 2 * t p q r * t p q r) = 6 * S3 N fun i j k => t i j k ^ 2
    rw [split21 ht]; simp only [S3, S2, mul_sum]
    --> ⊢ ∑ k ∈ range N, ∑ x ∈ range k, ∑ x_1 ∈ range x, (2 * t x_1 x k - 2 * t x_1 k x + 2 * t x k x_1) * t x_1 x k = ∑ x ∈ range N, ∑ x_1 ∈ range x, ∑ i ∈ range x_1, 6 * t i x_1 x ^ 2
    exact rcongr fun k _ => rcongr fun j _ => rcongr fun i _ => by rw [ht.2 i k j, ← ht.cyc i j k]; /-> k : ℕ;  x✝² : k < N;  j : ℕ;  x✝¹ : j < k;  i : ℕ;  x✝ : i < j  ⊢ (2 * t i j k - 2 * -t i j k + 2 * t i j k) * t i j k = 6 * t i j k ^ 2 -/ ring
  linarith [h2 _ ha, m.bes' h N]
theorem one_dual (h : m.N u = (4 : ℝ) • u) (hN : 4 ≤ N) (q : ℕ → ℝ) (y : ℕ → ℕ → ℕ → ℝ) (hy : ∀ i j k, k ≤ j → y i j k = 0) (τ : ℝ) :
    (S2 4 fun i j => 2 * τ * (⅀ p k < N, q p * y i j k * m.t u i j p k) - τ ^ 2 * ⅀ k < N, y i j k ^ 2) ≤ ⅀ p r < N, q p * q r * m.g1 u u p r := by
  have hb := m.bes3 (v := ⅀ p < N, q p • m.a p u) (by simp only [map_sum, map_smul, m.lower (l := 3) h, smul_sum, smul_comm (3 : ℝ)]) N
  --> hb : (S3 N fun i j k => ⟪m.vac, (m.a k) ((m.a j) ((m.a i) (∑ p ∈ range N, q p • (m.a p) u)))⟫ ^ 2) ≤ ⟪∑ p ∈ range N, q p • (m.a p) u, ∑ p ∈ range N, q p • (m.a p) u⟫
  refine le_trans ?_ (hb.trans (le_of_eq ?_))
  swap
  --> ⊢ ⟪∑ p ∈ range N, q p • (m.a p) u, ∑ p ∈ range N, q p • (m.a p) u⟫ = …
  · rw [sum_inner]; simp only [inner_sum, real_inner_smul_left, real_inner_smul_right, g1]; /-> ⊢ ∑ x ∈ range N, ∑ x_1 ∈ range N, q x_1 * (q x * ⟪(m.a x) u, (m.a x_1) u⟫) = ∑ p ∈ range N, ∑ r ∈ range N, q p * q r * ⟪(m.a p) u, (m.a r) u⟫ -/ sring
  --> ⊢ … ≤ S3 N fun i j k => ⟪m.vac, (m.a k) ((m.a j) ((m.a i) (∑ p ∈ range N, q p • (m.a p) u)))⟫ ^ 2
  have e (i j k) : ⟪m.vac, m.a k (m.a j (m.a i (⅀ p < N, q p • m.a p u)))⟫ = ⅀ p < N, q p * m.t u i j p k := by
    simp only [map_sum, map_smul, inner_sum, real_inner_smul_right]
    --> ⊢ ∑ x ∈ range N, q x * ⟪m.vac, (m.a k) ((m.a j) ((m.a i) ((m.a x) u)))⟫ = ∑ p ∈ range N, q p * m.t u i j p k
    exact rcongr fun p _ => by rw [((m.alt u).2 i).1, (m.alt u).1, neg_neg, t]
  simp only [e]
  --> ⊢ … ≤ S3 N fun i j k => (∑ p ∈ range N, q p * m.t u i j p k) ^ 2
  trans S2 4 fun i j => ⅀ k < N, if j < k then (⅀ p < N, q p * m.t u i j p k) ^ 2 else 0
  --> ⊢ … ≤ S2 4 fun i j => ∑ k ∈ range N, if j < k then … else 0
  · refine rle fun j _ => rle fun i _ => ?_
    --> j : ℕ;  x✝¹ : j < 4;  i : ℕ;  x✝ : i < j  ⊢ (fun i j => …) i j ≤ (fun i j => …) i j
    beta_reduce
    --> ⊢ 2 * τ * ∑ p ∈ range N, ∑ k ∈ range N, q p * y i j k * m.t u i j p k - τ ^ 2 * ∑ k ∈ range N, y i j k ^ 2 ≤ ∑ k ∈ range N, if j < k then (∑ p ∈ range N, q p * m.t u i j p k) ^ 2 else 0
    rw [sum_comm, mul_sum, mul_sum, ← sum_sub_distrib]; refine rle fun k _ => ?_
    --> k : ℕ;  x✝ : k < N  ⊢ 2 * τ * ∑ x ∈ range N, q x * y i j k * m.t u i j x k - τ ^ 2 * y i j k ^ 2 ≤ …
    split_ifs with hk
    --> hk : j < k
    --> ⊢ 2 * τ * ∑ x ∈ range N, q x * y i j k * m.t u i j x k - τ ^ 2 * y i j k ^ 2 ≤ (∑ p ∈ range N, q p * m.t u i j p k) ^ 2
    · rw [show ⅀ p < N, q p * y i j k * m.t u i j p k = y i j k * ⅀ p < N, q p * m.t u i j p k by sring]
      --> ⊢ 2 * τ * (y i j k * ∑ p ∈ range N, q p * m.t u i j p k) - τ ^ 2 * y i j k ^ 2 ≤ …
      nlinarith [sq_nonneg (τ * y i j k - ⅀ p < N, q p * m.t u i j p k)]
    --> hk : ¬j < k  ⊢ 2 * τ * ∑ x ∈ range N, q x * y i j k * m.t u i j x k - τ ^ 2 * y i j k ^ 2 ≤ 0
    · simp [hy i j k (by omega)]
  --> ⊢ (S2 4 fun i j => ∑ k ∈ range N, if j < k then … else 0) ≤ S3 N fun i j k => (∑ p ∈ range N, q p * m.t u i j p k) ^ 2
  · simp only [S2, S3]
    --> ⊢ (∑ x ∈ range 4, ∑ x_1 ∈ range x, ∑ k ∈ range N, if x < k then (∑ p ∈ range N, q p * m.t u x_1 x p k) ^ 2 else 0) ≤ ∑ k ∈ range N, ∑ x ∈ range k, ∑ x_1 ∈ range x, (∑ p ∈ range N, q p * m.t u x_1 x p k) ^ 2
    rw [rcongr fun j _ => sum_comm, sum_comm]; refine rle fun k _ => ?_
    --> k : ℕ;  x✝ : k < N  ⊢ (∑ x ∈ range 4, ∑ x_1 ∈ range x, …) ≤ …
    simp only [sum_ite_irrel, sum_const_zero]; rw [← sum_filter]
    --> ⊢ ∑ a ∈ range 4 with a < k, ∑ x ∈ range a, (∑ p ∈ range N, q p * m.t u x a p k) ^ 2 ≤ …
    exact sum_le_sum_of_subset_of_nonneg (fun j hj => mem_range.2 (mem_filter.1 hj).2) fun _ _ _ => by positivity
end Mdl
end
end

-- Module Model
section
section
open QM Numerics Finset RealInnerProductSpace MeasureTheory
set_option maxHeartbeats 200000
noncomputable def xx (e : ℕ → Space → ℝ) (w : Config 2 → ℝ) (p q : ℕ) : ℝ := ∫ y, e p (y 0) * e q (y 1) * w y
noncomputable def nuc (a : ℕ) : Space := !₂[nX a 0, nX a 1, nX a 2]
noncomputable def vne (y : Space) : ℝ := -⅀ a < 3, nZ a / ‖y - nuc a‖
def OneB (N : ℕ) (e : ℕ → Space → ℝ) (ε : ℝ) (A : ℕ → ℕ → ℝ) : Prop :=
  ∀ u, Test u → ε * (∫ y, u y ^ 2) + ⅀ p q < N, A p q * ((∫ y, e p y * u y) * ∫ y, e q y * u y) ≤ form₁ vne u u
def TwoB (n N : ℕ) (e : ℕ → Space → ℝ) (W : ℕ → ℕ → ℕ → ℕ → ℝ) (X : ℕ → ℕ → ℕ → ℝ) (cost : ℝ) : Prop :=
  ∃ C : ℕ → ℕ → ℝ, ⅀ s < 6, C s s ≤ cost ∧ ∀ w, Test w → Pauli 2 w → ∀ l : ℕ → ℝ,
    (S2 n fun p q => S2 n fun r s => W p q r s * (xx e w p q * xx e w r s))
      + 2 * (⅀ s < 6, S2 N fun p q => X s p q * (l s * xx e w p q)) - ⅀ s t < 6, C s t * (l s * l t)
      ≤ ∫ y, 2⁻¹ * ‖y 0 - y 1‖⁻¹ * w y ^ 2
def FinB (n N : ℕ) (ε : ℝ) (A : ℕ → ℕ → ℝ) (W : ℕ → ℕ → ℕ → ℕ → ℝ) (X : ℕ → ℕ → ℕ → ℝ) (cost E : ℝ) : Prop :=
  ∀ (V : Type) [SeminormedAddCommGroup V] [InnerProductSpace ℝ V] (m : Mdl V) (u : V), m.N u = (4 : ℝ) • u → ⟪u, u⟫ = 1 →
    ∃ τ : ℝ, E ≤ enn + 4 * ε + (⅀ p q < N, A p q * m.g1 u u p q) + (S2 n fun p q => S2 n fun r s => W p q r s * m.g2 u u p q r s)
      + 2 * τ * (S2 4 fun k l => S2 N fun p q => X (tri l + k) p q * m.t u p q k l) - τ ^ 2 * cost
section
variable {V : Type} [SeminormedAddCommGroup V] [InnerProductSpace ℝ V]
theorem ex_proj {ι : Type} [DecidableEq ι] (I : Finset ι) (F : ι → V) (θ : V) :
    ∃ L : ι → ℝ, ∀ b ∈ I, ⟪θ - ∑ a ∈ I, L a • F a, F b⟫ = 0 := by
  induction I using Finset.induction_on generalizing θ with
  --> ⊢ ∃ L, ∀ b ∈ ∅, ⟪θ - ∑ a ∈ ∅, L a • F a, F b⟫ = 0
  | empty => exact ⟨0, by simp⟩
  | insert c I hc ih =>
    --> c : ι;  hc : c ∉ I;  ih : ∀ (θ : V), ∃ L, ∀ b ∈ I, ⟪θ - ∑ a ∈ I, L a • F a, F b⟫ = 0
    --> ⊢ ∃ L, ∀ b ∈ insert c I, ⟪θ - ∑ a ∈ insert c I, L a • F a, F b⟫ = 0
    obtain ⟨L, h⟩ := ih θ
    --> L : ι → ℝ;  h : ∀ b ∈ I, ⟪θ - ∑ a ∈ I, L a • F a, F b⟫ = 0
    obtain ⟨M, g⟩ := ih (F c)
    --> M : ι → ℝ;  g : ∀ b ∈ I, ⟪F c - ∑ a ∈ I, M a • F a, F b⟫ = 0
    set x := θ - ∑ a ∈ I, L a • F a with hx
    set y := F c - ∑ a ∈ I, M a • F a with hy
    obtain ⟨k, hk⟩ : ∃ k : ℝ, ⟪x - k • y, y⟫ = 0 := by
      refine ⟨⟪x, y⟫ / ⟪y, y⟫, ?_⟩
      --> ⊢ ⟪x - (⟪x, y⟫ / ⟪y, y⟫) • y, y⟫ = 0
      rw [inner_sub_left, real_inner_smul_left]
      --> ⊢ ⟪x, y⟫ - ⟪x, y⟫ / ⟪y, y⟫ * ⟪y, y⟫ = 0
      by_cases z : ⟪y, y⟫ = 0
      --> z : ⟪y, y⟫ = 0
      · have := real_inner_mul_inner_self_le x y
        --> this : ⟪x, y⟫ * ⟪x, y⟫ ≤ ⟪x, x⟫ * ⟪y, y⟫
        rw [z] at this ⊢; /-> this : ⟪x, y⟫ * ⟪x, y⟫ ≤ ⟪x, x⟫ * 0  ⊢ ⟪x, y⟫ - ⟪x, y⟫ / 0 * 0 = 0 -/ nlinarith
      --> z : ¬⟪y, y⟫ = 0
      · rw [div_mul_cancel₀ _ z, sub_self]
    refine ⟨fun a => if a = c then k else L a - k * M a, ?_⟩
    --> ⊢ ∀ b ∈ insert c I, ⟪θ - ∑ a ∈ insert c I, (fun a => if a = c then k else L a - k * M a) a • F a, F b⟫ = 0
    have e : θ - ∑ a ∈ insert c I, (if a = c then k else L a - k * M a) • F a = x - k • y := by
      rw [sum_insert hc, if_pos rfl, sum_congr rfl (g := fun a => L a • F a - k • M a • F a) fun a ha => by
        --> a : ι;  ha : a ∈ I  ⊢ (if a = c then k else L a - k * M a) • F a = L a • F a - k • M a • F a
        rw [if_neg (ne_of_mem_of_not_mem ha hc)]; module, sum_sub_distrib, ← smul_sum, hx, hy]
      --> ⊢ θ - (k • F c + (∑ x ∈ I, L x • F x - k • ∑ x ∈ I, M x • F x)) = θ - ∑ a ∈ I, L a • F a - k • (F c - ∑ a ∈ I, M a • F a)
      module
    have o : ∀ b ∈ I, ⟪x - k • y, F b⟫ = 0 := fun b hb => by
      --> b : ι;  hb : b ∈ I  ⊢ ⟪x - k • y, F b⟫ = 0
      rw [inner_sub_left, real_inner_smul_left, h b hb, g b hb]; /-> ⊢ 0 - k * 0 = 0 -/ ring
    rw [e, forall_mem_insert]
    --> ⊢ ⟪x - k • y, F c⟫ = 0 ∧ ∀ x_1 ∈ I, ⟪x - k • y, F x_1⟫ = 0
    refine ⟨?_, o⟩
    --> ⊢ ⟪x - k • y, F c⟫ = 0
    rw [show F c = y + ∑ a ∈ I, M a • F a by rw [hy]; abel, inner_add_right, hk, inner_sum, zero_add]
    --> ⊢ ∑ i ∈ I, ⟪x - k • y, M i • F i⟫ = 0
    exact sum_eq_zero fun b hb => by rw [real_inner_smul_right, o b hb, mul_zero]
theorem psd_vec {n : ℕ} {C : ℕ → ℕ → ℝ} (h : psd n C) (v : ℕ → V) : 0 ≤ ⅀ s t < n, C s t * ⟪v s, v t⟫ := by
  refine psd_trace h (fun x => ?_) fun _ _ _ _ => real_inner_comm _ _
  refine (real_inner_self_nonneg (x := ⅀ s < n, x s • v s)).trans_eq ?_
  rw [sum_inner]; simp only [inner_sum, real_inner_smul_left, real_inner_smul_right]; sperm
theorem lift_dual {ι Ω : Type} [DecidableEq ι] (I : Finset ι) (F : ι → V) (θ : ℕ → V) (x : Ω → ι → ℝ) (P : Ω → ℝ) (T : ℝ)
    (W : ι → ι → ℝ) (X : ℕ → ι → ℝ) (C : ℕ → ℕ → ℝ) (n : ℕ) (hC : psd n C)
    (h : ∀ w (l : ℕ → ℝ), (∑ a ∈ I, ∑ b ∈ I, W a b * (x w a * x w b)) + 2 * (⅀ s < n, ∑ a ∈ I, X s a * (l s * x w a))
      - ⅀ s t < n, C s t * (l s * l t) ≤ P w)
    (g : ∀ M : ι → ι → ℝ, (∀ w, ∑ a ∈ I, ∑ b ∈ I, M a b * (x w a * x w b) ≤ P w) → ∑ a ∈ I, ∑ b ∈ I, M a b * ⟪F a, F b⟫ ≤ T) :
    (∑ a ∈ I, ∑ b ∈ I, W a b * ⟪F a, F b⟫) + 2 * (⅀ s < n, ∑ a ∈ I, X s a * ⟪θ s, F a⟫) - ⅀ s t < n, C s t * ⟪θ s, θ t⟫ ≤ T := by
  choose L hL using fun s => ex_proj I F (θ s)
  --> L : ℕ → ι → ℝ;  hL : ∀ (s : ℕ), ∀ b ∈ I, ⟪θ s - ∑ a ∈ I, L s a • F a, F b⟫ = 0
  have key (G : ι → ι → ℝ) : ∑ a ∈ I, ∑ b ∈ I, (W a b + 2 * (⅀ s < n, L s a * X s b) - ⅀ s t < n, C s t * (L s a * L t b)) * G a b
      = (∑ a ∈ I, ∑ b ∈ I, W a b * G a b) + 2 * (⅀ s < n, ∑ b ∈ I, X s b * ∑ a ∈ I, L s a * G a b)
        - ⅀ s t < n, C s t * ∑ a ∈ I, ∑ b ∈ I, L s a * L t b * G a b := by
    simp only [add_mul, sub_mul, sum_add_distrib, sum_sub_distrib]
    --> ⊢ ∑ x ∈ I, ∑ x_1 ∈ I, W x x_1 * G x x_1 + ∑ x ∈ I, ∑ x_1 ∈ I, (2 * ∑ s ∈ range n, L s x * X s x_1) * G x x_1 - ∑ x ∈ I, ∑ x_1 ∈ I, (∑ s ∈ range n, ∑ t ∈ range n, C s t * (L s x * L t x_1)) * G x x_1 = …
    refine congrArg₂ (· - ·) (congrArg₂ (· + ·) rfl ?_) ?_ <;> sring
  have := g (fun a b => W a b + 2 * (⅀ s < n, L s a * X s b) - ⅀ s t < n, C s t * (L s a * L t b)) fun w => by
    --> w : Ω
    --> ⊢ ∑ a ∈ I, ∑ b ∈ I, (W a b + 2 * ∑ s ∈ range n, L s a * X s b - ∑ s ∈ range n, ∑ t ∈ range n, C s t * (L s a * L t b)) * (x w a * x w b) ≤ P w
    rw [key fun a b => x w a * x w b]
    --> ⊢ ∑ a ∈ I, ∑ b ∈ I, W a b * (x w a * x w b) + 2 * ∑ s ∈ range n, ∑ b ∈ I, X s b * ∑ a ∈ I, L s a * (x w a * x w b) - ∑ s ∈ range n, ∑ t ∈ range n, C s t * ∑ a ∈ I, ∑ b ∈ I, L s a * L t b * (x w a * x w b) ≤ P w
    refine le_of_eq_of_le ?_ (h w fun s => ∑ a ∈ I, L s a * x w a)
    --> ⊢ … = ∑ a ∈ I, ∑ b ∈ I, W a b * (x w a * x w b) + 2 * ∑ s ∈ range n, ∑ a ∈ I, X s a * ((∑ a ∈ I, L s a * x w a) * x w a) - ∑ s ∈ range n, ∑ t ∈ range n, C s t * ((∑ a ∈ I, L s a * x w a) * ∑ a ∈ I, L t a * x w a)
    refine congrArg₂ (· - ·) (congrArg₂ (· + ·) rfl ?_) ?_
    --> ⊢ 2 * ∑ s ∈ range n, ∑ b ∈ I, X s b * ∑ a ∈ I, L s a * (x w a * x w b) = 2 * ∑ s ∈ range n, ∑ a ∈ I, X s a * ((∑ a ∈ I, L s a * x w a) * x w a)
    · simp only [sum_mul, mul_assoc]
    --> ⊢ ∑ s ∈ range n, ∑ t ∈ range n, C s t * ∑ a ∈ I, ∑ b ∈ I, L s a * L t b * (x w a * x w b) = ∑ s ∈ range n, ∑ t ∈ range n, C s t * ((∑ a ∈ I, L s a * x w a) * ∑ a ∈ I, L t a * x w a)
    · refine rcongr fun s _ => rcongr fun t _ => congrArg _ ?_; rw [sum_mul_sum]; /-> s : ℕ;  x✝¹ : s < n;  t : ℕ;  x✝ : t < n  ⊢ ∑ a ∈ I, ∑ b ∈ I, L s a * L t b * (x w a * x w b) = ∑ i ∈ I, ∑ j ∈ I, L s i * x w i * (L t j * x w j) -/ sperm
  --> this : ∑ a ∈ I, ∑ b ∈ I, (W a b + 2 * ∑ s ∈ range n, L s a * X s b - ∑ s ∈ range n, ∑ t ∈ range n, C s t * (L s a * L t b)) * ⟪F a, F b⟫ ≤ T
  rw [key fun a b => ⟪F a, F b⟫] at this
  --> this : ∑ a ∈ I, ∑ b ∈ I, W a b * ⟪F a, F b⟫ + 2 * ∑ s ∈ range n, ∑ b ∈ I, X s b * ∑ a ∈ I, L s a * ⟪F a, F b⟫ - ∑ s ∈ range n, ∑ t ∈ range n, C s t * ∑ a ∈ I, ∑ b ∈ I, L s a * L t b * ⟪F a, F b⟫ ≤ T
  obtain ⟨p, hp⟩ : ∃ p : ℕ → V, ∀ s, p s = ∑ a ∈ I, L s a • F a := ⟨_, fun _ => rfl⟩
  simp only [← hp] at hL
  --> hL : ∀ (s : ℕ), ∀ b ∈ I, ⟪θ s - p s, F b⟫ = 0
  have e1 : ⅀ s < n, ∑ b ∈ I, X s b * ∑ a ∈ I, L s a * ⟪F a, F b⟫ = ⅀ s < n, ∑ a ∈ I, X s a * ⟪θ s, F a⟫ :=
    rcongr fun s _ => sum_congr rfl fun b hb => by
      --> s : ℕ;  x✝ : s < n;  b : ι;  hb : b ∈ I  ⊢ X s b * ∑ a ∈ I, L s a * ⟪F a, F b⟫ = X s b * ⟪θ s, F b⟫
      have := hL s b hb
      --> this : ⟪θ s - p s, F b⟫ = 0
      rw [inner_sub_left, sub_eq_zero] at this
      --> this : ⟪θ s, F b⟫ = ⟪p s, F b⟫
      simp only [this, hp, sum_inner, real_inner_smul_left]
  have o (s t) : ⟪θ s - p s, p t⟫ = 0 := by
    rw [hp t, inner_sum]; /-> ⊢ ∑ i ∈ I, ⟪θ s - p s, L t i • F i⟫ = 0 -/ exact sum_eq_zero fun b hb => by rw [real_inner_smul_right, hL s b hb, mul_zero]
  have e2 (s t) : ∑ a ∈ I, ∑ b ∈ I, L s a * L t b * ⟪F a, F b⟫ = ⟪θ s, θ t⟫ - ⟪θ s - p s, θ t - p t⟫ := by
    have a : ∑ a ∈ I, ∑ b ∈ I, L s a * L t b * ⟪F a, F b⟫ = ⟪p s, p t⟫ := by
      rw [hp, hp, sum_inner]; simp only [inner_sum, real_inner_smul_left, real_inner_smul_right]; /-> ⊢ ∑ a ∈ I, ∑ b ∈ I, L s a * L t b * ⟪F a, F b⟫ = ∑ x ∈ I, ∑ x_1 ∈ I, L t x_1 * (L s x * ⟪F x, F x_1⟫) -/ sperm
    have b := o s t; have c := o t s
    --> b : ⟪θ s - p s, p t⟫ = 0;  c : ⟪θ t - p t, p s⟫ = 0
    rw [real_inner_comm] at c
    --> c : ⟪p s, θ t - p t⟫ = 0
    simp only [inner_sub_left, inner_sub_right] at b c ⊢; /-> b : ⟪θ s, p t⟫ - ⟪p s, p t⟫ = 0;  c : ⟪p s, θ t⟫ - ⟪p s, p t⟫ = 0  ⊢ … = ⟪θ s, θ t⟫ - (⟪θ s, θ t⟫ - ⟪p s, θ t⟫ - (⟪θ s, p t⟫ - ⟪p s, p t⟫)) -/ linarith
  simp only [e1, e2, mul_sub, sum_sub_distrib] at this
  --> this : … + 2 * ∑ s ∈ range n, ∑ a ∈ I, X s a * ⟪θ s, F a⟫ - (∑ x ∈ range n, ∑ x_1 ∈ range n, C x x_1 * ⟪θ x, θ x_1⟫ - ∑ x ∈ range n, ∑ x_1 ∈ range n, C x x_1 * ⟪θ x - p x, θ x_1 - p x_1⟫) ≤ T
  linarith [psd_vec hC fun s => θ s - p s]
theorem S2_cut {n N : ℕ} (h : n ≤ N) (f : ℕ → ℕ → ℝ) : (S2 N fun p q => if q < n then f p q else 0) = S2 n f := by
  unfold S2
  --> ⊢ ∑ q ∈ range N, ∑ p ∈ range q, (fun p q => if q < n then f p q else 0) p q = ∑ q ∈ range n, ∑ p ∈ range q, f p q
  rw [← sum_subset (range_subset_range.2 h) fun q _ hq => by simp [show ¬ q < n by simpa using hq]]
  --> ⊢ ∑ x ∈ range n, ∑ p ∈ range x, … p x = ∑ q ∈ range n, ∑ p ∈ range q, f p q
  exact rcongr fun q hq => by simp [hq]
theorem S2_sig (n : ℕ) (f : ℕ → ℕ → ℝ) : S2 n f = ∑ x ∈ (range n).sigma range, f x.2 x.1 := by rw [S2, sum_sigma]
theorem two_lift (m : Mdl V) (u : V) {n N e W X cost} (hn : n ≤ N) (h : TwoB n N e W X cost) (T τ : ℝ)
    (g : ∀ M : (_ : ℕ) × ℕ → (_ : ℕ) × ℕ → ℝ, (∀ w, Test w → Pauli 2 w → ∑ a ∈ (range N).sigma range, ∑ b ∈ (range N).sigma range,
      M a b * (xx e w a.2 a.1 * xx e w b.2 b.1) ≤ ∫ y, 2⁻¹ * ‖y 0 - y 1‖⁻¹ * w y ^ 2) →
      ∑ a ∈ (range N).sigma range, ∑ b ∈ (range N).sigma range, M a b * m.g2 u u a.2 a.1 b.2 b.1 ≤ T) :
    (S2 n fun p q => S2 n fun r s => W p q r s * m.g2 u u p q r s)
      + 2 * τ * (S2 4 fun k l => S2 N fun p q => X (tri l + k) p q * m.t u p q k l) - τ ^ 2 * cost ≤ T := by
  obtain ⟨C, hc, h⟩ := h
  --> C : ℕ → ℕ → ℝ;  hc : ∑ s ∈ range 6, C s s ≤ cost
  --> h : ∀ (w : (Fin 2 → Space) → ℝ), Test w → Pauli 2 w → ∀ (l : ℕ → ℝ), ((S2 n fun p q => S2 n fun r s => W p q r s * (xx e w p q * xx e w r s)) + 2 * ∑ s ∈ range 6, S2 N fun p q => X s p q * (l s * xx e w p q)) - ∑ s ∈ range 6, ∑ t ∈ range 6, C s t * (l s * l t) ≤ ∫ (y : Fin 2 → Space), 2⁻¹ * ‖y 0 - y 1‖⁻¹ * w y ^ 2
  have hC : psd 6 C := fun l => by
    have := h (fun _ => 0) ⟨contDiff_const, HasCompactSupport.zero⟩ (fun _ _ _ _ _ => by simp) l
    --> this : ((S2 n fun p q => S2 n fun r s => W p q r s * (xx e (fun x => 0) p q * xx e (fun x => 0) r s)) + 2 * ∑ s ∈ range 6, S2 N fun p q => X s p q * (l s * xx e (fun x => 0) p q)) - ∑ s ∈ range 6, ∑ t ∈ range 6, C s t * (l s * l t) ≤ ∫ (y : Fin 2 → Space), 2⁻¹ * ‖y 0 - y 1‖⁻¹ * 0 ^ 2
    simp only [xx, S2, mul_zero, integral_zero, sum_const_zero, ne_eq, OfNat.ofNat_ne_zero, not_false_eq_true, zero_pow] at this
    --> this : 0 + 0 - ∑ s ∈ range 6, ∑ t ∈ range 6, C s t * (l s * l t) ≤ 0
    refine le_of_le_of_eq (b := ⅀ s t < 6, C s t * (l s * l t)) (by linarith) ?_; /-> ⊢ ∑ s ∈ range 6, ∑ t ∈ range 6, C s t * (l s * l t) = ∑ i ∈ range 6, ∑ j ∈ range 6, l i * C i j * l j -/ sperm
  have cut (G : ℕ → ℕ → ℕ → ℕ → ℝ) : (S2 n fun p q => S2 n fun r s => W p q r s * G p q r s) =
      ∑ a ∈ (range N).sigma range, ∑ b ∈ (range N).sigma range, (if a.1 < n then if b.1 < n then W a.2 a.1 b.2 b.1 else 0 else 0) * G a.2 a.1 b.2 b.1 := by
    simp only [← S2_cut hn]; simp only [S2_sig]
    --> ⊢ (∑ x ∈ (range N).sigma range, if x.fst < n then ∑ x_1 ∈ (range N).sigma range, if x_1.fst < n then W x.snd x.fst x_1.snd x_1.fst * G x.snd x.fst x_1.snd x_1.fst else 0 else 0) = …
    refine sum_congr rfl fun a _ => ?_
    --> a : (_ : ℕ) × ℕ;  x✝ : a ∈ (range N).sigma range
    --> ⊢ (if a.fst < n then ∑ x ∈ (range N).sigma range, if x.fst < n then W a.snd a.fst x.snd x.fst * G a.snd a.fst x.snd x.fst else 0 else 0) = …
    split_ifs <;> simp
  let K : ℕ → ℕ := fun s => [0, 0, 1, 0, 1, 2].getD s 0
  let L : ℕ → ℕ := fun s => [1, 2, 2, 3, 3, 3].getD s 0
  obtain ⟨θ, hθ⟩ : ∃ θ : ℕ → V, ∀ s, θ s = τ • m.c (K s) (m.c (L s) m.vac) := ⟨_, fun _ => rfl⟩
  have := lift_dual (Ω := {w : Config 2 → ℝ // Test w ∧ Pauli 2 w}) ((range N).sigma range) (fun a => m.a a.1 (m.a a.2 u)) θ
    (fun w a => xx e w.1 a.2 a.1) (fun w => ∫ y, 2⁻¹ * ‖y 0 - y 1‖⁻¹ * w.1 y ^ 2) T
    (fun a b => if a.1 < n then if b.1 < n then W a.2 a.1 b.2 b.1 else 0 else 0) (fun s a => X s a.2 a.1) C 6 hC
    (fun w l => by have := h w.1 w.2.1 w.2.2 l; rw [cut] at this; simpa only [S2_sig] using this)
    fun M hM => g M fun w a b => hM ⟨w, a, b⟩
  --> this : ∑ a ∈ (range N).sigma range, ∑ b ∈ (range N).sigma range, (if a.fst < n then if b.fst < n then W a.snd a.fst b.snd b.fst else 0 else 0) * ⟪(m.a a.fst) ((m.a a.snd) u), (m.a b.fst) ((m.a b.snd) u)⟫ + 2 * ∑ s ∈ range 6, ∑ a ∈ (range N).sigma range, X s a.snd a.fst * ⟪θ s, (m.a a.fst) ((m.a a.snd) u)⟫ - ∑ s ∈ range 6, ∑ t ∈ range 6, C s t * ⟪θ s, θ t⟫ ≤ T
  have e1 (s p q) : ⟪θ s, m.a q (m.a p u)⟫ = τ * m.t u p q (K s) (L s) := by
    rw [hθ, real_inner_smul_left, m.adj, m.adj]; /-> ⊢ τ * ⟪m.vac, (m.a (L s)) ((m.a (K s)) ((m.a q) ((m.a p) u)))⟫ = τ * m.t u p q (K s) (L s) -/ rfl
  have e2 (s t) : ⟪θ s, θ t⟫ = τ ^ 2 * (dl (K s) (K t) * dl (L s) (L t) - dl (K t) (L s) * dl (K s) (L t)) := by
    simp only [hθ, real_inner_smul_left, real_inner_smul_right, m.cc, m.ac, m.avac, map_zero, sub_zero, m.nvac, inner_zero_left]; /-> ⊢ τ * (τ * (dl (K s) (K t) * (dl (L s) (L t) * 1) - dl (K s) (L t) * (dl (K t) (L s) * 1))) = … -/ ring
  have e3 : ⅀ s t < 6, C s t * ⟪θ s, θ t⟫ = τ ^ 2 * ⅀ s < 6, C s s := by
    simp only [e2]; simp [sum_range_succ, K, L, dl]; /-> ⊢ C 0 0 * τ ^ 2 + C 1 1 * τ ^ 2 + C 2 2 * τ ^ 2 + C 3 3 * τ ^ 2 + C 4 4 * τ ^ 2 + C 5 5 * τ ^ 2 = τ ^ 2 * (C 0 0 + C 1 1 + C 2 2 + C 3 3 + C 4 4 + C 5 5) -/ ring
  have e4 (f : ℕ → ℕ → ℕ → ℝ) : (S2 4 fun k l => f (tri l + k) k l) = ⅀ s < 6, f s (K s) (L s) := by
    simp [S2, sum_range_succ, K, L, tri]; /-> ⊢ f 0 0 1 + (f 1 0 2 + f 2 1 2) + (f 3 0 3 + f 4 1 3 + f 5 2 3) = f 0 0 1 + f 1 0 2 + f 2 1 2 + f 3 0 3 + f 4 1 3 + f 5 2 3 -/ ring
  have e5 : ⅀ s < 6, ∑ a ∈ (range N).sigma range, X s a.2 a.1 * ⟪θ s, m.a a.1 (m.a a.2 u)⟫ =
      τ * S2 4 fun k l => S2 N fun p q => X (tri l + k) p q * m.t u p q k l := by
    rw [e4 fun s k l => S2 N fun p q => X s p q * m.t u p q k l]; simp only [e1, S2_sig]; /-> ⊢ ∑ x ∈ range 6, ∑ x_1 ∈ (range N).sigma range, X x x_1.snd x_1.fst * (τ * m.t u x_1.snd x_1.fst (K x) (L x)) = τ * ∑ x ∈ range 6, ∑ x_1 ∈ (range N).sigma range, X x x_1.snd x_1.fst * m.t u x_1.snd x_1.fst (K x) (L x) -/ sring
  rw [e3, e5] at this
  --> this : … + 2 * (τ * S2 4 fun k l => S2 N fun p q => X (tri l + k) p q * m.t u p q k l) - τ ^ 2 * ∑ s ∈ range 6, C s s ≤ T
  rw [cut]; simp only [Mdl.g2]
  --> ⊢ (∑ a ∈ (range N).sigma range, ∑ b ∈ (range N).sigma range, (if a.fst < n then if b.fst < n then W a.snd a.fst b.snd b.fst else 0 else 0) * ⟪(m.a a.fst) ((m.a a.snd) u), (m.a b.fst) ((m.a b.snd) u)⟫ + …) - τ ^ 2 * cost ≤ T
  nlinarith [mul_le_mul_of_nonneg_left hc (sq_nonneg τ)]
end
open FockSpace Fock in
theorem ex_vac : ∃ v : Fock, total (fun _ => 1) v = 0 ∧ (∀ f, Tame f → remove f v = 0) ∧ ⟪v, v⟫ = 1 ∧
    ∀ u : Fock, total (fun _ => 1) u = 0 → ∃ x : ℝ, u = x • v := by
  have : IsProbabilityMeasure (volume : Measure (Fin 0 → Label × Space)) := ⟨by simp [volume_pi]⟩
  obtain ⟨v, hv⟩ : ∃ v : Fock, v.part = fun n _ => if n = 0 then 1 else 0 := ⟨Vec.mk (fun n _ => if n = 0 then 1 else 0) (fun n => by
    --> n : ℕ  ⊢ (Tame fun x => if n = 0 then 1 else 0) ∧ Anti fun x => if n = 0 then 1 else 0
    rcases n with _ | n
    --> ⊢ (Tame fun x => if 0 = 0 then 1 else 0) ∧ Anti fun x => if 0 = 0 then 1 else 0
    · exact ⟨⟨Bounded.const _, integrable_const _⟩, fun σ z => by simp [Subsingleton.elim σ 1, parity]⟩
    --> ⊢ (Tame fun x => if n + 1 = 0 then 1 else 0) ∧ Anti fun x => if n + 1 = 0 then 1 else 0
    · exact ⟨Tame.zero, fun σ z => by simp⟩) ⟨1, fun n hn => by ext; simp; omega⟩, rfl⟩
  --> v : Fock;  hv : Vec.part v = fun n x => if n = 0 then 1 else 0
  refine ⟨v, Vec.ext _ _ fun n z => ?_, fun f hf => Vec.ext _ _ fun n z => ?_, ?_, fun u hu => ⟨u.part 0 default, Vec.ext _ _ fun n z => ?_⟩⟩
  --> n : ℕ;  z : Fin n → Label × Space  ⊢ ((total fun x => 1) v).part n z = Vec.part 0 n z
  · rw [part_total _ (Bounded.const 1), hv]; /-> ⊢ (∑ j, 1) * (fun n x => if n = 0 then 1 else 0) n z = Vec.part 0 n z -/ simp [part_zero]
  --> f : Label × Space → ℝ;  hf : Tame f;  n : ℕ;  z : Fin n → Label × Space
  --> ⊢ ((remove f) v).part n z = Vec.part 0 n z
  · rw [part_remove _ hf, hv]; /-> ⊢ lower f ((fun n x => if n = 0 then 1 else 0) (n + 1)) z = Vec.part 0 n z -/ simp [part_zero, lower]
  --> ⊢ ⟪v, v⟫ = 1
  · rw [inner_eq, tsum_eq_single 0 fun n hn => by simp [pairing, hv, hn]]; /-> ⊢ pairing v v 0 = 1 -/ simp [pairing, hv]
  --> u : Fock;  hu : (total fun x => 1) u = 0;  n : ℕ;  z : Fin n → Label × Space
  --> ⊢ Vec.part u n z = Vec.part (Vec.part u 0 default • v) n z
  · rcases n with _ | n
    --> z : Fin 0 → Label × Space  ⊢ Vec.part u 0 z = Vec.part (Vec.part u 0 default • v) 0 z
    · simp [part_smul, hv, Subsingleton.elim z default]
    --> z : Fin (n + 1) → Label × Space
    --> ⊢ Vec.part u (n + 1) z = Vec.part (Vec.part u 0 default • v) (n + 1) z
    · have := part_total u (Bounded.const 1) z
      --> this : ((total fun x => 1) u).part (n + 1) z = (∑ j, 1) * Vec.part u (n + 1) z
      rw [hu] at this
      --> this : Vec.part 0 (n + 1) z = (∑ j, 1) * Vec.part u (n + 1) z
      simpa [part_smul, part_zero, hv, Nat.cast_add_one_ne_zero] using this.symm
open FockSpace Fock in
theorem ex_model {N : ℕ} {e : ℕ → Space → ℝ} (he : ∀ p, Rapid (e p)) (h : psd N fun p q => dl p q - ∫ y, e p y * e q y)
    {ψ : Config 4 → ℝ} (hP : Pauli 4 ψ) (hψ : Rapid ψ) (h1 : ∫ x, ψ x ^ 2 = 1) :
    ∃ (m : Mdl Fock) (u : Fock), m.N u = (4 : ℝ) • u ∧ ⟪u, u⟫ = 1 ∧ (∀ p < N, ∀ q < N, m.g1 u u p q = spinRdm₁ 4 ψ 0 (e p) (e q)) ∧
      ∀ p < N, ∀ q < N, ∀ r < N, ∀ s < N, m.g2 u u p q r s = spinRdm₂ 4 ψ 0 0 (e p) (e q) (e r) (e s) := by
  have hd (p q) : SpinOrbitals.δ p q = dl p q := by simp [SpinOrbitals.δ, dl]
  obtain ⟨F, hF, on, -, agrees⟩ := exists_dilation (σ := fun _ => 0) (n := N) (fun p _ => he p) (by simpa only [hd, dl_self, one_mul] using h)
  --> F : ℕ → Label × Space → ℝ;  hF : ∀ (p : ℕ), Tame (F p)
  --> on : ∀ (p q : ℕ), ∫ (z : Label × Space), F p z * F q z = SpinOrbitals.δ p q
  --> agrees : ∀ p < N, ∀ (z : Label × Space), z.1.copy = 0 → F p z = tag { spin := 0, copy := 0 } (e p) z
  obtain ⟨v, v1, v2, v3, v4⟩ := ex_vac
  --> v : Fock;  v1 : (total fun x => 1) v = 0;  v2 : ∀ (f : Label × Space → ℝ), Tame f → (remove f) v = 0
  --> v3 : ⟪v, v⟫ = 1;  v4 : ∀ (u : Fock), (total fun x => 1) u = 0 → ∃ x, u = x • v
  have once (p) (hp : p < N) : remove (F p) (embed 4 ψ) = destroy 0 (e p) (embed 4 ψ) := remove_embed hψ (hF p) (tame_orbital _ (he p)) (agrees p hp)
  have twice (p) (hp : p < N) (q) (hq : q < N) : remove (F q) (remove (F p) (embed 4 ψ)) = destroy 0 (e q) (destroy 0 (e p) (embed 4 ψ)) := by
    rw [once p hp, destroy_destroy, ← once q hq]; /-> ⊢ (remove (F q)) ((destroy 0 (e p)) (embed 4 ψ)) = -(destroy 0 (e p)) ((remove (F q)) (embed 4 ψ)) -/ exact remove_remove ..
  refine ⟨{ a := fun p => remove (F p), c := fun p => FockSpace.add (F p), N := total fun _ => 1, vac := v
            adj := fun p u w => inner_add ..
            aa := fun p q u => remove_remove ..
            ac := fun p q u => by rw [remove_add u (hF q) (hF p), on, hd]
            Na := fun p u => by simpa only [one_mul] using total_remove u (Bounded.const 1) (hF p)
            Nc := fun p u => by simpa only [one_mul] using total_add u (Bounded.const 1) (hF p)
            Nvac := v1, avac := fun p => v2 _ (hF p), nvac := v3, zero := v4
            bes := fun n u => sum_remove_le u (fun p _ => hF p) (Bounded.const 1) fun w hw => by
              --> n : ℕ;  u : Fock;  w : Label × Space → ℝ;  hw : Tame w
              --> ⊢ ∑ i ∈ range n, (∫ (y : Label × Space), F i y * w y) ^ 2 ≤ ∫ (y : Label × Space), 1 * w y * w y
              simpa only [one_mul, sq] using QM.bessel (range n) (fun p _ => (hF p).memLp) (fun p _ q _ => on p q) hw.memLp },
    embed 4 ψ, Vec.ext _ _ fun n z => ?_, by simpa only [inner_embed hP hψ hψ, sq] using h1, fun p hp q hq => ?_, fun p hp q hq r hr s hs => ?_⟩
  --> n : ℕ;  z : Fin n → Label × Space
  --> ⊢ Vec.part ({ a := fun p => remove (F p), c := fun p => add (F p), N := total fun x => 1, vac := v, adj := ⋯, aa := ⋯, ac := ⋯, Na := ⋯, Nc := ⋯, Nvac := v1, bes := ⋯, avac := ⋯, nvac := v3, zero := v4 }.N (embed 4 ψ)) n z = Vec.part (4 • embed 4 ψ) n z
  · dsimp only
    --> ⊢ Vec.part ((total fun x => 1) (embed 4 ψ)) n z = Vec.part (4 • embed 4 ψ) n z
    rw [part_total _ (Bounded.const 1)]
    --> ⊢ (∑ j, 1) * Vec.part (embed 4 ψ) n z = Vec.part (4 • embed 4 ψ) n z
    by_cases hn : n = 4
    --> hn : n = 4
    · subst hn; /-> z : Fin 4 → Label × Space  ⊢ (∑ j, 1) * Vec.part (embed 4 ψ) 4 z = Vec.part (4 • embed 4 ψ) 4 z -/ simp [part_smul]
    --> hn : ¬n = 4
    · simp [embed, part_smul, part_place (tame hψ), hn]
  --> p : ℕ;  hp : p < N;  q : ℕ;  hq : q < N
  --> ⊢ { a := fun p => remove (F p), c := fun p => add (F p), N := total fun x => 1, vac := v, adj := ⋯, aa := ⋯, ac := ⋯, Na := ⋯, Nc := ⋯, Nvac := v1, bes := ⋯, avac := ⋯, nvac := v3, zero := v4 }.g1 (embed 4 ψ) (embed 4 ψ) p q = spinRdm₁ 4 ψ 0 (e p) (e q)
  · simp only [Mdl.g1, once p hp, once q hq]; /-> ⊢ ⟪(destroy 0 (e p)) (embed 4 ψ), (destroy 0 (e q)) (embed 4 ψ)⟫ = spinRdm₁ 4 ψ 0 (e p) (e q) -/ exact inner_destroy₁ _ hP hψ (he p) (he q)
  --> p : ℕ;  hp : p < N;  q : ℕ;  hq : q < N;  r : ℕ;  hr : r < N;  s : ℕ;  hs : s < N
  --> ⊢ { a := fun p => remove (F p), c := fun p => add (F p), N := total fun x => 1, vac := v, adj := ⋯, aa := ⋯, ac := ⋯, Na := ⋯, Nc := ⋯, Nvac := v1, bes := ⋯, avac := ⋯, nvac := v3, zero := v4 }.g2 (embed 4 ψ) (embed 4 ψ) p q r s = …
  · simp only [Mdl.g2, twice p hp q hq, twice r hr s hs]; /-> ⊢ ⟪(destroy 0 (e q)) ((destroy 0 (e p)) (embed 4 ψ)), (destroy 0 (e s)) ((destroy 0 (e r)) (embed 4 ψ))⟫ = … -/ exact inner_destroy₂ _ _ hP hψ (he p) (he q) (he r) (he s)
theorem w_inv (c : Space) : Weight fun y : Space => ‖y - c‖⁻¹ := Weight.inv_norm (Onto.id.sub_const c)
theorem w_vne : Weight vne := by
  have := w_inv
  --> this : ∀ (c : Space), Weight fun y => ‖y - c‖⁻¹
  unfold vne; simp only [div_eq_mul_inv]; /-> ⊢ Weight fun y => -∑ x ∈ range 3, nZ x * ‖y - nuc x‖⁻¹ -/ fun_prop
theorem model_bound {n N e ε A W X cost E} (hn : n ≤ N) (he : ∀ p, Rapid (e p)) (h : psd N fun p q => dl p q - ∫ y, e p y * e q y)
    (h1 : OneB N e ε A) (h2 : TwoB n N e W X cost) (h3 : FinB n N ε A W X cost E) : Claim E := by
  refine (regular_molecule 4 4 nuclei).le_groundEnergy_iff_states.2 fun ψ ⟨a, b, hP, nm⟩ => ?_
  --> ψ : (Fin 4 → Space) → ℝ;  x✝ : (molecule 4 4 nuclei).IsState ψ;  a : ContDiff ℝ (↑⊤) ψ
  --> b : HasCompactSupport ψ;  hP : (molecule 4 4 nuclei).Allowed ψ
  --> nm : ∫ (x : Fin 4 → Space), ψ x ^ 2 = 1  ⊢ E ≤ (molecule 4 4 nuclei).energy ψ
  have hψ : Test ψ := ⟨a, b⟩
  have hR : Rapid ψ := hψ.trial.rapid
  obtain ⟨m, u, u4, u1, g1, g2⟩ := ex_model he h hP hR nm
  --> m : Mdl Fock;  u : Fock;  u4 : m.N u = 4 • u;  u1 : ⟪u, u⟫ = 1
  --> g1 : ∀ p < N, ∀ q < N, m.g1 u u p q = spinRdm₁ 4 ψ 0 (e p) (e q)
  --> g2 : ∀ p < N, ∀ q < N, ∀ r < N, ∀ s < N, m.g2 u u p q r s = spinRdm₂ 4 ψ 0 0 (e p) (e q) (e r) (e s)
  obtain ⟨τ, h3⟩ := h3 _ m u u4 u1
  --> τ : ℝ
  --> h3 : E ≤ ((enn + 4 * ε + ∑ p ∈ range N, ∑ q ∈ range N, A p q * m.g1 u u p q + S2 n fun p q => S2 n fun r s => W p q r s * m.g2 u u p q r s) + 2 * τ * S2 4 fun k l => S2 N fun p q => X (tri l + k) p q * m.t u p q k l) - τ ^ 2 * cost
  have sp (i : Fin 4) : spin 4 i = 0 := by simp [spin]
  have l1 := lift_spin (up := 4) 0 le_rfl hψ w_vne (t := range N) (f := e) (fun p _ => he p) (M := fun p q => -A p q) (e := ε) fun f hf => by
    --> f : Space → ℝ;  hf : Test f
    --> ⊢ ε * ∫ (y : Space), f y ^ 2 ≤ form₁ vne f f + ∑ a ∈ range N, ∑ b ∈ range N, -A a b * ((∫ (y : Space), e a y * f y) * ∫ (y : Space), e b y * f y)
    have := h1 f hf; simp only [neg_mul, sum_neg_distrib]; /-> this : (ε * ∫ (y : Space), f y ^ 2) + ∑ p ∈ range N, ∑ q ∈ range N, A p q * ((∫ (y : Space), e p y * f y) * ∫ (y : Space), e q y * f y) ≤ form₁ vne f f  ⊢ ε * ∫ (y : Space), f y ^ 2 ≤ form₁ vne f f + -∑ x ∈ range N, ∑ x_1 ∈ range N, A x x_1 * ((∫ (y : Space), e x y * f y) * ∫ (y : Space), e x_1 y * f y) -/ linarith
  --> l1 : (↑(spinCount 4 4 0) * ε * ∫ (x : Config 4), ψ x ^ 2) - ∑ a ∈ range N, ∑ b ∈ range N, -A a b * spinRdm₁ 4 ψ 0 (e a) (e b) ≤ ∑ i with spin 4 i = 0, ((∫ (x : Config 4), gradSqOf i ψ x) / 2 + ∫ (x : Config 4), vne (x i) * ψ x ^ 2)
  have l2 := two_lift m u hn h2 (∑ i with spin 4 i = 0, ∑ j with spin 4 j = 0 ∧ j ≠ i, ∫ x : Config 4, 2⁻¹ * ‖x i - x j‖⁻¹ * ψ x ^ 2) τ fun M hM => by
    --> M : (_ : ℕ) × ℕ → (_ : ℕ) × ℕ → ℝ
    --> hM : ∀ (w : (Fin 2 → Space) → ℝ), Test w → Pauli 2 w → ∑ a ∈ (range N).sigma range, ∑ b ∈ (range N).sigma range, M a b * (xx e w a.snd a.fst * xx e w b.snd b.fst) ≤ ∫ (y : Fin 2 → Space), 2⁻¹ * ‖y 0 - y 1‖⁻¹ * w y ^ 2
    --> ⊢ ∑ a ∈ (range N).sigma range, ∑ b ∈ (range N).sigma range, M a b * m.g2 u u a.snd a.fst b.snd b.fst ≤ ∑ i with spin 4 i = 0, ∑ j with spin 4 j = 0 ∧ j ≠ i, ∫ (x : Config 4), 2⁻¹ * ‖x i - x j‖⁻¹ * ψ x ^ 2
    have w2 : Weight fun y : Config 2 => ‖y 0 - y 1‖⁻¹ := Weight.inv_norm (Onto.pair 0 1)
    refine le_of_eq_of_le (sum_congr rfl fun a ha => sum_congr rfl fun b hb => ?_) (lift_pairs 0 0 hP hψ (w := fun y => 2⁻¹ * ‖y 0 - y 1‖⁻¹) (by fun_prop)
      (I := (range N).sigma range) (f := fun a => e a.2) (g := fun a => e a.1) (M := M) (fun a _ => ⟨he _, he _⟩) fun w a b => hM w a (b rfl))
    --> a : (_ : ℕ) × ℕ;  ha : a ∈ (range N).sigma range;  b : (_ : ℕ) × ℕ;  hb : b ∈ (range N).sigma range
    --> ⊢ M a b * m.g2 u u a.snd a.fst b.snd b.fst = M a b * spinRdm₂ 4 ψ 0 0 (e a.snd) (e a.fst) (e b.snd) (e b.fst)
    simp only [mem_sigma, mem_range] at ha hb
    --> ha : a.fst < N ∧ a.snd < a.fst;  hb : b.fst < N ∧ b.snd < b.fst
    rw [g2] <;> omega
  --> l2 : ((S2 n fun p q => S2 n fun r s => W p q r s * m.g2 u u p q r s) + 2 * τ * S2 4 fun k l => S2 N fun p q => X (tri l + k) p q * m.t u p q k l) - τ ^ 2 * cost ≤ ∑ i with spin 4 i = 0, ∑ j with spin 4 j = 0 ∧ j ≠ i, ∫ (x : Config 4), 2⁻¹ * ‖x i - x j‖⁻¹ * ψ x ^ 2
  have e1 : ⅀ p q < N, A p q * m.g1 u u p q = ⅀ p q < N, A p q * spinRdm₁ 4 ψ 0 (e p) (e q) :=
    rcongr fun p hp => rcongr fun q hq => by rw [g1 p hp q hq]
  simp only [sp, filter_true, neg_mul, sum_neg_distrib, nm, ← e1, show spinCount 4 4 0 = 4 from rfl] at l1
  --> l1 : ↑4 * ε * 1 - -∑ p ∈ range N, ∑ q ∈ range N, A p q * m.g1 u u p q ≤ ∑ x, ((∫ (x_1 : Config 4), gradSqOf x ψ x_1) / 2 + ∫ (x_1 : Config 4), vne (x_1 x) * ψ x_1 ^ 2)
  have e2 := sum_pairs_by_spin 4 fun i j => ∫ x : Config 4, 2⁻¹ * ‖x i - x j‖⁻¹ * ψ x ^ 2
  --> e2 : ∑ i, ∑ j < i, ((∫ (x : Config 4), 2⁻¹ * ‖x i - x j‖⁻¹ * ψ x ^ 2) + ∫ (x : Config 4), 2⁻¹ * ‖x j - x i‖⁻¹ * ψ x ^ 2) = ∑ s ∈ range 2, ∑ t ∈ range 2, ∑ i with spin 4 i = s, ∑ j with spin 4 j = t ∧ j ≠ i, ∫ (x : Config 4), 2⁻¹ * ‖x i - x j‖⁻¹ * ψ x ^ 2
  simp only [sum_range_succ, sum_range_zero, sp, zero_ne_one, filter_false, false_and, sum_empty, sum_const_zero, add_zero, zero_add] at e2 l2
  --> e2 : … = ∑ x with True, ∑ x_1 with True ∧ x_1 ≠ x, ∫ (x_2 : Config 4), 2⁻¹ * ‖x_2 x - x_2 x_1‖⁻¹ * ψ x_2 ^ 2
  --> l2 : … ≤ ∑ x with True, ∑ x_1 with True ∧ x_1 ≠ x, ∫ (x_2 : Config 4), 2⁻¹ * ‖x_2 x - x_2 x_1‖⁻¹ * ψ x_2 ^ 2
  rw [← e2] at l2
  --> l2 : … ≤ ∑ i, ∑ j < i, ((∫ (x : Config 4), 2⁻¹ * ‖x i - x j‖⁻¹ * ψ x ^ 2) + ∫ (x : Config 4), 2⁻¹ * ‖x j - x i‖⁻¹ * ψ x ^ 2)
  have e3 (i j) : (∫ x : Config 4, 2⁻¹ * ‖x i - x j‖⁻¹ * ψ x ^ 2) + (∫ x : Config 4, 2⁻¹ * ‖x j - x i‖⁻¹ * ψ x ^ 2) = ∫ x : Config 4, ‖x i - x j‖⁻¹ * ψ x ^ 2 := by
    have (x : Config 4) := norm_sub_rev (x j) (x i)
    --> this : ∀ (x : Config 4), ‖x j - x i‖ = ‖x i - x j‖
    simp only [this, mul_assoc, integral_const_mul]; /-> ⊢ (2⁻¹ * ∫ (a : Config 4), ‖a i - a j‖⁻¹ * ψ a ^ 2) + 2⁻¹ * ∫ (a : Config 4), ‖a i - a j‖⁻¹ * ψ a ^ 2 = … -/ ring
  simp only [e3] at l2
  --> l2 : … ≤ ∑ x, ∑ x_1 < x, ∫ (x_2 : Config 4), ‖x_2 x - x_2 x_1‖⁻¹ * ψ x_2 ^ 2
  have I {w : Config 4 → ℝ} (hw : Weight w) : Integrable fun x => w x * ψ x ^ 2 := by fun_prop
  have I1 (i) : Integrable fun x : Config 4 => vne (x i) * ψ x ^ 2 := I (by unfold vne; /-> i : Fin 4  ⊢ Weight fun x => -∑ a ∈ range 3, nZ a / ‖x i - nuc a‖ -/ fun_prop)
  have I2 (i j) : Integrable fun x : Config 4 => ‖x i - x j‖⁻¹ * ψ x ^ 2 := I (by fun_prop)
  have e4 : ∫ x, (molecule 4 4 nuclei).potential x * ψ x ^ 2 = (∑ i, ∑ j ∈ Iio i, ∫ x : Config 4, ‖x i - x j‖⁻¹ * ψ x ^ 2) + (∑ i, ∫ x : Config 4, vne (x i) * ψ x ^ 2) + enn := by
    have (x : Config 4) : (molecule 4 4 nuclei).potential x * ψ x ^ 2 = (∑ i, ∑ j ∈ Iio i, ‖x i - x j‖⁻¹ * ψ x ^ 2) + (∑ i, vne (x i) * ψ x ^ 2) + enn * ψ x ^ 2 := by
      simp only [molecule, enn_eq, coulomb]
      --> ⊢ (∑ i, (∑ j < i, 1 / ‖x i - x j‖ - (List.map (fun n => n.1 / ‖x i - n.2‖) nuclei).sum) + enn) * ψ x ^ 2 = …
      simp only [nuclei_eq, sum_nucleiOf, vne, nuc, ← sum_mul, sum_sub_distrib, sum_neg_distrib, one_div]; /-> ⊢ (∑ x_1, ∑ x_2 < x_1, ‖x x_1 - x x_2‖⁻¹ - ∑ x_1, ∑ x_2 ∈ range 3, nZ x_2 / ‖x x_1 - !₂[nX x_2 0, nX x_2 1, nX x_2 2]‖ + enn) * ψ x ^ 2 = (∑ i, ∑ i_1 < i, ‖x i - x i_1‖⁻¹) * ψ x ^ 2 + (-∑ x_1, ∑ a ∈ range 3, nZ a / ‖x x_1 - !₂[nX a 0, nX a 1, nX a 2]‖) * ψ x ^ 2 + enn * ψ x ^ 2 -/ ring
    have J (i) := integrable_finset_sum (Iio i) fun j _ => I2 i j
    --> J : ∀ (i : Fin 4), Integrable (fun a => ∑ i_1 < i, ‖a i - a i_1‖⁻¹ * ψ a ^ 2) volume
    have J2 := integrable_finset_sum univ fun i _ => J i
    --> J2 : Integrable (fun a => ∑ i, ∑ i_1 < i, ‖a i - a i_1‖⁻¹ * ψ a ^ 2) volume
    have J1 := integrable_finset_sum univ fun i _ => I1 i
    --> J1 : Integrable (fun a => ∑ i, vne (a i) * ψ a ^ 2) volume
    simp only [this]
    --> ⊢ ∫ (x : Fin 4 → Space), ∑ i, ∑ j < i, ‖x i - x j‖⁻¹ * ψ x ^ 2 + ∑ i, vne (x i) * ψ x ^ 2 + enn * ψ x ^ 2 = …
    rw [integral_add (J2.fun_add J1) (I (by fun_prop)), integral_add J2 J1, integral_const_mul, nm, mul_one, integral_finset_sum _ fun i _ => J i, integral_finset_sum _ fun i _ => I1 i]
    --> ⊢ ((∑ i, ∫ (a : Config 4), ∑ i_1 < i, ‖a i - a i_1‖⁻¹ * ψ a ^ 2) + ∑ i, ∫ (a : Config 4), vne (a i) * ψ a ^ 2) + enn = …
    simp only [fun i => integral_finset_sum (Iio i) fun j _ => I2 i j]
  rw [energy_eq (Weight.molecule _ _) hψ.trial, e4]
  --> ⊢ E ≤ ∑ i, (∫ (x : Config 4), gradSqOf i ψ x) / (2 * (molecule 4 4 nuclei).mass i) + (((∑ i, ∑ j < i, ∫ (x : Config 4), ‖x i - x j‖⁻¹ * ψ x ^ 2) + ∑ i, ∫ (x : Config 4), vne (x i) * ψ x ^ 2) + enn)
  simp only [molecule, mul_one, sum_add_distrib] at l1 ⊢
  --> l1 : ↑4 * ε - … ≤ ∑ x, … + ∑ x, …  ⊢ E ≤ ∑ x, (∫ (x_1 : Config 4), gradSqOf x ψ x_1) / 2 + …
  push_cast at l1
  --> l1 : 4 * ε - -∑ p ∈ range N, ∑ q ∈ range N, A p q * m.g1 u u p q ≤ ∑ x, (∫ (x_1 : Config 4), gradSqOf x ψ x_1) / 2 + ∑ x, ∫ (x_1 : Config 4), vne (x_1 x) * ψ x_1 ^ 2
  linarith
end
end

-- Module One
def One.Facts : Prop :=
  (∀ «s» : ℕ, «s» < (2 : ℕ) → (∀ «i» : ℕ, «i» < (Numerics.«onk» «s») → ((Numerics.«oi» «s» «i») < (Numerics.«nD»)))) ∧
  (∀ «a» : ℕ, «a» < (3 : ℕ) → (Numerics.psd (55 : ℕ) fun «i» «j» : ℕ => ((-(Numerics.«oM» ((Numerics.«nD») + «i») «a» ((Numerics.«nD») + «j»))) - ((0.000001 : ℝ) * (Numerics.«dl» «i» «j»))))) ∧
  (Numerics.psd ((Numerics.«nD») + (165 : ℕ)) fun «i» «j» : ℕ => ((∑ «a» ∈ Finset.range (3 : ℕ), (((Numerics.«nZ» «a») / (6 : ℝ)) * (Numerics.«o_g» «a» «i» «j»))) - (Numerics.«o_a» «i» «j»))) ∧
  True
section
section
open QM Numerics Finset Real MeasureTheory
set_option maxHeartbeats 200000

theorem nuc_z (a : ℕ) : nuc a 2 = 0 := by simp [nuc, nX]
theorem oB_it (X : Space) (hX : X 2 = 0) (t s : ℕ) (g h : Pr) : oB X (oIt X t g) (oIt X s h) =
    g.n * h.n * o_pq t s g.a g.x g.y h.a h.x h.y (X 0) (X 1) g.z h.z := by
  have e1 : ‖g.P h - X‖ ^ 2 = g_d2 (g.px h - X 0) (g.py h - X 1) (g.pz h) := by
    rw [nsq3]; /-> ⊢ g_d2 ((g.P h - X).ofLp 0) ((g.P h - X).ofLp 1) ((g.P h - X).ofLp 2) = … -/ simp [Pr.P, hX]
  have e2 : inner ℝ (h.c - g.c) (g.P h - X) = (h.x - g.x) * (g.px h - X 0) + (h.y - g.y) * (g.py h - X 1) + (h.z - g.z) * g.pz h := by
    rw [inn3]; /-> ⊢ (h.c - g.c).ofLp 0 * (g.P h - X).ofLp 0 + (h.c - g.c).ofLp 1 * (g.P h - X).ofLp 1 + (h.c - g.c).ofLp 2 * (g.P h - X).ofLp 2 = … -/ simp [Pr.P, Pr.c, hX]
  have e : o_pq t s g.a g.x g.y h.a h.x h.y (X 0) (X 1) g.z h.z = g_ov g.a h.a (g.d2 h) *
      o_q t s g.a h.a (g.u h) (g.d2 h) (‖g.P h - X‖ ^ 2) (inner ℝ (h.c - g.c) (g.P h - X)) := by rw [e1, e2]; /-> ⊢ … = g_ov g.a h.a (g.d2 h) * o_q t s g.a h.a (g.u h) (g.d2 h) (g_d2 (g.px h - X.ofLp 0) (g.py h - X.ofLp 1) (g.pz h)) ((h.x - g.x) * (g.px h - X.ofLp 0) + (h.y - g.y) * (g.py h - X.ofLp 1) + (h.z - g.z) * g.pz h) -/ rfl
  rw [e, ← mul_assoc]
  --> ⊢ ((oB X) (oIt X t g)) (oIt X s h) = g.n * h.n * g_ov g.a h.a (g.d2 h) * o_q t s g.a h.a (g.u h) (g.d2 h) (‖g.P h - X‖ ^ 2) (inner ℝ (h.c - g.c) (g.P h - X))
  show _ = g.S h * _
  --> ⊢ ((oB X) (oIt X t g)) (oIt X s h) = g.S h * …
  unfold o_q
  --> ⊢ ((oB X) (oIt X t g)) (oIt X s h) = g.S h * if t = 0 ∧ s = 0 then 4 else if t = 0 ∨ s = 0 then -4 * g_h g.a h.a (g.u h) (g.d2 h) (cou (g.u h) (‖g.P h - X‖ ^ 2)) else o_q2 g.a h.a (g.u h) (g.d2 h) (‖g.P h - X‖ ^ 2) (inner ℝ (h.c - g.c) (g.P h - X)) (cou (g.u h) (‖g.P h - X‖ ^ 2))
  by_cases ht : t = 0 <;> by_cases hs : s = 0
  --> ht : t = 0;  hs : s = 0
  · subst ht hs; rw [oB_00]; /-> e : o_pq 0 0 g.a g.x g.y h.a h.x h.y (X.ofLp 0) (X.ofLp 1) g.z h.z = g_ov g.a h.a (g.d2 h) * o_q 0 0 g.a h.a (g.u h) (g.d2 h) (‖g.P h - X‖ ^ 2) (inner ℝ (h.c - g.c) (g.P h - X))  ⊢ g.S h * 4 = g.S h * if 0 = 0 ∧ 0 = 0 then 4 else if 0 = 0 ∨ 0 = 0 then … else … -/ simp
  --> ht : t = 0;  hs : ¬s = 0
  · have a1 : h.u g = g.u h := by unfold Pr.u; /-> ⊢ 1 / (h.a + g.a) = 1 / (g.a + h.a) -/ rw [add_comm]
    have a2 : h.d2 g = g.d2 h := by unfold Pr.d2 g_d2; ring
    have a3 : h.P g = g.P h := by simp only [Pr.P, Pr.px, Pr.py, Pr.pz, add_comm]
    have a4 : h.S g = g.S h := by rw [← Pr.int_f, ← Pr.int_f, int_comm]
    subst ht; rw [oB_comm, oB_10 X _ _ hs, if_neg (by omega), if_pos (by omega), a1, a2, a3, a4]
    --> e : o_pq 0 s g.a g.x g.y h.a h.x h.y (X.ofLp 0) (X.ofLp 1) g.z h.z = g_ov g.a h.a (g.d2 h) * o_q 0 s g.a h.a (g.u h) (g.d2 h) (‖g.P h - X‖ ^ 2) (inner ℝ (h.c - g.c) (g.P h - X))
    --> ⊢ g.S h * (-4 * g_h h.a g.a (g.u h) (g.d2 h) (cou (g.u h) (‖g.P h - X‖ ^ 2))) = g.S h * (-4 * …)
    unfold g_h; /-> ⊢ g.S h * (-4 * (h.a * g.a * g.u h * (3 - 2 * (h.a * g.a * g.u h * g.d2 h)) - 6 * cou (g.u h) (‖g.P h - X‖ ^ 2) + 1 / 2)) = g.S h * (-4 * (g.a * h.a * g.u h * (3 - 2 * (g.a * h.a * g.u h * g.d2 h)) - 6 * cou (g.u h) (‖g.P h - X‖ ^ 2) + 1 / 2)) -/ ring
  --> ht : ¬t = 0;  hs : s = 0
  · subst hs; /-> e : o_pq t 0 g.a g.x g.y h.a h.x h.y (X.ofLp 0) (X.ofLp 1) g.z h.z = g_ov g.a h.a (g.d2 h) * o_q t 0 g.a h.a (g.u h) (g.d2 h) (‖g.P h - X‖ ^ 2) (inner ℝ (h.c - g.c) (g.P h - X))  ⊢ ((oB X) (oIt X t g)) (oIt X 0 h) = g.S h * if t = 0 ∧ 0 = 0 then 4 else if t = 0 ∨ 0 = 0 then … else … -/ rw [oB_10 X _ _ ht, if_neg (by omega), if_pos (by omega)]
  --> ht : ¬t = 0;  hs : ¬s = 0
  · rw [oB_11 X _ _ ht hs, if_neg (by omega), if_neg (by omega)]; /-> ⊢ g.S h * (4 * g_hh g.a h.a (g.u h) (g.d2 h) (‖g.P h - X‖ ^ 2) (inner ℝ (h.c - g.c) (g.P h - X)) (cou (g.u h) (‖g.P h - X‖ ^ 2)) + …) = g.S h * … -/ rfl
theorem o_pq_neg (t s : ℕ) (a x y b x2 y2 cx cy z z2 : ℝ) :
    o_pq t s a x y b x2 y2 cx cy (-z) z2 = o_pq t s a x y b x2 y2 cx cy z (-z2) := by
  simp only [o_pq, g_d2]
  generalize 1 / (a + b) = u
  --> u : ℝ  ⊢ (long)
  ring_nf
theorem oa_pos (a s i : ℕ) : 0 < oa a s i := by
  unfold oa; split_ifs
  --> h✝ : i < onk s  ⊢ 0 < ga (oi s i)
  exacts [ga_pos _, ‹_›, one_pos]
noncomputable def oP (a s i : ℕ) : Pr := ⟨oa a s i, og a s i 1, og a s i 2, og a s i 3, og a s i 4, oa_pos a s i⟩
noncomputable def oI (a s i : ℕ) : OV := oIt (nuc a) (oty s i) (oP a s i) + osg s • oIt (nuc a) (oty s i) (oP a s i).refl
theorem oI_same (a s i j : ℕ) (hj : j ≤ i) (hi : i < oni a s) : oB (nuc a) (oI a s i) (oI a s j) = oQ i a s j := by
  have hs : osg s * osg s = 1 := by unfold osg; /-> ⊢ ((if s = 0 then 1 else -1) * if s = 0 then 1 else -1) = 1 -/ split_ifs <;> norm_num
  have e (z z2 : ℝ) : o_zz a s i j z z2 = o_ij a s i j z z2 + osg s * o_ij a s i j z (-z2) := by
    unfold o_zz; split_ifs with h
    --> h : z = 0 ∨ z2 = 0
    --> ⊢ (1 + osg s) * o_ij a s i j z z2 = o_ij a s i j z z2 + osg s * o_ij a s i j z (-z2)
    · rcases h with rfl | rfl
      --> ⊢ (1 + osg s) * o_ij a s i j 0 z2 = o_ij a s i j 0 z2 + osg s * o_ij a s i j 0 (-z2)
      · unfold o_ij; rw [← o_pq_neg, neg_zero]; /-> ⊢ (1 + osg s) * o_pq (oty s i) (oty s j) (oa a s i) (og a s i 1) (og a s i 2) (oa a s j) (og a s j 1) (og a s j 2) (onX a 0) (onX a 1) 0 z2 = o_pq (oty s i) (oty s j) (oa a s i) (og a s i 1) (og a s i 2) (oa a s j) (og a s j 1) (og a s j 2) (onX a 0) (onX a 1) 0 z2 + osg s * o_pq (oty s i) (oty s j) (oa a s i) (og a s i 1) (og a s i 2) (oa a s j) (og a s j 1) (og a s j 2) (onX a 0) (onX a 1) 0 z2 -/ ring
      --> ⊢ (1 + osg s) * o_ij a s i j z 0 = o_ij a s i j z 0 + osg s * o_ij a s i j z (-0)
      · rw [neg_zero]; /-> ⊢ (1 + osg s) * o_ij a s i j z 0 = o_ij a s i j z 0 + osg s * o_ij a s i j z 0 -/ ring
    --> h : ¬(z = 0 ∨ z2 = 0)
    --> ⊢ o_ij a s i j z z2 + osg s * o_ij a s i j z (-z2) = o_ij a s i j z z2 + osg s * o_ij a s i j z (-z2)
    · rfl
  have x0 : nuc a 0 = onX a 0 := rfl
  have x1 : nuc a 1 = onX a 1 := rfl
  unfold oQ; rw [if_pos ⟨hj, hi⟩, e]
  --> ⊢ … = 2 * og a s i 4 * og a s j 4 * (o_ij a s i j (og a s i 3) (og a s j 3) + osg s * o_ij a s i j (og a s i 3) (-og a s j 3))
  simp only [oI, map_add, map_smul, LinearMap.add_apply, LinearMap.smul_apply, smul_eq_mul, oB_it (nuc a) (nuc_z a),
    Pr.refl, oP, o_pq_neg, neg_neg, o_ij, x0, x1]
  generalize o_pq _ _ _ _ _ _ _ _ _ _ _ (og a s j 3) = A
  --> A : ℝ  ⊢ (long)
  linear_combination og a s i 4 * og a s j 4 * A * hs
theorem oI_opp (a s t i j : ℕ) (h : osg t = -osg s) : oB (nuc a) (oI a s i) (oI a t j) = 0 := by
  have hs : osg s * osg s = 1 := by unfold osg; split_ifs <;> norm_num
  simp only [oI, map_add, map_smul, LinearMap.add_apply, LinearMap.smul_apply, smul_eq_mul, oB_it (nuc a) (nuc_z a),
    Pr.refl, oP, o_pq_neg, neg_neg, h]
  generalize o_pq _ _ _ _ _ _ _ _ _ _ _ (og a t j 3) = A
  --> A : ℝ  ⊢ (long)
  linear_combination -og a s i 4 * og a t j 4 * A * hs
noncomputable def oPp (a J : ℕ) : OV := ⅀ i < (oni a (opr J)), oL J a i • oI a (opr J) i
theorem oB_sum (X : Space) (n m : ℕ) (x y : ℕ → ℝ) (p q : ℕ → OV) :
    oB X (⅀ i < n, x i • p i) (⅀ j < m, y j • q j) = ⅀ i < n, ⅀ j < m, x i * oB X (p i) (q j) * y j := by
  rw [map_sum (oB X), LinearMap.sum_apply]
  --> ⊢ ∑ d ∈ range n, ((oB X) (x d • p d)) (∑ j ∈ range m, y j • q j) = …
  refine rcongr fun i _ => ?_
  --> i : ℕ;  x✝ : i < n
  --> ⊢ ((oB X) (x i • p i)) (∑ j ∈ range m, y j • q j) = ∑ j ∈ range m, x i * ((oB X) (p i)) (q j) * y j
  rw [map_sum]
  --> ⊢ ∑ x_1 ∈ range m, ((oB X) (x i • p i)) (y x_1 • q x_1) = ∑ j ∈ range m, x i * ((oB X) (p i)) (q j) * y j
  refine rcongr fun j _ => ?_
  --> j : ℕ;  x✝ : j < m  ⊢ ((oB X) (x i • p i)) (y j • q j) = x i * ((oB X) (p i)) (q j) * y j
  simp only [map_smul, LinearMap.smul_apply, smul_eq_mul]; /-> ⊢ y j * (x i * ((oB X) (p i)) (q j)) = x i * ((oB X) (p i)) (q j) * y j -/ ring
theorem oB_suml (X : Space) (n : ℕ) (x : ℕ → ℝ) (p : ℕ → OV) (q : OV) :
    oB X (⅀ i < n, x i • p i) q = ⅀ i < n, x i * oB X (p i) q := by
  rw [map_sum (oB X), LinearMap.sum_apply]
  --> ⊢ ∑ d ∈ range n, ((oB X) (x d • p d)) q = ∑ i ∈ range n, x i * ((oB X) (p i)) q
  simp only [map_smul, LinearMap.smul_apply, smul_eq_mul]
theorem tri_half (n : ℕ) (B : ℕ → ℕ → ℝ) (hB : ∀ i j, B i j = B j i) (x y : ℕ → ℝ) :
    ⅀ i j < n, x i * B i j * y j = (⅀ i < n, x i * ((⅀ j < i, B i j * y j) + B i i * y i / 2))
      + ⅀ i < n, y i * ((⅀ j < i, B i j * x j) + B i i * x i / 2) := by
  induction n with
  --> ⊢ ∑ i ∈ range 0, ∑ j ∈ range 0, x i * B i j * y j = ∑ i ∈ range 0, … + ∑ i ∈ range 0, …
  | zero => simp
  | succ n ih =>
    --> ih : ∑ i ∈ range n, ∑ j ∈ range n, x i * B i j * y j = ∑ i ∈ range n, x i * (∑ j ∈ range i, B i j * y j + B i i * y i / 2) + ∑ i ∈ range n, y i * (∑ j ∈ range i, B i j * x j + B i i * x i / 2)
    --> ⊢ ∑ i ∈ range (n + 1), ∑ j ∈ range (n + 1), x i * B i j * y j = ∑ i ∈ range (n + 1), … + ∑ i ∈ range (n + 1), …
    simp only [sum_range_succ, sum_add_distrib]
    --> ⊢ ∑ x_1 ∈ range n, ∑ j ∈ range n, x x_1 * B x_1 j * y j + ∑ j ∈ range n, x n * B n j * y j + (∑ x_1 ∈ range n, x x_1 * B x_1 n * y n + x n * B n n * y n) = ∑ i ∈ range n, … + x n * (∑ j ∈ range n, B n j * y j + B n n * y n / 2) + (∑ i ∈ range n, … + y n * (∑ j ∈ range n, B n j * x j + B n n * x n / 2))
    have a : ⅀ i < n, x i * B i n * y n = y n * ⅀ j < n, B n j * x j := by
      rw [mul_sum]; /-> ⊢ ∑ i ∈ range n, x i * B i n * y n = ∑ i ∈ range n, y n * (B n i * x i) -/ exact rcongr fun i _ => by rw [hB]; /-> i : ℕ;  x✝ : i < n  ⊢ x i * B n i * y n = y n * (B n i * x i) -/ ring
    have b : ⅀ j < n, x n * B n j * y j = x n * ⅀ j < n, B n j * y j := by
      rw [mul_sum]; /-> ⊢ ∑ j ∈ range n, x n * B n j * y j = ∑ i ∈ range n, x n * (B n i * y i) -/ exact rcongr fun i _ => by ring
    linear_combination ih + a + b
theorem oPp_pp (a J K : ℕ) : oB (nuc a) (oPp a J) (oPp a K) = oM J a K + oM K a J := by
  unfold oPp oM; rw [oB_sum]
  --> ⊢ ∑ i ∈ range (oni a (opr J)), ∑ j ∈ range (oni a (opr K)), oL J a i * ((oB (nuc a)) (oI a (opr J) i)) (oI a (opr K) j) * oL K a j = (if opr J = opr K then ∑ i ∈ range (oni a (opr J)), oL J a i * oT K a i else 0) + if opr K = opr J then ∑ i ∈ range (oni a (opr K)), oL K a i * oT J a i else 0
  by_cases h : opr J = opr K
  --> h : opr J = opr K
  · have e (L : ℕ) (hL : opr L = opr K) (i : ℕ) (hi : i < oni a (opr K)) : oT L a i =
        (⅀ j < i, oB (nuc a) (oI a (opr K) i) (oI a (opr K) j) * oL L a j) + oB (nuc a) (oI a (opr K) i) (oI a (opr K) i) * oL L a i / 2 := by
      unfold oT o_t; rw [hL, if_pos hi, oI_same _ _ _ _ le_rfl hi]
      --> ⊢ ∑ j ∈ range i, oQ i a (opr K) j * oL L a j + oQ i a (opr K) i * oL L a i / 2 = … + oQ i a (opr K) i * oL L a i / 2
      exact congrArg₂ (· + ·) (rcongr fun j hj => by rw [oI_same _ _ _ _ hj.le hi]) rfl
    rw [if_pos h, if_pos h.symm, h, tri_half _ _ fun i j => oB_comm _ _ _]
    exact congrArg₂ (· + ·) (rcongr fun i hi => by rw [e K rfl i hi]) (rcongr fun i hi => by rw [e J h i hi])
  --> h : ¬opr J = opr K
  · rw [if_neg h, if_neg (Ne.symm h)]
    --> ⊢ ∑ i ∈ range (oni a (opr J)), ∑ j ∈ range (oni a (opr K)), oL J a i * ((oB (nuc a)) (oI a (opr J) i)) (oI a (opr K) j) * oL K a j = 0 + 0
    have : osg (opr K) = -osg (opr J) := by
      unfold opr at *; /-> h : ¬(if opar J = 0 then 0 else 1) = if opar K = 0 then 0 else 1  ⊢ osg (if opar K = 0 then 0 else 1) = -osg (if opar J = 0 then 0 else 1) -/ split_ifs at * <;> simp_all [osg]
    simp [oI_opp a _ _ _ _ this]
theorem oPp_f (hF : Frame.Facts) (h : One.Facts) {e : ℕ → Space → ℝ} (he : IsFrame e) {f : Space → ℝ} (hf : Trial f) (a J : ℕ) :
    oB (nuc a) (oPp a J) (oFf hf) = ⅀ K < nD, o_l J a (opr J) K * ∫ y, e K y * f y := by
  have hs : opr J < 2 := by unfold opr; /-> ⊢ (if opar J = 0 then 0 else 1) < 2 -/ split_ifs <;> omega
  have g (i : ℕ) (hi : i < nD) : ∫ y, (gP i).f y * f y = ⅀ K < nD, fC i K * ∫ y, e K y * f y := by
    simp only [he.exp i hi]
    --> ⊢ ∫ (y : Space), (∑ p ∈ range nD, fC i p * e p y) * f y = ∑ K ∈ range nD, fC i K * ∫ (y : Space), e K y * f y
    exact Calculus.integral_sum_mul _ _ fun K _ => (he.rapid K).memLp.integrable_mul hf.memLp
  unfold oPp o_l
  --> ⊢ ((oB (nuc a)) (∑ i ∈ range (oni a (opr J)), oL J a i • oI a (opr J) i)) (oFf hf) = ∑ K ∈ range nD, (∑ i ∈ range (onk (opr J)), oL J a i * oE K (opr J) i) * ∫ (y : Space), e K y * f y
  generalize opr J = s at *
  --> s : ℕ;  hs : s < 2
  --> ⊢ ((oB (nuc a)) (∑ i ∈ range (oni a s), oL J a i • oI a s i)) (oFf hf) = ∑ K ∈ range nD, (∑ i ∈ range (onk s), oL J a i * oE K s i) * ∫ (y : Space), e K y * f y
  have b (i : ℕ) : oB (nuc a) (oI a s i) (oFf hf) = ⅀ K < nD, oE K s i * ∫ y, e K y * f y := by
    simp only [oI, map_add, map_smul, LinearMap.add_apply, LinearMap.smul_apply, smul_eq_mul, oB_if, oty, oE]
    --> ⊢ ((if (if i < onk s then 0 else 1) = 0 then ∫ (y : Space), (oP a s i).f y * f y else 0) + osg s * if (if i < onk s then 0 else 1) = 0 then ∫ (y : Space), (oP a s i).refl.f y * f y else 0) = ∑ K ∈ range nD, (if i < onk s then fC (oi s i) K + osg s * fC (gm (oi s i)) K else 0) * ∫ (y : Space), e K y * f y
    by_cases hi : i < onk s
    --> hi : i < onk s
    · have l := h.1 s hs i hi
      --> l : oi s i < nD
      have : oP a s i = gP (oi s i) := by simp only [oP, gP, oa, og, if_pos hi]
      simp only [if_pos hi, if_true]
      --> ⊢ (∫ (y : Space), (oP a s i).f y * f y) + osg s * … = ∑ x ∈ range nD, (fC (oi s i) x + osg s * fC (gm (oi s i)) x) * ∫ (y : Space), e x y * f y
      rw [this, ← gP_gm hF l, g _ l, g _ (hF.1 _ l).1, mul_sum, ← sum_add_distrib]
      --> ⊢ ∑ x ∈ range nD, ((fC (oi s i) x * ∫ (y : Space), e x y * f y) + osg s * (fC (gm (oi s i)) x * ∫ (y : Space), e x y * f y)) = …
      exact rcongr fun K _ => by ring
    --> hi : ¬i < onk s
    · simp [hi]
  rw [oB_suml, rcut (show onk s ≤ oni a s from Nat.le_add_right _ _) fun i _ hi => by simp [b, oE, not_lt.2 hi]]
  --> ⊢ ∑ i ∈ range (onk s), oL J a i * ((oB (nuc a)) (oI a s i)) (oFf hf) = …
  simp only [b, mul_sum, sum_mul, mul_assoc]; /-> ⊢ ∑ x ∈ range (onk s), ∑ i ∈ range nD, oL J a x * (oE i s x * ∫ (y : Space), e i y * f y) = ∑ x ∈ range nD, ∑ x_1 ∈ range (onk s), oL J a x_1 * (oE x s x_1 * ∫ (y : Space), e x y * f y) -/ exact sum_comm
theorem one_nuc (hF : Frame.Facts) (h : One.Facts) {e : ℕ → Space → ℝ} (he : IsFrame e) {f : Space → ℝ} (hf : Trial f)
    (a : ℕ) (ha : a < 3) : ∃ v : ℕ → ℝ, (∀ j < nD, v j = ∫ y, e j y * f y) ∧
      ⅀ J K < (nD + 55), v J * oF J a K * v K ≤ form₁ (vH (nuc a)) f f + 3 / 4 * ∫ y, f y ^ 2 := by
  have sy (n : ℕ) (M : ℕ → ℕ → ℝ) (z : ℕ → ℝ) : ⅀ i j < n, z i * (M i j + M j i) * z j = 2 * ⅀ i j < n, z i * M i j * z j := by
    simp only [mul_add, add_mul, sum_add_distrib, two_mul]
    --> ⊢ ∑ x ∈ range n, ∑ x_1 ∈ range n, z x * M x x_1 * z x_1 + ∑ x ∈ range n, ∑ x_1 ∈ range n, z x * M x_1 x * z x_1 = ∑ x ∈ range n, ∑ x_1 ∈ range n, z x * M x x_1 * z x_1 + ∑ x ∈ range n, ∑ x_1 ∈ range n, z x * M x x_1 * z x_1
    refine congrArg₂ (· + ·) rfl (sum_comm.trans (rcongr fun i _ => rcongr fun j _ => by ring))
  obtain ⟨v, h1, h2⟩ := oB_exists (nuc a) nD (oPp a) (fun z hz => psd_strict (by norm_num) (h.2.1 a ha) z (by
    --> z : ℕ → ℝ
    --> hz : 0 ≤ ((oB (nuc a)) (∑ k ∈ range 55, z k • oPp a (nD + k))) (∑ k ∈ range 55, z k • oPp a (nD + k))
    --> ⊢ ∑ i ∈ range 55, ∑ j ∈ range 55, z i * -oM (nD + i) a (nD + j) * z j ≤ 0
    rw [oB_sum] at hz; simp only [oPp_pp] at hz
    rw [sy 55 fun i j => oM (nD + i) a (nD + j)] at hz
    --> hz : 0 ≤ 2 * ∑ i ∈ range 55, ∑ j ∈ range 55, z i * oM (nD + i) a (nD + j) * z j
    simp only [mul_neg, neg_mul, sum_neg_distrib]; linear_combination hz / 2)) (oFf hf) fun j => ∫ y, e j y * f y
  --> v : ℕ → ℝ;  h1 : ∀ j < nD, v j = ∫ (y : Space), e j y * f y
  --> h2 : 2 * ((oB (nuc a)) (∑ j ∈ range (nD + 55), v j • oPp a j)) (oFf hf) - ((oB (nuc a)) (∑ j ∈ range (nD + 55), v j • oPp a j)) (∑ j ∈ range (nD + 55), v j • oPp a j) ≤ ((oB (nuc a)) (oFf hf)) (oFf hf)
  refine ⟨v, h1, le_of_eq_of_le ?_ (h2.trans (oB_ff _ hf).le)⟩
  --> ⊢ … = 2 * ((oB (nuc a)) (∑ j ∈ range (nD + 55), v j • oPp a j)) (oFf hf) - ((oB (nuc a)) (∑ j ∈ range (nD + 55), v j • oPp a j)) (∑ j ∈ range (nD + 55), v j • oPp a j)
  rw [oB_sum, oB_suml]; simp only [oPp_pp]
  --> ⊢ … = 2 * ∑ i ∈ range (nD + 55), v i * ((oB (nuc a)) (oPp a i)) (oFf hf) - ∑ x ∈ range (nD + 55), ∑ x_1 ∈ range (nD + 55), v x * (oM x a x_1 + oM x_1 a x) * v x_1
  rw [sy _ fun i j => oM i a j, mul_sum, mul_sum, ← sum_sub_distrib]
  --> ⊢ … = ∑ x ∈ range (nD + 55), (2 * (v x * ((oB (nuc a)) (oPp a x)) (oFf hf)) - 2 * ∑ j ∈ range (nD + 55), v x * oM x a j * v j)
  refine rcongr fun J _ => ?_
  --> J : ℕ;  x✝ : J < nD + 55
  --> ⊢ … = 2 * (v J * ((oB (nuc a)) (oPp a J)) (oFf hf)) - 2 * ∑ j ∈ range (nD + 55), v J * oM J a j * v j
  have : oB (nuc a) (oPp a J) (oFf hf) = ⅀ K < (nD + 55), (if K < nD then o_l J a (opr J) K else 0) * v K := by
    rw [oPp_f hF h he, rcut (Nat.le_add_right nD 55) fun i _ hi => by simp [not_lt.2 hi]]
    --> ⊢ ∑ K ∈ range nD, o_l J a (opr J) K * ∫ (y : Space), e K y * f y = ∑ i ∈ range nD, (if i < nD then o_l J a (opr J) i else 0) * v i
    exact rcongr fun K hK => by rw [if_pos hK, h1 K hK]
  rw [this]; simp only [mul_sum]; rw [← sum_sub_distrib]
  --> ⊢ … = ∑ x ∈ range (nD + 55), (2 * (v J * ((if x < nD then o_l J a (opr J) x else 0) * v x)) - 2 * (v J * oM J a x * v x))
  exact rcongr fun K _ => by unfold oF; /-> K : ℕ;  x✝ : K < nD + 55  ⊢ v J * (2 * ((if K < nD then o_l J a (opr J) K else 0) - oM J a K)) * v K = 2 * (v J * ((if K < nD then o_l J a (opr J) K else 0) * v K)) - 2 * (v J * oM J a K * v K) -/ ring
theorem form_vne {f : Space → ℝ} (hf : Trial f) : form₁ vne f f = ⅀ a < 3, nZ a / 6 * form₁ (vH (nuc a)) f f := by
  have : ∫ y, vne y * f y ^ 2 = ⅀ a < 3, nZ a / 6 * ∫ y, vH (nuc a) y * f y ^ 2 := by
    rw [← Calculus.integral_sum_mul _ _ fun a _ => by have := w_vH (nuc a); /-> a : ℕ;  x✝ : a ∈ range 3;  this : Weight (vH (nuc a))  ⊢ Integrable (fun x => vH (nuc a) x * f x ^ 2) volume -/ fun_prop]
    --> ⊢ ∫ (y : Space), vne y * f y ^ 2 = ∫ (x : Space), (∑ i ∈ range 3, nZ i / 6 * vH (nuc i) x) * f x ^ 2
    refine integral_congr_ae (ae_of_all _ fun y => congrArg₂ (· * ·) ?_ rfl)
    --> y : Space  ⊢ vne y = ∑ i ∈ range 3, nZ i / 6 * vH (nuc i) y
    simp only [vne, vH, sum_range_succ, sum_range_zero]; /-> ⊢ -(0 + nZ 0 / ‖y - nuc 0‖ + nZ 1 / ‖y - nuc 1‖ + nZ 2 / ‖y - nuc 2‖) = 0 + nZ 0 / 6 * (-6 / ‖y - nuc 0‖) + nZ 1 / 6 * (-6 / ‖y - nuc 1‖) + nZ 2 / 6 * (-6 / ‖y - nuc 2‖) -/ ring
  simp only [form₁_self w_vne hf, form₁_self (w_vH _) hf, this]
  --> ⊢ (∫ (x : Space), gradSq f x) / 2 + ∑ a ∈ range 3, nZ a / 6 * ∫ (y : Space), vH (nuc a) y * f y ^ 2 = ∑ x ∈ range 3, nZ x / 6 * ((∫ (x : Space), gradSq f x) / 2 + ∫ (x_1 : Space), vH (nuc x) x_1 * f x_1 ^ 2)
  simp [sum_range_succ, nZ]; ring
theorem one_body (hd : Dims.Facts) (hF : Frame.Facts) (h : One.Facts) {e : ℕ → Space → ℝ} (he : IsFrame e) :
    OneB nP e (-3 / 4) aA := by
  intro f hf
  --> f : Space → ℝ;  hf : Test f
  --> ⊢ (-3 / 4 * ∫ (y : Space), f y ^ 2) + ∑ p ∈ range nP, ∑ q ∈ range nP, aA p q * ((∫ (y : Space), e p y * f y) * ∫ (y : Space), e q y * f y) ≤ form₁ vne f f
  choose! v h1 h2 using one_nuc hF h he hf.trial
  --> v : ℕ → ℕ → ℝ;  h1 : ∀ a < 3, ∀ j < nD, v a j = ∫ (y : Space), e j y * f y
  --> h2 : ∀ a < 3, ∑ J ∈ range (nD + 55), ∑ K ∈ range (nD + 55), v a J * oF J a K * v a K ≤ form₁ (vH (nuc a)) f f + 3 / 4 * ∫ (y : Space), f y ^ 2
  obtain ⟨w, hw⟩ : ∃ w : ℕ → ℝ, ∀ I, w I = if I < nD then ∫ y, e I y * f y else v ((I - nD) / 55) (nD + (I - nD) % 55) :=
    ⟨_, fun _ => rfl⟩
  have hin (a I : ℕ) : o_in a I = 1 ↔ I < nD ∨ nD + 55 * a ≤ I ∧ I < nD + 55 * a + 55 := by
    unfold o_in; /-> ⊢ (if … then 1 else 0) = 1 ↔ I < nD ∨ nD + 55 * a ≤ I ∧ I < nD + 55 * a + 55 -/ split_ifs with hh <;> simp only [hh] <;> simp
  have r (a : ℕ) (ha : a < 3) (F : ℕ → ℝ) : (⅀ I < (nD + 165), if o_in a I = 1 then w I * F (o_loc a I) else 0)
      = ⅀ J < (nD + 55), v a J * F J := by
    rw [← sum_filter]
    --> ⊢ ∑ a_1 ∈ range (nD + 165) with o_in a a_1 = 1, w a_1 * F (o_loc a a_1) = ∑ J ∈ range (nD + 55), v a J * F J
    refine sum_nbij' (o_loc a) (fun J => if J < nD then J else J + 55 * a) ?_ ?_ ?_ ?_ ?_ <;>
      simp only [mem_filter, mem_range, hin, o_loc] <;> intro I hI
    --> I : ℕ;  hI : I < nD + 165 ∧ (I < nD ∨ nD + 55 * a ≤ I ∧ I < nD + 55 * a + 55)
    --> ⊢ (if I < nD then I else I - 55 * a) < nD + 55
    · split_ifs <;> omega
    --> I : ℕ;  hI : I < nD + 55
    --> ⊢ (if I < nD then I else I + 55 * a) < nD + 165 ∧ ((if I < nD then I else I + 55 * a) < nD ∨ (nD + 55 * a ≤ if I < nD then I else I + 55 * a) ∧ (if I < nD then I else I + 55 * a) < nD + 55 * a + 55)
    · split_ifs <;> omega
    --> I : ℕ;  hI : I < nD + 165 ∧ (I < nD ∨ nD + 55 * a ≤ I ∧ I < nD + 55 * a + 55)
    --> ⊢ (if (if I < nD then I else I - 55 * a) < nD then if I < nD then I else I - 55 * a else (if I < nD then I else I - 55 * a) + 55 * a) = I
    · split_ifs <;> omega
    --> I : ℕ;  hI : I < nD + 55
    --> ⊢ (if (if I < nD then I else I + 55 * a) < nD then if I < nD then I else I + 55 * a else (if I < nD then I else I + 55 * a) - 55 * a) = I
    · split_ifs <;> omega
    --> I : ℕ;  hI : I < nD + 165 ∧ (I < nD ∨ nD + 55 * a ≤ I ∧ I < nD + 55 * a + 55)
    --> ⊢ w I * F (if I < nD then I else I - 55 * a) = v a (if I < nD then I else I - 55 * a) * F (if I < nD then I else I - 55 * a)
    · rw [hw]; split_ifs with l
      --> l : I < nD  ⊢ (∫ (y : Space), e I y * f y) * F I = v a I * F I
      · rw [h1 a ha I l]
      --> l : ¬I < nD
      --> ⊢ v ((I - nD) / 55) (nD + (I - nD) % 55) * F (I - 55 * a) = v a (I - 55 * a) * F (I - 55 * a)
      · rw [show (I - nD) / 55 = a by omega, show nD + (I - nD) % 55 = I - 55 * a by omega]
  have r2 (a : ℕ) (ha : a < 3) : ⅀ I J < (nD + 165), w I * o_g a I J * w J ≤ form₁ (vH (nuc a)) f f + 3 / 4 * ∫ y, f y ^ 2 := by
    refine le_of_eq_of_le ?_ (h2 a ha)
    --> ⊢ … = ∑ J ∈ range (nD + 55), ∑ K ∈ range (nD + 55), v a J * oF J a K * v a K
    simp only [mul_assoc, ← mul_sum]
    --> ⊢ ∑ x ∈ range (nD + 165), w x * ∑ i ∈ range (nD + 165), o_g a x i * w i = ∑ x ∈ range (nD + 55), v a x * ∑ i ∈ range (nD + 55), oF x a i * v a i
    rw [← r a ha]
    --> ⊢ … = ∑ I ∈ range (nD + 165), if o_in a I = 1 then w I * ∑ i ∈ range (nD + 55), oF (o_loc a I) a i * v a i else 0
    refine rcongr fun I _ => ?_
    --> I : ℕ;  x✝ : I < nD + 165  ⊢ w I * ∑ i ∈ range (nD + 165), o_g a I i * w i = …
    unfold o_g; split_ifs
    --> h✝ : o_in a I = 1
    --> ⊢ w I * ∑ x ∈ range (nD + 165), (if o_in a x = 1 then oF (o_loc a I) a (o_loc a x) else 0) * w x = …
    · simp only [mul_comm _ (v a _)]; rw [← r a ha]
      --> ⊢ … = w I * ∑ I_1 ∈ range (nD + 165), if o_in a I_1 = 1 then w I_1 * oF (o_loc a I) a (o_loc a I_1) else 0
      exact congrArg _ (rcongr fun J _ => by split_ifs <;> ring)
    --> h✝ : ¬o_in a I = 1  ⊢ w I * ∑ x ∈ range (nD + 165), 0 * w x = 0
    · simp
  have l := hd.1.2.2.2
  --> l : nP ≤ nD
  have r3 : ⅀ I J < (nD + 165), w I * o_a I J * w J = ⅀ p q < nP, aA p q * ((∫ y, e p y * f y) * ∫ y, e q y * f y) := by
    rw [rcut (show nP ≤ nD + 165 by omega) fun i _ hi => by simp [o_a, not_lt.2 hi]]
    --> ⊢ ∑ i ∈ range nP, ∑ J ∈ range (nD + 165), w i * o_a i J * w J = …
    refine rcongr fun p hp => ?_
    --> p : ℕ;  hp : p < nP  ⊢ ∑ J ∈ range (nD + 165), w p * o_a p J * w J = …
    rw [rcut (show nP ≤ nD + 165 by omega) fun i _ hi => by simp [o_a, not_lt.2 hi]]
    --> ⊢ ∑ i ∈ range nP, w p * o_a p i * w i = …
    refine rcongr fun q hq => ?_
    --> q : ℕ;  hq : q < nP
    --> ⊢ w p * o_a p q * w q = aA p q * ((∫ (y : Space), e p y * f y) * ∫ (y : Space), e q y * f y)
    rw [o_a, if_pos ⟨hp, hq⟩, hw, hw, if_pos (by omega), if_pos (by omega)]; /-> ⊢ (∫ (y : Space), e p y * f y) * aA p q * ∫ (y : Space), e q y * f y = … -/ ring
  have p := h.2.2.1 w
  have ex (I J : ℕ) : w I * ((⅀ a < 3, nZ a / 6 * o_g a I J) - o_a I J) * w J = 2 / 3 * (w I * o_g 0 I J * w J)
      + 1 / 6 * (w I * o_g 1 I J * w J) + 1 / 6 * (w I * o_g 2 I J * w J) - w I * o_a I J * w J := by
    simp [sum_range_succ, nZ]; /-> ⊢ w I * (4 / 6 * o_g 0 I J + 6⁻¹ * o_g 1 I J + 6⁻¹ * o_g 2 I J - o_a I J) * w J = 2 / 3 * (w I * o_g 0 I J * w J) + 6⁻¹ * (w I * o_g 1 I J * w J) + 6⁻¹ * (w I * o_g 2 I J * w J) - w I * o_a I J * w J -/ ring
  simp only [ex] at p
  --> p : 0 ≤ ∑ x ∈ range (nD + 165), ∑ x_1 ∈ range (nD + 165), (2 / 3 * (w x * o_g 0 x x_1 * w x_1) + 1 / 6 * (w x * o_g 1 x x_1 * w x_1) + 1 / 6 * (w x * o_g 2 x x_1 * w x_1) - w x * o_a x x_1 * w x_1)
  simp only [sum_sub_distrib, sum_add_distrib, ← mul_sum] at p
  --> p : 0 ≤ 2 / 3 * ∑ i ∈ range (nD + 165), ∑ i_1 ∈ range (nD + 165), w i * o_g 0 i i_1 * w i_1 + 1 / 6 * ∑ i ∈ range (nD + 165), ∑ i_1 ∈ range (nD + 165), w i * o_g 1 i i_1 * w i_1 + 1 / 6 * ∑ i ∈ range (nD + 165), ∑ i_1 ∈ range (nD + 165), w i * o_g 2 i i_1 * w i_1 - ∑ x ∈ range (nD + 165), ∑ x_1 ∈ range (nD + 165), w x * o_a x x_1 * w x_1
  have z : nZ 0 = 4 ∧ nZ 1 = 1 ∧ nZ 2 = 1 := by simp [nZ]
  rw [form_vne hf.trial, sum_range_succ, sum_range_succ, sum_range_one, z.1, z.2.1, z.2.2, ← r3]
  --> ⊢ (-3 / 4 * ∫ (y : Space), f y ^ 2) + ∑ I ∈ range (nD + 165), ∑ J ∈ range (nD + 165), w I * o_a I J * w J ≤ 4 / 6 * form₁ (vH (nuc 0)) f f + 1 / 6 * form₁ (vH (nuc 1)) f f + 1 / 6 * form₁ (vH (nuc 2)) f f
  linear_combination p + 2 / 3 * r2 0 (by omega) + 1 / 6 * r2 1 (by omega) + 1 / 6 * r2 2 (by omega)
end
end

-- Module Sos
section
section
open Numerics Finset RealInnerProductSpace
set_option maxHeartbeats 200000
namespace Mdl
variable {V : Type} [SeminormedAddCommGroup V] [InnerProductSpace ℝ V] (m : Mdl V)
def lin (n : ℕ) (u : V) (c0 : ℝ) (c1 : ℕ → ℕ → ℝ) (c2 : ℕ → ℕ → ℕ → ℕ → ℝ) : ℝ :=
  c0 * ⟪u, u⟫ + (⅀ p r < n, c1 p r * m.g1 u u p r) + ⅀ p q r s < n, c2 p q r s * m.g2 u u p q r s
variable {m} {n : ℕ} {u : V}
theorem lin_add {a0 a1 a2 b0 b1 b2} (ha : 0 ≤ m.lin n u a0 a1 a2) (hb : 0 ≤ m.lin n u b0 b1 b2) :
    0 ≤ m.lin n u (a0 + b0) (fun p r => a1 p r + b1 p r) (fun p q r s => a2 p q r s + b2 p q r s) := by
  simp only [lin, add_mul, sum_add_distrib] at *; linarith
theorem lin_eq {a0 a1 a2 b0 b1 b2} (ha : 0 ≤ m.lin n u a0 a1 a2) (h0 : a0 = b0) (h1 : ∀ p r, a1 p r = b1 p r)
    (h2 : ∀ p q r s, a2 p q r s = b2 p q r s) : 0 ≤ m.lin n u b0 b1 b2 := by
  simpa only [lin, h0, h1, h2] using ha
theorem lin_sum {a0 : ℕ → ℝ} {a1 : ℕ → ℕ → ℕ → ℝ} {a2 : ℕ → ℕ → ℕ → ℕ → ℕ → ℝ} (K : ℕ) (h : ∀ k, 0 ≤ m.lin n u (a0 k) (a1 k) (a2 k)) :
    0 ≤ m.lin n u (⅀ k < K, a0 k) (fun p r => ⅀ k < K, a1 k p r) (fun p q r s => ⅀ k < K, a2 k p q r s) := by
  induction K with
  --> ⊢ 0 ≤ m.lin n u (∑ k ∈ range 0, a0 k) (fun p r => ∑ k ∈ range 0, a1 k p r) fun p q r s => ∑ k ∈ range 0, a2 k p q r s
  | zero => simp [lin]
  --> ih : 0 ≤ m.lin n u (∑ k ∈ range K, a0 k) (fun p r => ∑ k ∈ range K, a1 k p r) fun p q r s => ∑ k ∈ range K, a2 k p q r s
  --> ⊢ 0 ≤ m.lin n u (∑ k ∈ range (K + 1), a0 k) (fun p r => ∑ k ∈ range (K + 1), a1 k p r) fun p q r s => ∑ k ∈ range (K + 1), a2 k p q r s
  | succ K ih => simp only [sum_range_succ]; /-> ⊢ 0 ≤ m.lin n u (∑ k ∈ range K, a0 k + a0 K) (fun p r => ∑ k ∈ range K, a1 k p r + a1 K p r) fun p q r s => ∑ k ∈ range K, a2 k p q r s + a2 K p q r s -/ exact lin_add ih (h K)
variable (m n u)
theorem g1s (p q) : ⟪m.a q u, m.a p u⟫ = m.g1 u u p q := real_inner_comm _ _
theorem g2s (p q r s) : ⟪m.a p (m.a q u), m.a r (m.a s u)⟫ = m.g2 u u p q r s := by
  rw [m.aa p q, m.aa r s, inner_neg_neg]; /-> ⊢ ⟪(m.a q) ((m.a p) u), (m.a s) ((m.a r) u)⟫ = m.g2 u u p q r s -/ rfl
theorem in11 (x : ℕ → ℝ) (v : ℕ → V) : ⟪⅀ p < n, x p • v p, ⅀ p < n, x p • v p⟫ = ⅀ p r < n, x p * x r * ⟪v p, v r⟫ := by
  simp only [sum_inner]; simp only [inner_sum, real_inner_smul_left, real_inner_smul_right]
  --> ⊢ ∑ x_1 ∈ range n, ∑ x_2 ∈ range n, x x_2 * (x x_1 * ⟪v x_1, v x_2⟫) = …
  exact rcongr fun _ _ => rcongr fun _ _ => by ring
theorem in22 (x : ℕ → ℕ → ℝ) (v : ℕ → ℕ → V) :
    ⟪⅀ p q < n, x p q • v p q, ⅀ p q < n, x p q • v p q⟫ = ⅀ p q r s < n, x p q * x r s * ⟪v p q, v r s⟫ := by
  simp only [sum_inner]; simp only [inner_sum, real_inner_smul_left, real_inner_smul_right]
  --> ⊢ ∑ x_1 ∈ range n, ∑ x_2 ∈ range n, ∑ x_3 ∈ range n, ∑ x_4 ∈ range n, x x_3 x_4 * (x x_1 x_2 * ⟪v x_1 x_2, v x_3 x_4⟫) = …
  exact rcongr fun _ _ => rcongr fun _ _ => rcongr fun _ _ => rcongr fun _ _ => by ring
theorem d12 (f : ℕ → ℕ → ℝ) : ⅀ p r < n, dl p r * f p r = ⅀ p < n, f p p := rcongr fun _ h => sum_dl h _
theorem d24 (f : ℕ → ℕ → ℕ → ℕ → ℝ) : ⅀ p q r s < n, dl q s * f p q r s = ⅀ p q r < n, f p q r q :=
  rcongr fun _ _ => rcongr fun _ h => rcongr fun _ _ => sum_dl h _
theorem d14 (f : ℕ → ℕ → ℕ → ℕ → ℝ) : ⅀ p q r s < n, dl p s * f p q r s = ⅀ p q r < n, f p q r p :=
  rcongr fun _ h => rcongr fun _ _ => rcongr fun _ _ => sum_dl h _
theorem d23 (f : ℕ → ℕ → ℕ → ℕ → ℝ) : ⅀ p q r s < n, dl q r * f p q r s = ⅀ p q s < n, f p q q s :=
  rcongr fun _ _ => rcongr fun _ h => sum_comm.trans (rcongr fun _ _ => sum_dl h _)
theorem d13 (f : ℕ → ℕ → ℕ → ℕ → ℝ) : ⅀ p q r s < n, dl p r * f p q r s = ⅀ p q s < n, f p q p s :=
  rcongr fun _ h => rcongr fun _ _ => sum_comm.trans (rcongr fun _ _ => sum_dl h _)
theorem condG (l : ℝ) (x : ℕ → ℕ → ℝ) :
    0 ≤ m.lin n u (l * l) (fun p r => 2 * (l * x p r) + ⅀ q < n, x p q * x r q) (fun p q r s => -(x p s * x r q)) := by
  have e2 := in22 n x fun p q => m.c q (m.a p u)
  --> e2 : ⟪∑ p ∈ range n, ∑ q ∈ range n, x p q • (m.c q) ((m.a p) u), ∑ p ∈ range n, ∑ q ∈ range n, x p q • (m.c q) ((m.a p) u)⟫ = ∑ p ∈ range n, ∑ q ∈ range n, ∑ r ∈ range n, ∑ s ∈ range n, x p q * x r s * ⟪(m.c q) ((m.a p) u), (m.c s) ((m.a r) u)⟫
  have e1 : ⟪u, ⅀ p q < n, x p q • m.c q (m.a p u)⟫ = ⅀ p q < n, x p q * m.g1 u u p q := by
    simp only [inner_sum, real_inner_smul_right, m.adj', g1s]
  have h := real_inner_self_nonneg (x := l • u + ⅀ p q < n, x p q • m.c q (m.a p u))
  --> h : 0 ≤ ⟪l • u + ∑ p ∈ range n, ∑ q ∈ range n, x p q • (m.c q) ((m.a p) u), l • u + ∑ p ∈ range n, ∑ q ∈ range n, x p q • (m.c q) ((m.a p) u)⟫
  rw [real_inner_add_add_self, real_inner_smul_left, real_inner_smul_left, real_inner_smul_right, e1, e2] at h
  --> h : 0 ≤ l * (l * ⟪u, u⟫) + 2 * (l * ∑ p ∈ range n, ∑ q ∈ range n, x p q * m.g1 u u p q) + ∑ p ∈ range n, ∑ q ∈ range n, ∑ r ∈ range n, ∑ s ∈ range n, x p q * x r s * ⟪(m.c q) ((m.a p) u), (m.c s) ((m.a r) u)⟫
  have e3 (p q r s) : x p q * x r s * ⟪m.c q (m.a p u), m.c s (m.a r u)⟫ = dl q s * (x p q * x r s * m.g1 u u p r) + -(x p q * x r s) * m.g2 u u p s r q := by
    rw [m.cc]; unfold g1 g2; /-> ⊢ x p q * x r s * (dl q s * ⟪(m.a p) u, (m.a r) u⟫ - ⟪(m.a s) ((m.a p) u), (m.a q) ((m.a r) u)⟫) = dl q s * (x p q * x r s * ⟪(m.a p) u, (m.a r) u⟫) + -(x p q * x r s) * ⟪(m.a s) ((m.a p) u), (m.a q) ((m.a r) u)⟫ -/ ring
  simp only [e3, sum_add_distrib, d24] at h
  --> h : 0 ≤ … + (∑ p ∈ range n, ∑ q ∈ range n, ∑ r ∈ range n, x p q * x r q * m.g1 u u p r + ∑ x_1 ∈ range n, ∑ x_2 ∈ range n, ∑ x_3 ∈ range n, ∑ x_4 ∈ range n, -(x x_1 x_2 * x x_3 x_4) * m.g2 u u x_1 x_4 x_3 x_2)
  have a1 : ⅀ p r < n, 2 * (l * x p r) * m.g1 u u p r = 2 * (l * ⅀ p q < n, x p q * m.g1 u u p q) := by sring
  have a2 : ⅀ p r < n, (⅀ q < n, x p q * x r q) * m.g1 u u p r = ⅀ p q r < n, x p q * x r q * m.g1 u u p r := by sring
  have a3 : ⅀ p q r s < n, -(x p s * x r q) * m.g2 u u p q r s = ⅀ p q r s < n, -(x p q * x r s) * m.g2 u u p s r q := rcongr fun _ _ => by sperm
  simp only [lin, add_mul, sum_add_distrib]; /-> ⊢ 0 ≤ l * l * ⟪u, u⟫ + (∑ x_1 ∈ range n, ∑ x_2 ∈ range n, 2 * (l * x x_1 x_2) * m.g1 u u x_1 x_2 + ∑ x_1 ∈ range n, ∑ x_2 ∈ range n, (∑ q ∈ range n, x x_1 q * x x_2 q) * m.g1 u u x_1 x_2) + ∑ x_1 ∈ range n, ∑ x_2 ∈ range n, ∑ x_3 ∈ range n, ∑ x_4 ∈ range n, -(x x_1 x_4 * x x_3 x_2) * m.g2 u u x_1 x_2 x_3 x_4 -/ linarith
theorem condQ (x : ℕ → ℕ → ℝ) :
    0 ≤ m.lin n u (⅀ p q < n, (x p q * x p q - x p q * x q p)) (fun p r => ⅀ q < n, (x q p * x r q + x p q * x q r - x p q * x r q - x q p * x q r)) (fun p q r s => x p q * x r s) := by
  have h := real_inner_self_nonneg (x := ⅀ p q < n, x p q • m.c q (m.c p u))
  --> h : 0 ≤ ⟪∑ p ∈ range n, ∑ q ∈ range n, x p q • (m.c q) ((m.c p) u), ∑ p ∈ range n, ∑ q ∈ range n, x p q • (m.c q) ((m.c p) u)⟫
  rw [in22] at h
  --> h : 0 ≤ ∑ p ∈ range n, ∑ q ∈ range n, ∑ r ∈ range n, ∑ s ∈ range n, x p q * x r s * ⟪(m.c q) ((m.c p) u), (m.c s) ((m.c r) u)⟫
  have e3 (p q r s) : x p q * x r s * ⟪m.c q (m.c p u), m.c s (m.c r u)⟫ = dl q s * (dl p r * (x p q * x r s * ⟪u, u⟫)) - dl p s * (dl q r * (x p q * x r s * ⟪u, u⟫))
      - dl q s * (x p q * x r s * m.g1 u u p r) - dl p r * (x p q * x r s * m.g1 u u q s) + dl p s * (x p q * x r s * m.g1 u u q r) + dl q r * (x p q * x r s * m.g1 u u p s) + x p q * x r s * m.g2 u u p q r s := by
    simp only [m.cc, m.ac, inner_sub_left, inner_sub_right, real_inner_smul_left, real_inner_smul_right]
    --> ⊢ x p q * x r s * (dl q s * (dl p r * ⟪u, u⟫ - ⟪(m.a r) u, (m.a p) u⟫) - (dl q r * (dl s p * ⟪u, u⟫) - dl q r * ⟪(m.c p) ((m.a s) u), u⟫ - (dl s p * ⟪u, (m.c r) ((m.a q) u)⟫ - (dl p r * ⟪(m.a s) u, (m.a q) u⟫ - ⟪(m.a r) ((m.a s) u), (m.a p) ((m.a q) u)⟫)))) = …
    simp only [m.adj, m.adj']
    --> ⊢ x p q * x r s * (… - (dl q r * (dl s p * ⟪u, u⟫) - dl q r * ⟪(m.a s) u, (m.a p) u⟫ - (dl s p * ⟪(m.a r) u, (m.a q) u⟫ - …))) = …
    rw [← g1s m u p r, ← g1s m u q s, ← g1s m u q r, ← g1s m u p s, ← g2s, real_inner_comm (m.a p (m.a q u)), dl_comm s p]; ring
  simp only [e3, sum_add_distrib, sum_sub_distrib, d24, d14, d13, d23] at h
  have a0 : ⅀ p q r < n, dl p r * (x p q * x r q * ⟪u, u⟫) = ⅀ p q < n, x p q * x p q * ⟪u, u⟫ := rcongr fun _ h => rcongr fun _ _ => sum_dl h _
  have a1 : ⅀ p q r < n, dl q r * (x p q * x r p * ⟪u, u⟫) = ⅀ p q < n, x p q * x q p * ⟪u, u⟫ := rcongr fun _ _ => rcongr fun _ h => sum_dl h _
  have a2 : ⅀ p r q < n, x q p * x r q * m.g1 u u p r = ⅀ p q r < n, x p q * x r p * m.g1 u u q r := by sperm
  have a3 : ⅀ p r q < n, x p q * x q r * m.g1 u u p r = ⅀ p q r < n, x p q * x q r * m.g1 u u p r := by sperm
  have a4 : ⅀ p r q < n, x p q * x r q * m.g1 u u p r = ⅀ p q r < n, x p q * x r q * m.g1 u u p r := by sperm
  have a5 : ⅀ p r q < n, x q p * x q r * m.g1 u u p r = ⅀ p q r < n, x p q * x p r * m.g1 u u q r := by sperm
  simp only [lin, sum_mul]
  --> ⊢ 0 ≤ ∑ x_1 ∈ range n, ∑ i ∈ range n, (x x_1 i * x x_1 i - x x_1 i * x i x_1) * ⟪u, u⟫ + ∑ x_1 ∈ range n, ∑ x_2 ∈ range n, ∑ i ∈ range n, (x i x_1 * x x_2 i + x x_1 i * x i x_2 - x x_1 i * x x_2 i - x i x_1 * x i x_2) * m.g1 u u x_1 x_2 + ∑ x_1 ∈ range n, ∑ x_2 ∈ range n, ∑ x_3 ∈ range n, ∑ x_4 ∈ range n, x x_1 x_2 * x x_3 x_4 * m.g2 u u x_1 x_2 x_3 x_4
  simp only [add_mul, sub_mul, sum_add_distrib, sum_sub_distrib]; linarith
theorem condY (hu : m.N u = (4 : ℝ) • u) (x : ℕ → ℝ) :
    0 ≤ m.lin n u 0 (fun p r => 3 * (x p * x r)) (fun p q r s => dl q s * -(x p * x r)) := by
  have hN : m.N (⅀ p < n, x p • m.a p u) = (3 : ℝ) • ⅀ p < n, x p • m.a p u := by
    have (p : ℕ) : m.N (m.a p u) = (3 : ℝ) • m.a p u := m.lower hu p
    simp only [map_sum, map_smul, this, smul_sum, smul_comm (3 : ℝ)]
  have h := m.bes' hN n
  --> h : ∑ p ∈ range n, ⟪(m.a p) (∑ p ∈ range n, x p • (m.a p) u), (m.a p) (∑ p ∈ range n, x p • (m.a p) u)⟫ ≤ 3 * ⟪∑ p ∈ range n, x p • (m.a p) u, ∑ p ∈ range n, x p • (m.a p) u⟫
  simp only [map_sum, map_smul, in11] at h
  --> h : ∑ x_1 ∈ range n, ∑ p ∈ range n, ∑ r ∈ range n, x p * x r * ⟪(m.a x_1) ((m.a p) u), (m.a x_1) ((m.a r) u)⟫ ≤ 3 * ∑ p ∈ range n, ∑ r ∈ range n, x p * x r * ⟪(m.a p) u, (m.a r) u⟫
  simp only [lin, mul_assoc (dl _ _), d24, g1, g2]
  --> ⊢ 0 ≤ 0 * ⟪u, u⟫ + ∑ p ∈ range n, ∑ r ∈ range n, 3 * (x p * x r) * ⟪(m.a p) u, (m.a r) u⟫ + ∑ p ∈ range n, ∑ q ∈ range n, ∑ r ∈ range n, -(x p * x r) * ⟪(m.a q) ((m.a p) u), (m.a q) ((m.a r) u)⟫
  have a1 : ⅀ p r < n, 3 * (x p * x r) * ⟪m.a p u, m.a r u⟫ = 3 * ⅀ p r < n, x p * x r * ⟪m.a p u, m.a r u⟫ := by sring
  have a2 : ⅀ p q r < n, -(x p * x r) * ⟪m.a q (m.a p u), m.a q (m.a r u)⟫ = -1 * ⅀ q p r < n, x p * x r * ⟪m.a q (m.a p u), m.a q (m.a r u)⟫ := by sring
  linarith
theorem condZ (hu : m.N u = (4 : ℝ) • u) (x : ℕ → ℝ) :
    0 ≤ m.lin n u (4 * ⅀ q < n, x q * x q) (fun p r => -((⅀ q < n, x q * x q) * dl p r + 3 * (x p * x r))) (fun p q r s => dl q s * (x p * x r)) := by
  have hN : m.N (⅀ p < n, x p • m.c p u) = (5 : ℝ) • ⅀ p < n, x p • m.c p u := by
    have (p : ℕ) : m.N (m.c p u) = (5 : ℝ) • m.c p u := by rw [m.Nc, hu, map_smul]; /-> ⊢ 4 • (m.c p) u + (m.c p) u = 5 • (m.c p) u -/ module
    simp only [map_sum, map_smul, this, smul_sum, smul_comm (5 : ℝ)]
  have h := m.bes' hN n
  --> h : ∑ p ∈ range n, ⟪(m.a p) (∑ p ∈ range n, x p • (m.c p) u), (m.a p) (∑ p ∈ range n, x p • (m.c p) u)⟫ ≤ 5 * ⟪∑ p ∈ range n, x p • (m.c p) u, ∑ p ∈ range n, x p • (m.c p) u⟫
  simp only [map_sum, map_smul, in11] at h
  --> h : ∑ x_1 ∈ range n, ∑ p ∈ range n, ∑ r ∈ range n, x p * x r * ⟪(m.a x_1) ((m.c p) u), (m.a x_1) ((m.c r) u)⟫ ≤ 5 * ∑ p ∈ range n, ∑ r ∈ range n, x p * x r * ⟪(m.c p) u, (m.c r) u⟫
  have e1 (p r) : x p * x r * ⟪m.c p u, m.c r u⟫ = dl p r * (x p * x r * ⟪u, u⟫) - x p * x r * m.g1 u u p r := by rw [m.cc, g1s]; /-> ⊢ x p * x r * (dl p r * ⟪u, u⟫ - m.g1 u u p r) = dl p r * (x p * x r * ⟪u, u⟫) - x p * x r * m.g1 u u p r -/ ring
  have e2 (q p r) : x p * x r * ⟪m.a q (m.c p u), m.a q (m.c r u)⟫ = dl q r * (dl q p * (x p * x r * ⟪u, u⟫) - x r * x p * m.g1 u u q p)
      - dl q p * (x p * x r * m.g1 u u q r) + dl p r * (x p * x r * m.g1 u u q q) - x p * x r * m.g2 u u p q r q := by
    simp only [m.cc, m.ac, inner_sub_left, inner_sub_right, real_inner_smul_left, real_inner_smul_right]
    --> ⊢ x p * x r * (dl q r * (dl q p * ⟪u, u⟫) - dl q r * ⟪(m.c p) ((m.a q) u), u⟫ - (dl q p * ⟪u, (m.c r) ((m.a q) u)⟫ - (dl p r * ⟪(m.a q) u, (m.a q) u⟫ - ⟪(m.a r) ((m.a q) u), (m.a p) ((m.a q) u)⟫))) = …
    simp only [m.adj, m.adj']
    --> ⊢ x p * x r * (dl q r * (dl q p * ⟪u, u⟫) - dl q r * ⟪(m.a q) u, (m.a p) u⟫ - (dl q p * ⟪(m.a r) u, (m.a q) u⟫ - …)) = …
    rw [← g1s m u q r, ← g2s, real_inner_comm (m.a p (m.a q u))]; unfold g1; /-> ⊢ x p * x r * (… - (dl q p * ⟪(m.a r) u, (m.a q) u⟫ - (dl p r * ⟪(m.a q) u, (m.a q) u⟫ - ⟪(m.a p) ((m.a q) u), (m.a r) ((m.a q) u)⟫))) = dl q r * (dl q p * (x p * x r * ⟪u, u⟫) - x r * x p * ⟪(m.a q) u, (m.a p) u⟫) - dl q p * (x p * x r * ⟪(m.a r) u, (m.a q) u⟫) + dl p r * (x p * x r * ⟪(m.a q) u, (m.a q) u⟫) - x p * x r * ⟪(m.a p) ((m.a q) u), (m.a r) ((m.a q) u)⟫ -/ ring
  have b1 (f : ℕ → ℕ → ℕ → ℝ) : ⅀ q p r < n, dl q r * f q p r = ⅀ q p < n, f q p q := rcongr fun _ h => rcongr fun _ _ => sum_dl h _
  have b2 (f : ℕ → ℕ → ℕ → ℝ) : ⅀ q p r < n, dl q p * f q p r = ⅀ q r < n, f q q r := rcongr fun _ h => sum_comm.trans (rcongr fun _ _ => sum_dl h _)
  simp only [e1, e2, sum_add_distrib, sum_sub_distrib, b1, b2, d12] at h
  have e3 (p r) : -((⅀ q < n, x q * x q) * dl p r + 3 * (x p * x r)) * m.g1 u u p r = -(dl p r * ((⅀ q < n, x q * x q) * m.g1 u u p r)) - 3 * (x p * x r * m.g1 u u p r) := by ring
  simp only [lin, mul_assoc (dl _ _), d24, e3, sum_sub_distrib, sum_neg_distrib, d12, ← mul_sum _ _ (3 : ℝ), mul_assoc (4 : ℝ)]
  --> ⊢ 0 ≤ 4 * ((∑ q ∈ range n, x q * x q) * ⟪u, u⟫) + (-∑ p ∈ range n, (∑ q ∈ range n, x q * x q) * m.g1 u u p p - 3 * ∑ i ∈ range n, ∑ i_1 ∈ range n, x i * x i_1 * m.g1 u u i i_1) + ∑ p ∈ range n, ∑ q ∈ range n, ∑ r ∈ range n, x p * x r * m.g2 u u p q r q
  simp only [sum_mul]
  --> ⊢ 0 ≤ 4 * ∑ i ∈ range n, x i * x i * ⟪u, u⟫ + (-∑ x_1 ∈ range n, ∑ i ∈ range n, x i * x i * m.g1 u u x_1 x_1 - …) + …
  have a2 : ⅀ p q r < n, x p * x r * m.g2 u u p q r q = ⅀ q p r < n, x p * x r * m.g2 u u p q r q := sum_comm
  linarith
theorem condz0 (j : ℤ) : 0 ≤ j * (j + 1) * ⟪u, u⟫ - 2 * j * (⅀ p < n, ⟪m.a p u, m.a p u⟫) + ⅀ p q < n, ⟪m.a q (m.a p u), m.a q (m.a p u)⟫ := by
  induction n generalizing u j with
  | zero =>
    --> ⊢ 0 ≤ ↑j * (↑j + 1) * ⟪u, u⟫ - 2 * ↑j * ∑ p ∈ range 0, ⟪(m.a p) u, (m.a p) u⟫ + ∑ p ∈ range 0, ∑ q ∈ range 0, …
    have : 0 ≤ j * (j + 1) := by rcases le_or_gt 0 j with h | h <;> nlinarith
    have : (0 : ℝ) ≤ j * (j + 1) := by exact_mod_cast this
    simp only [range_zero, sum_empty]; /-> ⊢ 0 ≤ ↑j * (↑j + 1) * ⟪u, u⟫ - 2 * ↑j * 0 + 0 -/ nlinarith [real_inner_self_nonneg (x := u)]
  | succ n ih =>
    --> ih : ∀ (u : V) (j : ℤ), 0 ≤ ↑j * (↑j + 1) * ⟪u, u⟫ - 2 * ↑j * ∑ p ∈ range n, ⟪(m.a p) u, (m.a p) u⟫ + ∑ p ∈ range n, ∑ q ∈ range n, ⟪(m.a q) ((m.a p) u), (m.a q) ((m.a p) u)⟫
    --> ⊢ 0 ≤ ↑j * (↑j + 1) * ⟪u, u⟫ - 2 * ↑j * ∑ p ∈ range (n + 1), ⟪(m.a p) u, (m.a p) u⟫ + ∑ p ∈ range (n + 1), ∑ q ∈ range (n + 1), …
    have h1 := ih (m.a n u) (j - 1)
    --> h1 : 0 ≤ ↑(j - 1) * (↑(j - 1) + 1) * ⟪(m.a n) u, (m.a n) u⟫ - 2 * ↑(j - 1) * ∑ p ∈ range n, ⟪(m.a p) ((m.a n) u), (m.a p) ((m.a n) u)⟫ + ∑ p ∈ range n, ∑ q ∈ range n, ⟪(m.a q) ((m.a p) ((m.a n) u)), (m.a q) ((m.a p) ((m.a n) u))⟫
    have h2 := ih (m.c n u) j
    --> h2 : 0 ≤ ↑j * (↑j + 1) * ⟪(m.c n) u, (m.c n) u⟫ - 2 * ↑j * ∑ p ∈ range n, ⟪(m.a p) ((m.c n) u), (m.a p) ((m.c n) u)⟫ + ∑ p ∈ range n, ∑ q ∈ range n, ⟪(m.a q) ((m.a p) ((m.c n) u)), (m.a q) ((m.a p) ((m.c n) u))⟫
    have k {p} (hp : p < n) (w) : m.a p (m.c n w) = -m.c n (m.a p w) := by simp [m.ac, dl, hp.ne]
    have e1 : ⅀ p < n, ⟪m.a p (m.c n u), m.a p (m.c n u)⟫ = ⅀ p < n, (⟪m.a p u, m.a p u⟫ - ⟪m.a p (m.a n u), m.a p (m.a n u)⟫) :=
      rcongr fun p hp => by simp only [k hp, inner_neg_neg, m.cc, dl_self, one_mul, m.aa n p]
    have e2 : ⅀ p q < n, ⟪m.a q (m.a p (m.c n u)), m.a q (m.a p (m.c n u))⟫ = ⅀ p q < n, (⟪m.a q (m.a p u), m.a q (m.a p u)⟫ - ⟪m.a q (m.a p (m.a n u)), m.a q (m.a p (m.a n u))⟫) :=
      rcongr fun p hp => rcongr fun q hq => by simp only [k hp, k hq, map_neg, inner_neg_neg, m.cc, dl_self, one_mul, m.aa n p, m.aa n q]
    have e3 : ⅀ p < n, ⟪m.a n (m.a p u), m.a n (m.a p u)⟫ = ⅀ p < n, ⟪m.a p (m.a n u), m.a p (m.a n u)⟫ := rcongr fun p _ => by rw [m.aa n p, inner_neg_neg]
    rw [e1, e2, m.cc, dl_self] at h2
    --> h2 : 0 ≤ ↑j * (↑j + 1) * (1 * ⟪u, u⟫ - ⟪(m.a n) u, (m.a n) u⟫) - 2 * ↑j * ∑ p ∈ range n, (⟪(m.a p) u, (m.a p) u⟫ - ⟪(m.a p) ((m.a n) u), (m.a p) ((m.a n) u)⟫) + ∑ p ∈ range n, ∑ q ∈ range n, (⟪(m.a q) ((m.a p) u), (m.a q) ((m.a p) u)⟫ - ⟪(m.a q) ((m.a p) ((m.a n) u)), (m.a q) ((m.a p) ((m.a n) u))⟫)
    simp only [sum_sub_distrib] at h2
    --> h2 : 0 ≤ … - 2 * ↑j * (∑ x ∈ range n, ⟪(m.a x) u, (m.a x) u⟫ - ∑ x ∈ range n, ⟪(m.a x) ((m.a n) u), (m.a x) ((m.a n) u)⟫) + (∑ x ∈ range n, ∑ x_1 ∈ range n, ⟪(m.a x_1) ((m.a x) u), (m.a x_1) ((m.a x) u)⟫ - ∑ x ∈ range n, ∑ x_1 ∈ range n, ⟪(m.a x_1) ((m.a x) ((m.a n) u)), (m.a x_1) ((m.a x) ((m.a n) u))⟫)
    simp only [sum_range_succ, sum_add_distrib, e3]
    --> ⊢ 0 ≤ ↑j * (↑j + 1) * ⟪u, u⟫ - 2 * ↑j * (∑ p ∈ range n, ⟪(m.a p) u, (m.a p) u⟫ + ⟪(m.a n) u, (m.a n) u⟫) + (∑ x ∈ range n, ∑ q ∈ range n, ⟪(m.a q) ((m.a x) u), (m.a q) ((m.a x) u)⟫ + ∑ q ∈ range n, ⟪(m.a q) ((m.a n) u), (m.a q) ((m.a n) u)⟫ + (∑ q ∈ range n, ⟪(m.a q) ((m.a n) u), (m.a q) ((m.a n) u)⟫ + ⟪(m.a n) ((m.a n) u), (m.a n) ((m.a n) u)⟫))
    push_cast at h1
    --> h1 : 0 ≤ (↑j - 1) * (↑j - 1 + 1) * ⟪(m.a n) u, (m.a n) u⟫ - 2 * (↑j - 1) * … + …
    nlinarith [real_inner_self_nonneg (x := m.a n (m.a n u))]
theorem condz (z : ℝ) : 0 ≤ m.lin n u (12 * z ^ 2) (fun p r => dl p r * (-6 * z ^ 2)) (fun p q r s => dl q s * (dl p r * z ^ 2)) := by
  have h := mul_nonneg (sq_nonneg z) (condz0 m n u 3)
  --> h : 0 ≤ z ^ 2 * (↑3 * (↑3 + 1) * ⟪u, u⟫ - 2 * ↑3 * ∑ p ∈ range n, ⟪(m.a p) u, (m.a p) u⟫ + ∑ p ∈ range n, ∑ q ∈ range n, ⟪(m.a q) ((m.a p) u), (m.a q) ((m.a p) u)⟫)
  have b1 (f : ℕ → ℕ → ℕ → ℝ) : ⅀ q p r < n, dl q r * f q p r = ⅀ q p < n, f q p q := rcongr fun _ h => rcongr fun _ _ => sum_dl h _
  simp only [lin, mul_assoc (dl _ _), d24, d12, b1, g1, g2]
  --> ⊢ 0 ≤ 12 * z ^ 2 * ⟪u, u⟫ + ∑ p ∈ range n, -6 * z ^ 2 * ⟪(m.a p) u, (m.a p) u⟫ + ∑ q ∈ range n, ∑ p ∈ range n, z ^ 2 * ⟪(m.a p) ((m.a q) u), (m.a p) ((m.a q) u)⟫
  simp only [← mul_sum]; push_cast at h; /-> h : 0 ≤ z ^ 2 * (3 * (3 + 1) * ⟪u, u⟫ - 2 * 3 * … + …)  ⊢ 0 ≤ 12 * z ^ 2 * ⟪u, u⟫ + -6 * z ^ 2 * ∑ i ∈ range n, ⟪(m.a i) u, (m.a i) u⟫ + z ^ 2 * ∑ i ∈ range n, ∑ i_1 ∈ range n, ⟪(m.a i_1) ((m.a i) u), (m.a i_1) ((m.a i) u)⟫ -/ linarith
theorem sos_nonneg (hu : m.N u = (4 : ℝ) • u) : 0 ≤ m.lin nO u so0 so1 so2 := by
  have g := lin_sum (sN 0) fun k => condG m nO u (sG k 0) fun p q => sG k (gi p q)
  --> g : 0 ≤ m.lin nO u (∑ k ∈ range (sN 0), sG k 0 * sG k 0) (fun p r => ∑ k ∈ range (sN 0), (2 * (sG k 0 * sG k (gi p r)) + ∑ q ∈ range nO, sG k (gi p q) * sG k (gi r q))) fun p q r s => ∑ k ∈ range (sN 0), -(sG k (gi p s) * sG k (gi r q))
  have q := lin_sum (sN 1) fun k => condQ m nO u fun p q => sQ k (gi p q)
  --> q : 0 ≤ m.lin nO u (∑ k ∈ range (sN 1), ∑ p ∈ range nO, ∑ q ∈ range nO, (sQ k (gi p q) * sQ k (gi p q) - sQ k (gi p q) * sQ k (gi q p))) (fun p r => ∑ k ∈ range (sN 1), ∑ q ∈ range nO, (sQ k (gi q p) * sQ k (gi r q) + sQ k (gi p q) * sQ k (gi q r) - sQ k (gi p q) * sQ k (gi r q) - sQ k (gi q p) * sQ k (gi q r))) fun p q r s => ∑ k ∈ range (sN 1), sQ k (gi p q) * sQ k (gi r s)
  have y := lin_sum nO fun k => condY m nO u hu (sY 0 k)
  --> y : 0 ≤ m.lin nO u (∑ k ∈ range nO, 0) (fun p r => ∑ k ∈ range nO, 3 * (sY 0 k p * sY 0 k r)) fun p q r s => ∑ k ∈ range nO, dl q s * -(sY 0 k p * sY 0 k r)
  have z := lin_sum nO fun k => condZ m nO u hu (sY 1 k)
  --> z : 0 ≤ m.lin nO u (∑ k ∈ range nO, 4 * ∑ q ∈ range nO, sY 1 k q * sY 1 k q) (fun p r => ∑ k ∈ range nO, -((∑ q ∈ range nO, sY 1 k q * sY 1 k q) * dl p r + 3 * (sY 1 k p * sY 1 k r))) fun p q r s => ∑ k ∈ range nO, dl q s * (sY 1 k p * sY 1 k r)
  have tr : ⅀ k q < nO, sY 1 k q * sY 1 k q = ⅀ q < nO, sYt 1 q q := sum_comm
  refine lin_eq (lin_add (lin_add (lin_add (lin_add g q) y) z) (condz m nO u (sz 0))) ?_ (fun p r => ?_) fun p q r s => ?_
  --> ⊢ ∑ k ∈ range (sN 0), sG k 0 * sG k 0 + ∑ k ∈ range (sN 1), ∑ p ∈ range nO, ∑ q ∈ range nO, (sQ k (gi p q) * sQ k (gi p q) - sQ k (gi p q) * sQ k (gi q p)) + ∑ k ∈ range nO, 0 + ∑ k ∈ range nO, 4 * ∑ q ∈ range nO, sY 1 k q * sY 1 k q + 12 * sz 0 ^ 2 = so0
  · have : ⅀ k < (sN 1), ⅀ p q < nO, (sQ k (gi p q) * sQ k (gi p q) - sQ k (gi p q) * sQ k (gi q p)) = ⅀ p q < nO, (sQt (gi p q) (gi p q) - sQt (gi p q) (gi q p)) := by
      simp only [sQt, ← sum_sub_distrib]; /-> ⊢ … = ∑ x ∈ range nO, ∑ q ∈ range nO, ∑ x_1 ∈ range (sN 1), (sQ x_1 (gi x q) * sQ x_1 (gi x q) - sQ x_1 (gi x q) * sQ x_1 (gi q x)) -/ sperm
    rw [this, ← mul_sum, tr]; /-> ⊢ ∑ k ∈ range (sN 0), sG k 0 * sG k 0 + ∑ p ∈ range nO, ∑ q ∈ range nO, (sQt (gi p q) (gi p q) - sQt (gi p q) (gi q p)) + ∑ k ∈ range nO, 0 + 4 * ∑ q ∈ range nO, sYt 1 q q + 12 * sz 0 ^ 2 = so0 -/ simp [so0, sGt]
  --> p r : ℕ  ⊢ (long)
  · rw [sum_comm (s := range (sN 1)), sum_add_distrib, sum_comm (s := range (sN 0)), sum_neg_distrib, sum_add_distrib (s := range nO), ← sum_mul, tr]
    simp only [so1, sGt, sQt, sYt, sum_add_distrib, sum_sub_distrib, ← mul_sum]; ring
  --> p q r s : ℕ
  --> ⊢ ∑ k ∈ range (sN 0), -(sG k (gi p s) * sG k (gi r q)) + ∑ k ∈ range (sN 1), sQ k (gi p q) * sQ k (gi r s) + ∑ k ∈ range nO, dl q s * -(sY 0 k p * sY 0 k r) + ∑ k ∈ range nO, dl q s * (sY 1 k p * sY 1 k r) + dl q s * (dl p r * sz 0 ^ 2) = so2 p q r s
  · simp only [so2, sGt, sQt, sYt, sum_neg_distrib, ← mul_sum]
    split_ifs with h <;> simp only [dl.eq_1 q s, h, dl_self, if_false] <;> ring
end Mdl
end
end

-- Module Wm
section
section
open Numerics Finset
set_option maxHeartbeats 200000
theorem wW_symm (p q r s) : wW p q r s = wW r s p q := by
  unfold wW wWb
  --> ⊢ (if bsg p q = bsg r s then wWt (bsg p q) (max (bpos p q) (bpos r s)) (min (bpos p q) (bpos r s)) else 0) = if bsg r s = bsg p q then wWt (bsg r s) (max (bpos r s) (bpos p q)) (min (bpos r s) (bpos p q)) else 0
  by_cases h : bsg p q = bsg r s
  --> h : bsg p q = bsg r s
  · rw [if_pos h, if_pos h.symm, h, max_comm, min_comm]
  --> h : ¬bsg p q = bsg r s
  · rw [if_neg h, if_neg (Ne.symm h)]
theorem wLt_zero {g i k} (h : i < k) : wLt g i k = 0 := by
  unfold wLt; /-> ⊢ (if k ≤ i ∧ i < bs g then wL g (tri (i + 1) + k) * wS g k else 0) = 0 -/ rw [if_neg (by omega)]
theorem wWb_eq {g i j} (hi : i < bs g) (hj : j < bs g) : wWb g i j = ⅀ k < (bs g), wLt g i k * wLt g j k := by
  have key : ∀ i j, j ≤ i → i < bs g → wWt g i j = ⅀ k < (bs g), wLt g i k * wLt g j k := by
    intro i j h hi
    --> hi✝ : i✝ < bs g;  hj : j✝ < bs g;  h : j ≤ i
    unfold wWt; rw [if_pos ⟨h, hi⟩]
    --> ⊢ ∑ k ∈ range (j + 1), wLt g i k * wLt g j k = ∑ k ∈ range (bs g), wLt g i k * wLt g j k
    refine sum_subset (range_subset_range.2 (by omega)) fun k _ hk => ?_
    --> k : ℕ;  x✝ : k ∈ range (bs g);  hk : k ∉ range (j + 1)  ⊢ wLt g i k * wLt g j k = 0
    rw [wLt_zero (i := j) (by simpa using hk), mul_zero]
  unfold wWb
  --> ⊢ wWt g (max i j) (min i j) = ∑ k ∈ range (bs g), wLt g i k * wLt g j k
  rcases le_total j i with h | h
  --> h : j ≤ i
  · rw [max_eq_left h, min_eq_right h, key _ _ h hi]
  --> h : i ≤ j
  · rw [max_eq_right h, min_eq_left h, key _ _ h hj]; /-> ⊢ ∑ k ∈ range (bs g), wLt g j k * wLt g i k = ∑ k ∈ range (bs g), wLt g i k * wLt g j k -/ simp only [mul_comm]
end
end

-- Module Nat0
section
section
open QM Numerics Finset Real MeasureTheory
set_option maxHeartbeats 200000

theorem taylor_chain (K : ℕ) (M H : ℝ) : ∀ f : ℕ → ℝ → ℝ, (∀ j h, HasDerivAt (f j) (f (j+1) h) h) →
    (∀ h ∈ Set.Icc 0 H, |f K h| ≤ M) →
    ∀ h ∈ Set.Icc 0 H, |f 0 h - ⅀ j < K, f j 0 * (h ^ j / j.factorial)| ≤ M * (h ^ K / K.factorial) := by
  have hp (j : ℕ) (h : ℝ) : HasDerivAt (fun h : ℝ => h ^ (j+1) / (j+1).factorial) (h ^ j / j.factorial) h := by
    refine ((hasDerivAt_pow (j+1) h).div_const _).congr_deriv ?_
    --> ⊢ ↑(j + 1) * h ^ (j + 1 - 1) / ↑(j + 1).factorial = h ^ j / ↑j.factorial
    rw [Nat.factorial_succ]; push_cast; /-> ⊢ (↑j + 1) * h ^ j / ((↑j + 1) * ↑j.factorial) = h ^ j / ↑j.factorial -/ field_simp
  induction K with
  --> ⊢ ∀ (f : ℕ → ℝ → ℝ), … → (∀ h ∈ Set.Icc 0 H, |f 0 h| ≤ M) → ∀ h ∈ Set.Icc 0 H, |f 0 h - ∑ j ∈ range 0, f j 0 * (h ^ j / ↑j.factorial)| ≤ M * (h ^ 0 / ↑(Nat.factorial 0))
  | zero => intro f _ hM h hh; /-> f : ℕ → ℝ → ℝ;  a✝ : ∀ (j : ℕ) (h : ℝ), HasDerivAt (f j) (f (j + 1) h) h;  hM : ∀ h ∈ Set.Icc 0 H, |f 0 h| ≤ M;  h : ℝ;  hh : h ∈ Set.Icc 0 H -/ simpa using hM h hh
  | succ K ih =>
    --> ih : ∀ (f : ℕ → ℝ → ℝ), (∀ (j : ℕ) (h : ℝ), HasDerivAt (f j) (f (j + 1) h) h) → (∀ h ∈ Set.Icc 0 H, |f K h| ≤ M) → ∀ h ∈ Set.Icc 0 H, |f 0 h - ∑ j ∈ range K, f j 0 * (h ^ j / ↑j.factorial)| ≤ M * (h ^ K / ↑K.factorial)
    --> ⊢ ∀ (f : ℕ → ℝ → ℝ), … → (∀ h ∈ Set.Icc 0 H, |f (K + 1) h| ≤ M) → ∀ h ∈ Set.Icc 0 H, |f 0 h - ∑ j ∈ range (K + 1), f j 0 * (h ^ j / ↑j.factorial)| ≤ M * (h ^ (K + 1) / ↑(K + 1).factorial)
    intro f hf hM h hh
    --> f : ℕ → ℝ → ℝ;  hf : ∀ (j : ℕ) (h : ℝ), HasDerivAt (f j) (f (j + 1) h) h
    --> hM : ∀ h ∈ Set.Icc 0 H, |f (K + 1) h| ≤ M;  h : ℝ;  hh : h ∈ Set.Icc 0 H
    have := ih (fun j => f (j+1)) (fun j => hf (j+1)) hM
    --> this : ∀ h ∈ Set.Icc 0 H, |f (0 + 1) h - ∑ j ∈ range K, f (j + 1) 0 * (h ^ j / ↑j.factorial)| ≤ M * (h ^ K / ↑K.factorial)
    have hd (x : ℝ) : HasDerivAt (fun h => f 0 h - ((⅀ j < K, f (j+1) 0 * (h ^ (j+1) / (j+1).factorial)) + f 0 0))
        (f 1 x - ⅀ j < K, f (j+1) 0 * (x ^ j / j.factorial)) x :=
      (hf 0 x).sub ((HasDerivAt.fun_sum fun j _ => (hp j x).const_mul _).add_const _)
    have := image_norm_le_of_norm_deriv_right_le_deriv_boundary (a := 0) (b := H)
      (fun x _ => (hd x).continuousAt.continuousWithinAt) (fun x _ => (hd x).hasDerivWithinAt)
      (B := fun h => M * (h ^ (K+1) / (K+1).factorial)) (by simp) (fun x => (hp K x).const_mul M)
      (fun x hx => this x (Set.Ico_subset_Icc_self hx)) hh
    --> this : ‖f 0 h - (∑ j ∈ range K, f (j + 1) 0 * (h ^ (j + 1) / ↑(j + 1).factorial) + f 0 0)‖ ≤ M * (h ^ (K + 1) / ↑(K + 1).factorial)
    rw [sum_range_succ']
    --> ⊢ |f 0 h - (∑ k ∈ range K, f (k + 1) 0 * (h ^ (k + 1) / ↑(k + 1).factorial) + f 0 0 * (h ^ 0 / ↑(Nat.factorial 0)))| ≤ …
    simpa using this

noncomputable def Df (k : ℕ) (x : ℝ) : ℝ := (boys k x - boys (k+1) x) / √π
noncomputable def Tf (x : ℝ) : ℝ := 2 / √π * ((1 + x) * boys 0 x - x * boys 1 x)

theorem boys_le (k : ℕ) (x : ℝ) : boys (k+1) x ≤ boys k x := by
  unfold boys
  refine intervalIntegral.integral_mono_on zero_le_one (Continuous.intervalIntegrable (by fun_prop) _ _)
    (Continuous.intervalIntegrable (by fun_prop) _ _) fun t ht => ?_
  exact mul_le_mul_of_nonneg_right (pow_le_pow_of_le_one ht.1 ht.2 (by omega)) (exp_pos _).le

theorem Df_nonneg (k : ℕ) (x : ℝ) : 0 ≤ Df k x := div_nonneg (sub_nonneg.2 (boys_le k x)) (sqrt_nonneg _)

theorem Df_deriv (k : ℕ) (x : ℝ) : HasDerivAt (Df k) (-Df (k+1) x) x := by
  refine (((Mesh.hasDerivAt_boys k x).sub (Mesh.hasDerivAt_boys (k+1) x)).div_const √π).congr_deriv ?_
  --> ⊢ (-boys (k + 1) x - -boys (k + 1 + 1) x) / √π = -Df (k + 1) x
  unfold Df; /-> ⊢ (-boys (k + 1) x - -boys (k + 1 + 1) x) / √π = -((boys (k + 1) x - boys (k + 1 + 1) x) / √π) -/ ring

theorem Df_anti (k : ℕ) : Antitone (Df k) :=
  antitone_of_hasDerivAt_nonpos (Df_deriv k) fun x => neg_nonpos.2 (Df_nonneg _ x)

theorem Tf_deriv (x : ℝ) : HasDerivAt Tf (Df 0 x) x := by
  refine (((((hasDerivAt_id' x).const_add 1).mul (Mesh.hasDerivAt_boys 0 x)).sub
    ((hasDerivAt_id' x).mul (Mesh.hasDerivAt_boys 1 x))).const_mul (2 / √π)).congr_deriv ?_
  --> ⊢ 2 / √π * (1 * boys 0 x + (1 + x) * -boys (0 + 1) x - (1 * boys 1 x + x * -boys (1 + 1) x)) = Df 0 x
  have h0 := boys_succ 0 x
  --> h0 : (2 * ↑0 + 1) * boys 0 x = 2 * x * boys (0 + 1) x + rexp (-x)
  have h1 := boys_succ 1 x
  --> h1 : (2 * ↑1 + 1) * boys 1 x = 2 * x * boys (1 + 1) x + rexp (-x)
  unfold Df
  --> ⊢ … = (boys 0 x - boys (0 + 1) x) / √π
  simp only [Nat.cast_zero, Nat.cast_one, Nat.reduceAdd] at *
  --> h0 : (2 * 0 + 1) * boys 0 x = 2 * x * boys 1 x + rexp (-x)
  --> h1 : (2 * 1 + 1) * boys 1 x = 2 * x * boys 2 x + rexp (-x)
  --> ⊢ 2 / √π * (1 * boys 0 x + (1 + x) * -boys 1 x - (1 * boys 1 x + x * -boys 2 x)) = (boys 0 x - boys 1 x) / √π
  linear_combination (h0 - h1) / √π

theorem Tf_nonneg {x : ℝ} (h : 0 ≤ x) : 0 ≤ Tf x := by
  refine mul_nonneg (by positivity) ?_
  --> ⊢ 0 ≤ (1 + x) * boys 0 x - x * boys 1 x
  have := mul_nonneg h (sub_nonneg.2 (boys_le 0 x))
  --> this : 0 ≤ x * (boys 0 x - boys (0 + 1) x)
  have h2 : 0 ≤ boys 0 x := by apply boys_nonneg
  linear_combination this + h2

theorem Tf_lip {x y : ℝ} (hx : 0 ≤ x) (hy : 0 ≤ y) : |Tf x - Tf y| ≤ 0.377 * |x - y| := by
  refine (convex_Ici (0:ℝ)).norm_image_sub_le_of_norm_hasDerivWithin_le (f := Tf) (fun z _ => (Tf_deriv z).hasDerivWithinAt)
    (fun z hz => ?_) hy hx
  --> z : ℝ;  hz : z ∈ Set.Ici 0  ⊢ ‖Df 0 z‖ ≤ 0.377
  rw [norm_of_nonneg (Df_nonneg _ _)]
  --> ⊢ Df 0 z ≤ 0.377
  refine (Df_anti 0 hz).trans ?_
  --> ⊢ Df 0 0 ≤ 0.377
  have : 1.77 ≤ √π := le_sqrt_of_sq_le (by linarith [pi_gt_d2])
  rw [Df, boys_at_zero, boys_at_zero, div_le_iff₀ (by positivity)]
  --> ⊢ 1 / (2 * ↑0 + 1) - 1 / (2 * ↑(0 + 1) + 1) ≤ 0.377 * √π
  norm_num; /-> ⊢ 2 / 3 ≤ 377 / 1000 * √π -/ linarith

theorem Tf_taylor {a st x m : ℝ} (h1 : a ≤ x) (h2 : x ≤ m) (h3 : m - x ≤ st) :
    |Tf m - Df 0 m * (m - x) - Df 1 m * (m - x) ^ 2 / 2 - Df 2 m * (m - x) ^ 3 / 6 - Tf x| ≤ Df 3 a * st ^ 4 / 24 := by
  have h0 : 0 ≤ m - x := by linarith
  have := taylor_chain 4 (Df 3 a) (m - x) (fun j h => if j = 0 then -Tf (m - h) else Df (j-1) (m - h))
    (fun j h => by
      --> j : ℕ;  h : ℝ
      --> ⊢ HasDerivAt (fun h => if j = 0 then -Tf (m - h) else Df (j - 1) (m - h)) (if j + 1 = 0 then -Tf (m - h) else Df (j + 1 - 1) (m - h)) h
      rcases j with _ | j
      --> ⊢ HasDerivAt (fun h => if 0 = 0 then -Tf (m - h) else Df (0 - 1) (m - h)) (if 0 + 1 = 0 then -Tf (m - h) else Df (0 + 1 - 1) (m - h)) h
      · exact (((Tf_deriv (m - h)).comp_const_sub m h).neg).congr_deriv (by simp)
      --> ⊢ HasDerivAt (fun h => if j + 1 = 0 then -Tf (m - h) else Df (j + 1 - 1) (m - h)) (if j + 1 + 1 = 0 then -Tf (m - h) else Df (j + 1 + 1 - 1) (m - h)) h
      · exact ((Df_deriv j (m - h)).comp_const_sub m h).congr_deriv (by simp))
    (fun h hh => by
      --> h : ℝ;  hh : h ∈ Set.Icc 0 (m - x)  ⊢ |if 4 = 0 then -Tf (m - h) else Df (4 - 1) (m - h)| ≤ Df 3 a
      show |Df 3 (m - h)| ≤ _
      --> ⊢ |Df 3 (m - h)| ≤ Df 3 a
      rw [abs_of_nonneg (Df_nonneg _ _)]; exact Df_anti 3 (by linarith [hh.2])) (m - x) ⟨h0, le_rfl⟩
  --> this : |(if 0 = 0 then -Tf (m - (m - x)) else Df (0 - 1) (m - (m - x))) - ∑ j ∈ range 4, (if j = 0 then -Tf (m - 0) else Df (j - 1) (m - 0)) * ((m - x) ^ j / ↑j.factorial)| ≤ Df 3 a * ((m - x) ^ 4 / ↑(Nat.factorial 4))
  refine le_trans (le_of_eq ?_) (this.trans ?_)
  --> ⊢ … = |(if 0 = 0 then -Tf (m - (m - x)) else Df (0 - 1) (m - (m - x))) - ∑ j ∈ range 4, (if j = 0 then -Tf (m - 0) else Df (j - 1) (m - 0)) * ((m - x) ^ j / ↑j.factorial)|
  · congr 1; simp [sum_range_succ, Nat.factorial]; /-> ⊢ … = -Tf x - (-Tf m + Df 0 m * (m - x) + Df 1 m * ((m - x) ^ 2 / 2) + Df 2 m * ((m - x) ^ 3 / 6)) -/ ring
  --> ⊢ Df 3 a * ((m - x) ^ 4 / ↑(Nat.factorial 4)) ≤ Df 3 a * st ^ 4 / 24
  · have := mul_le_mul_of_nonneg_left (pow_le_pow_left₀ h0 h3 4) (Df_nonneg 3 a)
    --> this : Df 3 a * (m - x) ^ 4 ≤ Df 3 a * st ^ 4
    norm_num [Nat.factorial]; /-> ⊢ Df 3 a * ((m - x) ^ 4 / 24) ≤ Df 3 a * st ^ 4 / 24 -/ linear_combination this / 24

theorem g_r_Tf {s : ℝ} (hs : 0 < s) (uu : ℝ) : g_r s uu = √s * Tf (uu / s) := by
  have h0 := boys_succ 0 (uu / s)
  --> h0 : (2 * ↑0 + 1) * boys 0 (uu / s) = 2 * (uu / s) * boys (0 + 1) (uu / s) + rexp (-(uu / s))
  have h1 : exp (-(uu / s)) = boys 0 (uu / s) - 2 * (uu / s) * boys 1 (uu / s) := by
    simp only [Nat.cast_zero, Nat.reduceAdd] at h0; /-> h0 : (2 * 0 + 1) * boys 0 (uu / s) = 2 * (uu / s) * boys 1 (uu / s) + rexp (-(uu / s)) -/ linear_combination -h0
  rw [g_r, cou_eq, qm_avg_inv, Tf, h1, sqrt_mul pi_pos.le]
  --> ⊢ (uu + s / 2) * (2 / (√π * √s) * boys 0 (uu / s)) + s / (√π * √s) * (boys 0 (uu / s) - 2 * (uu / s) * boys 1 (uu / s)) = √s * (2 / √π * ((1 + uu / s) * boys 0 (uu / s) - uu / s * boys 1 (uu / s)))
  generalize boys 0 (uu / s) = A
  --> A : ℝ
  --> ⊢ (uu + s / 2) * (2 / (√π * √s) * A) + s / (√π * √s) * (A - 2 * (uu / s) * boys 1 (uu / s)) = √s * (2 / √π * ((1 + uu / s) * A - uu / s * boys 1 (uu / s)))
  generalize boys 1 (uu / s) = B
  --> B : ℝ
  --> ⊢ (uu + s / 2) * (2 / (√π * √s) * A) + s / (√π * √s) * (A - 2 * (uu / s) * B) = √s * (2 / √π * ((1 + uu / s) * A - uu / s * B))
  obtain ⟨t, ht, rfl⟩ : ∃ t, 0 < t ∧ s = t ^ 2 := ⟨√s, sqrt_pos.2 hs, (sq_sqrt hs.le).symm⟩
  --> ⊢ (uu + t ^ 2 / 2) * (2 / (√π * √(t ^ 2)) * A) + t ^ 2 / (√π * √(t ^ 2)) * (A - 2 * (uu / t ^ 2) * B) = √(t ^ 2) * (2 / √π * ((1 + uu / t ^ 2) * A - uu / t ^ 2 * B))
  rw [sqrt_sq ht.le]
  --> ⊢ (uu + t ^ 2 / 2) * (2 / (√π * t) * A) + t ^ 2 / (√π * t) * (A - 2 * (uu / t ^ 2) * B) = t * …
  field_simp; /-> ⊢ (uu * 2 + t ^ 2) * A + (t ^ 2 * A - uu * 2 * B) = 2 * (A * (t ^ 2 + uu) - uu * B) -/ ring
end
end

-- Module Nat1
def Nat1.Facts : Prop :=
  (∀ «m» : ℕ, «m» < (16384 : ℕ) → (∀ «l» : ℕ, «l» < (10 : ℕ) → ((«m» < (Numerics.«kM0» «l»)) ∨ ((∀ «k» : ℕ, «k» < (4 : ℕ) → ((|(((Nat.cast (Numerics.«kTc» ((((65536 : ℕ) * «l») + ((4 : ℕ) * «m»)) + «k»)) : ℝ)) - (Numerics.«kCr» «l» «m» «k»))|) ≤ (1 : ℝ))) ∧ ((((Nat.cast … (the rest restates the numerics in Lean)
section
section
open QM Numerics Finset Real MeasureTheory
set_option maxHeartbeats 200000

theorem divmod_real (a d : ℕ) (hd : 0 < d) : (a : ℝ) = d * (a / d : ℕ) + (a % d : ℕ) ∧ (0:ℝ) ≤ (a % d : ℕ) ∧ ((a % d : ℕ) : ℝ) ≤ d :=
  ⟨mod_cast (Nat.div_add_mod a d).symm, by positivity, mod_cast (Nat.mod_lt a hd).le⟩

theorem kmh_bd (a b : ℕ) : (kmh a b : ℝ) ≤ a * b / 2 ^ 64 ∧ (a * b / 2 ^ 64 : ℝ) ≤ kmh a b + 3 := …  -- left out, as it's proved elsewhere

theorem kmh_ap {a b : ℕ} {α β ea eb A B γ e : ℝ} (ha : |a - α| ≤ ea) (hb : |b - β| ≤ eb) (hA : a ≤ A) (hB : |β| ≤ B)
    (hγ : γ = α * β / 2 ^ 64) (he : 3 + (A * eb + ea * B) / 2 ^ 64 ≤ e) : |kmh a b - γ| ≤ e := by
  have h1 : |a * (b - β)| ≤ A * eb := by
    rw [abs_mul, Nat.abs_cast]; /-> ⊢ ↑a * |↑b - β| ≤ A * eb -/ exact mul_le_mul hA hb (abs_nonneg _) ((Nat.cast_nonneg _).trans hA)
  have h2 : |(a - α) * β| ≤ ea * B := by
    rw [abs_mul]; /-> ⊢ |↑a - α| * |β| ≤ ea * B -/ exact mul_le_mul ha hB (abs_nonneg _) ((abs_nonneg _).trans ha)
  obtain ⟨h3, h4⟩ := kmh_bd a b
  --> h3 : ↑(kmh a b) ≤ ↑a * ↑b / 2 ^ 64;  h4 : ↑a * ↑b / 2 ^ 64 ≤ ↑(kmh a b) + 3
  clear ha hb hB
  rw [abs_le] at *
  --> h1 : -(A * eb) ≤ ↑a * (↑b - β) ∧ ↑a * (↑b - β) ≤ A * eb
  --> h2 : -(ea * B) ≤ (↑a - α) * β ∧ (↑a - α) * β ≤ ea * B  ⊢ -e ≤ ↑(kmh a b) - γ ∧ ↑(kmh a b) - γ ≤ e
  constructor <;> linarith [h1.1, h1.2, h2.1, h2.2]

theorem kmh_horner {c a t : ℕ} {γ α e τ : ℝ} (hc : |c - γ| ≤ 1) (ha : |a - α| ≤ e) (ht : (t : ℝ) = τ * 2 ^ 64) (h1 : τ ≤ 1) :
    |kmh a t - α * τ| ≤ e + 3 ∧ |(c + kmh a t : ℕ) - (γ + α * τ)| ≤ e + 4 := by
  have : |kmh a t - α * τ| ≤ e + 3 := kmh_ap (β := t) (eb := 0) (B := 2 ^ 64) ha (by simp) le_rfl
    (by rw [Nat.abs_cast]; linarith) (by rw [ht]; ring) (by linarith)
  refine ⟨this, ?_⟩
  --> ⊢ |↑(c + kmh a t) - (γ + α * τ)| ≤ e + 4
  rw [abs_le] at *; push_cast
  --> hc : -1 ≤ ↑c - γ ∧ ↑c - γ ≤ 1;  ha : -e ≤ ↑a - α ∧ ↑a - α ≤ e
  --> this : -(e + 3) ≤ ↑(kmh a t) - α * τ ∧ ↑(kmh a t) - α * τ ≤ e + 3
  --> ⊢ -(e + 4) ≤ ↑c + ↑(kmh a t) - (γ + α * τ) ∧ ↑c + ↑(kmh a t) - (γ + α * τ) ≤ e + 4
  constructor <;> linarith [this.1, this.2, hc.1, hc.2]

theorem kTl_ap (h : Nat1.Facts) {l st mu x : ℕ} (hl : l < 10) (hs : kSt l = st) (hmu : st * mu = 2 ^ 64)
    (h0 : kM0 l ≤ x / st) (h1 : x / st < 16384) :
    |kTl l st mu x - 2 ^ 54 * Tf (x / 2 ^ 47)| ≤ 218 ∧ (kTl l st mu x : ℝ) ≤ 2 ^ 64 := by
  obtain ⟨hc, hb, hr⟩ := (h.1 _ h1 l hl).resolve_left (by omega)
  --> hc : ∀ k < 4, |↑(kTc (65536 * l + 4 * (x / st) + k)) - kCr l (x / st) k| ≤ 1
  --> hb : ↑(kTc (65536 * l + 4 * (x / st))) ≤ 18446744073709551616
  --> hr : (boys 3 (↑(x / st) * ↑(kSt l) / 140737488355328) - boys 4 (↑(x / st) * ↑(kSt l) / 140737488355328)) / √π * (↑(kSt l) / 140737488355328) ^ 4 / 24 * 18014398509481984 ≤ 205
  have hst : 0 < st := Nat.pos_of_ne_zero (by rintro rfl; /-> hs : kSt l = 0;  hmu : 0 * mu = 2 ^ 64;  h0 : kM0 l ≤ x / 0;  h1 : x / 0 < 16384;  hc : ∀ k < 4, |↑(kTc (65536 * l + 4 * (x / 0) + k)) - kCr l (x / 0) k| ≤ 1;  hb : ↑(kTc (65536 * l + 4 * (x / 0))) ≤ 18446744073709551616;  hr : (boys 3 (↑(x / 0) * ↑(kSt l) / 140737488355328) - boys 4 (↑(x / 0) * ↑(kSt l) / 140737488355328)) / √π * (↑(kSt l) / 140737488355328) ^ 4 / 24 * 18014398509481984 ≤ 205  ⊢ False -/ simp at hmu)
  have hst' : (0:ℝ) < st := mod_cast hst
  obtain ⟨x1, x2, -⟩ := divmod_real x st hst
  --> x1 : ↑x = ↑st * ↑(x / st) + ↑(x % st);  x2 : 0 ≤ ↑(x % st)
  have x3 : ((x % st : ℕ) : ℝ) + 1 ≤ st := mod_cast Nat.mod_lt x hst
  have hn : kNode l (x / st) = ((((x / st : ℕ) : ℝ) + 1) * st - 1) / 2 ^ 47 := by rw [kNode, hs]; /-> ⊢ ((↑(x / st) + 1) * ↑st - 1) / 140737488355328 = ((↑(x / st) + 1) * ↑st - 1) / 2 ^ 47 -/ norm_num
  obtain ⟨τ, hτ⟩ : ∃ τ : ℝ, τ * st = st - 1 - (x % st : ℕ) := ⟨_, div_mul_cancel₀ _ hst'.ne'⟩
  have ht : (((st - 1 - x % st) * mu : ℕ) : ℝ) = τ * 2 ^ 64 := by
    have := Nat.mod_lt x hst
    --> this : x % st < st
    have h2 : (st : ℝ) * mu = 2 ^ 64 := mod_cast hmu
    rw [Nat.cast_mul, Nat.cast_sub (by omega), Nat.cast_sub hst, Nat.cast_one, ← hτ, ← h2]; /-> ⊢ τ * ↑st * ↑mu = τ * (↑st * ↑mu) -/ ring
  have τ1 : τ ≤ 1 := le_of_mul_le_mul_right (by linarith) hst'
  have t2 := (kmh_horner (hc 2 (by norm_num)) (hc 3 (by norm_num)) ht τ1).2
  --> t2 : |↑(kTc (65536 * l + 4 * (x / st) + 2) + kmh (kTc (65536 * l + 4 * (x / st) + 3)) ((st - 1 - x % st) * mu)) - (kCr l (x / st) 2 + kCr l (x / st) 3 * τ)| ≤ 1 + 4
  have t1 := (kmh_horner (hc 1 (by norm_num)) t2 ht τ1).2
  --> t1 : |↑(kTc (65536 * l + 4 * (x / st) + 1) + kmh (kTc (65536 * l + 4 * (x / st) + 2) + kmh (kTc (65536 * l + 4 * (x / st) + 3)) ((st - 1 - x % st) * mu)) ((st - 1 - x % st) * mu)) - (kCr l (x / st) 1 + (kCr l (x / st) 2 + kCr l (x / st) 3 * τ) * τ)| ≤ 1 + 4 + 4
  have c0 := hc 0 (by norm_num)
  --> c0 : |↑(kTc (65536 * l + 4 * (x / st) + 0)) - kCr l (x / st) 0| ≤ 1
  have t0 := (kmh_horner c0 t1 ht τ1).1
  --> t0 : |↑(kmh (kTc (65536 * l + 4 * (x / st) + 1) + kmh (kTc (65536 * l + 4 * (x / st) + 2) + kmh (kTc (65536 * l + 4 * (x / st) + 3)) ((st - 1 - x % st) * mu)) ((st - 1 - x % st) * mu)) ((st - 1 - x % st) * mu)) - (kCr l (x / st) 1 + (kCr l (x / st) 2 + kCr l (x / st) 3 * τ) * τ) * τ| ≤ 1 + 4 + 4 + 3
  have hh : kNode l (x / st) - x / 2 ^ 47 = τ * st / 2 ^ 47 := by rw [hn]; /-> ⊢ ((↑(x / st) + 1) * ↑st - 1) / 2 ^ 47 - ↑x / 2 ^ 47 = τ * ↑st / 2 ^ 47 -/ linarith
  have ta := Tf_taylor (a := (x / st : ℕ) * st / 140737488355328) (st := st / 140737488355328) (x := x / 2 ^ 47) (m := kNode l (x / st))
    (by linarith) (by linarith) (by linarith)
  --> ta : |Tf (kNode l (x / st)) - Df 0 (kNode l (x / st)) * (kNode l (x / st) - ↑x / 2 ^ 47) - Df 1 (kNode l (x / st)) * (kNode l (x / st) - ↑x / 2 ^ 47) ^ 2 / 2 - Df 2 (kNode l (x / st)) * (kNode l (x / st) - ↑x / 2 ^ 47) ^ 3 / 6 - Tf (↑x / 2 ^ 47)| ≤ Df 3 (↑(x / st) * ↑st / 140737488355328) * (↑st / 140737488355328) ^ 4 / 24
  rw [hh] at ta
  --> ta : |Tf (kNode l (x / st)) - Df 0 (kNode l (x / st)) * (τ * ↑st / 2 ^ 47) - Df 1 (kNode l (x / st)) * (τ * ↑st / 2 ^ 47) ^ 2 / 2 - Df 2 (kNode l (x / st)) * (τ * ↑st / 2 ^ 47) ^ 3 / 6 - Tf (↑x / 2 ^ 47)| ≤ …
  have hT := Tf_nonneg (x := x / 2 ^ 47) (by positivity)
  --> hT : 0 ≤ Tf (↑x / 2 ^ 47)
  simp only [kTl]
  generalize kmh _ _ = u at t0 ⊢
  --> u : ℕ
  --> t0 : |↑u - (kCr l (x / st) 1 + (kCr l (x / st) 2 + kCr l (x / st) 3 * τ) * τ) * τ| ≤ 1 + 4 + 4 + 3
  --> ⊢ |↑(kTc (65536 * l + 4 * (x / st)) - u) - 2 ^ 54 * Tf (↑x / 2 ^ 47)| ≤ 218 ∧ ↑(kTc (65536 * l + 4 * (x / st)) - u) ≤ 2 ^ 64
  rw [add_zero] at c0
  --> c0 : |↑(kTc (65536 * l + 4 * (x / st))) - kCr l (x / st) 0| ≤ 1
  generalize kTc _ = v at c0 hb ⊢
  --> v : ℕ;  c0 : |↑v - kCr l (x / st) 0| ≤ 1;  hb : ↑v ≤ 18446744073709551616
  --> ⊢ |↑(v - u) - 2 ^ 54 * Tf (↑x / 2 ^ 47)| ≤ 218 ∧ ↑(v - u) ≤ 2 ^ 64
  generalize Tf (x / 2 ^ 47) = T at *
  --> T : ℝ
  --> ta : |Tf (kNode l (x / st)) - Df 0 (kNode l (x / st)) * (τ * ↑st / 2 ^ 47) - Df 1 (kNode l (x / st)) * (τ * ↑st / 2 ^ 47) ^ 2 / 2 - Df 2 (kNode l (x / st)) * (τ * ↑st / 2 ^ 47) ^ 3 / 6 - T| ≤ Df 3 (↑(x / st) * ↑st / 140737488355328) * (↑st / 140737488355328) ^ 4 / 24
  --> hT : 0 ≤ T  ⊢ |↑(v - u) - 2 ^ 54 * T| ≤ 218 ∧ ↑(v - u) ≤ 2 ^ 64
  simp only [kCr, kF, Tf, Df, hs, Nat.reduceEqDiff, ↓reduceIte, Nat.reduceSub, Nat.reduceAdd, Nat.cast_ofNat, Nat.cast_one, OfNat.ofNat_ne_zero, one_ne_zero] at t0 c0 ta hr
  --> t0 : |↑u - (18014398509481984 * ((boys 0 (kNode l (x / st)) - boys 1 (kNode l (x / st))) / √π * (↑st / 140737488355328) ^ 1 / 1) + (18014398509481984 * ((boys 1 (kNode l (x / st)) - boys 2 (kNode l (x / st))) / √π * (↑st / 140737488355328) ^ 2 / 2) + 18014398509481984 * ((boys 2 (kNode l (x / st)) - boys 3 (kNode l (x / st))) / √π * (↑st / 140737488355328) ^ 3 / 6) * τ) * τ) * τ| ≤ 1 + 4 + 4 + 3
  --> c0 : |↑v - 18014398509481984 * (2 / √π * ((1 + kNode l (x / st)) * boys 0 (kNode l (x / st)) - kNode l (x / st) * boys 1 (kNode l (x / st))))| ≤ 1
  --> hr : (boys 3 (↑(x / st) * ↑st / 140737488355328) - boys 4 (↑(x / st) * ↑st / 140737488355328)) / √π * (↑st / 140737488355328) ^ 4 / 24 * 18014398509481984 ≤ 205
  have key : |(v : ℝ) - u - 2 ^ 54 * T| ≤ 218 := by
    rw [abs_le] at t0 c0 ta ⊢
    --> t0 : -(1 + 4 + 4 + 3) ≤ … ∧ ↑u - (18014398509481984 * ((boys 0 (kNode l (x / st)) - boys 1 (kNode l (x / st))) / √π * (↑st / 140737488355328) ^ 1 / 1) + (18014398509481984 * ((boys 1 (kNode l (x / st)) - boys 2 (kNode l (x / st))) / √π * (↑st / 140737488355328) ^ 2 / 2) + 18014398509481984 * ((boys 2 (kNode l (x / st)) - boys 3 (kNode l (x / st))) / √π * (↑st / 140737488355328) ^ 3 / 6) * τ) * τ) * τ ≤ 1 + 4 + 4 + 3
    --> c0 : -1 ≤ … ∧ ↑v - 18014398509481984 * (2 / √π * ((1 + kNode l (x / st)) * boys 0 (kNode l (x / st)) - kNode l (x / st) * boys 1 (kNode l (x / st)))) ≤ 1
    --> ⊢ -218 ≤ ↑v - ↑u - 2 ^ 54 * T ∧ ↑v - ↑u - 2 ^ 54 * T ≤ 218
    constructor
    --> ⊢ -218 ≤ ↑v - ↑u - 2 ^ 54 * T
    · linear_combination c0.1 + t0.2 + 2 ^ 54 * ta.1 + hr
    --> ⊢ ↑v - ↑u - 2 ^ 54 * T ≤ 218
    · linear_combination c0.2 + t0.1 + 2 ^ 54 * ta.2 + hr
  rcases le_total u v with huv | huv
  --> huv : u ≤ v
  · rw [Nat.cast_sub huv]; /-> ⊢ |↑v - ↑u - 2 ^ 54 * T| ≤ 218 ∧ ↑v - ↑u ≤ 2 ^ 64 -/ exact ⟨key, by linarith only [hb, (Nat.cast_nonneg u : (0:ℝ) ≤ u)]⟩
  --> huv : v ≤ u
  · have : (v : ℝ) ≤ u := mod_cast huv
    rw [Nat.sub_eq_zero_of_le huv, Nat.cast_zero]
    --> ⊢ |0 - 2 ^ 54 * T| ≤ 218 ∧ 0 ≤ 2 ^ 64
    exact ⟨abs_le.2 ⟨by linarith only [(abs_le.1 key).1, this], by linarith only [hT]⟩, by positivity⟩

theorem kT_ap (h : Nat1.Facts) {x : ℕ} (hx : x < 2 ^ 66) :
    |kT x - 2 ^ 54 * Tf (x / 2 ^ 47)| ≤ 218 ∧ (kT x : ℝ) ≤ 2 ^ 64 := by
  have step (c : Prop) [Decidable c] (a b : ℕ) (T : ℝ) (ha : c → |a - T| ≤ 218 ∧ (a : ℝ) ≤ 2 ^ 64)
      (hb : ¬c → |b - T| ≤ 218 ∧ (b : ℝ) ≤ 2 ^ 64) : |(ite c a b : ℕ) - T| ≤ 218 ∧ ((ite c a b : ℕ) : ℝ) ≤ 2 ^ 64 := by
    split_ifs with hc; /-> hc : c  ⊢ |↑a - T| ≤ 218 ∧ ↑a ≤ 2 ^ 64 -/ exacts [ha hc, hb hc]
  unfold kT
  iterate 9 refine step _ _ _ _ (fun h1 => kTl_ap h (by norm_num) (by simp [kSt]) (by norm_num) (by simp [kM0] <;> omega) h1) fun _ => ?_
  --> x✝⁸ : ¬x / 274877906944 < 16384;  x✝⁷ : ¬x / 2199023255552 < 16384;  x✝⁶ : ¬x / 8796093022208 < 16384
  --> x✝⁵ : ¬x / 35184372088832 < 16384;  x✝⁴ : ¬x / 140737488355328 < 16384
  --> x✝³ : ¬x / 281474976710656 < 16384;  x✝² : ¬x / 562949953421312 < 16384
  --> x✝¹ : ¬x / 1125899906842624 < 16384;  x✝ : ¬x / 2251799813685248 < 16384
  --> ⊢ |↑(kTl 9 4503599627370496 4096 x) - 2 ^ 54 * Tf (↑x / 2 ^ 47)| ≤ 218 ∧ ↑(kTl 9 4503599627370496 4096 x) ≤ 2 ^ 64
  exact kTl_ap h (by norm_num) (by simp [kSt]) (by norm_num) (by simp [kM0] <;> omega) (by omega)

theorem ksq_ap {a b : ℕ} {p q : ℝ} (ha : |a - 2305843009213693952 * (p + 4)| ≤ 1 ∧ |p| ≤ 4)
    (hb : |b - 2305843009213693952 * (q + 4)| ≤ 1 ∧ |q| ≤ 4) :
    |ksq a b - 2 ^ 58 * ((p - q) * (p - q))| ≤ 7.1 ∧ (p - q) * (p - q) ≤ 64 := by
  have h8 : |p - q| ≤ 8 := (abs_sub _ _).trans (by linarith [ha.2, hb.2])
  have h1 : |((max a b - min a b : ℕ) : ℝ) - (|2 ^ 61 * (p - q)|)| ≤ 2 := by
    rw [Nat.cast_sub min_le_max, Nat.cast_max, Nat.cast_min, max_sub_min_eq_abs']
    --> ⊢ ||↑a - ↑b| - |2 ^ 61 * (p - q)|| ≤ 2
    refine (abs_abs_sub_abs_le _ _).trans ?_
    --> ⊢ |↑a - ↑b - 2 ^ 61 * (p - q)| ≤ 2
    have h1 := abs_le.1 ha.1; have h2 := abs_le.1 hb.1
    --> h1 : -1 ≤ ↑a - 2305843009213693952 * (p + 4) ∧ ↑a - 2305843009213693952 * (p + 4) ≤ 1
    --> h2 : -1 ≤ ↑b - 2305843009213693952 * (q + 4) ∧ ↑b - 2305843009213693952 * (q + 4) ≤ 1
    exact abs_le.2 ⟨by linarith [h1.1, h2.2], by linarith [h1.2, h2.1]⟩
  have h2 : |2 ^ 61 * (p - q)| ≤ 2 ^ 64 := by rw [abs_mul, abs_of_pos (by positivity)]; /-> ⊢ 2 ^ 61 * |p - q| ≤ 2 ^ 64 -/ linarith
  refine ⟨kmh_ap (A := 2 ^ 64 + 2) (B := 2 ^ 64) h1 h1 (by linarith [(abs_le.1 h1).2]) (by rwa [abs_abs])
    (by rw [abs_mul_abs_self]; ring) (by norm_num), ?_⟩
  --> ⊢ (p - q) * (p - q) ≤ 64
  rw [← abs_mul_abs_self]; /-> ⊢ |p - q| * |p - q| ≤ 64 -/ nlinarith only [h8, abs_nonneg (p - q)]

theorem kr_ap (h : Nat1.Facts) {U I Q : ℕ} {uu s : ℝ} (hU : |U - 2 ^ 58 * uu| ≤ 22) (u0 : 0 ≤ uu) (u1 : uu ≤ 192)
    (hI : |I - 9007199254740992 / s| ≤ 1) (hQ : |Q - 2305843009213693952 * √s| ≤ 1) (s0 : 0.0221 ≤ √s) (s1 : √s ≤ 4.001) :
    |kmh (kT (kmh U I)) Q - 2 ^ 51 * g_r s uu| ≤ 265 ∧ (kmh (kT (kmh U I)) Q : ℝ) ≤ 2 ^ 64 := by
  have hp : 0 < √s := by linarith
  have hs : 0 < s := sqrt_pos.1 hp
  have hss := mul_self_sqrt hs.le
  --> hss : √s * √s = s
  have i1 : s⁻¹ ≤ 2048 := by rw [inv_le_comm₀ hs (by norm_num)]; /-> ⊢ 2048⁻¹ ≤ s -/ nlinarith only [hss, s0]
  have i2 : √s / s ≤ 46 := by rw [div_le_iff₀ hs]; /-> ⊢ √s ≤ 46 * s -/ nlinarith only [hss, s0]
  have hX : |kmh U I - 2 ^ 47 * (uu / s)| ≤ 6.1 + 22 / 2048 / s :=
    kmh_ap (A := 2 ^ 58 * 193) hU hI (by linarith [(abs_le.1 hU).2]) (abs_of_pos (by positivity)).le (by ring) (by ring_nf; /-> ⊢ 385 / 64 + s⁻¹ * (11 / 1024) ≤ 61 / 10 + s⁻¹ * (11 / 1024) -/ linarith)
  generalize kmh U I = X at *
  --> X : ℕ;  hX : |↑X - 2 ^ 47 * (uu / s)| ≤ 6.1 + 22 / 2048 / s
  --> ⊢ |↑(kmh (kT X) Q) - 2 ^ 51 * g_r s uu| ≤ 265 ∧ ↑(kmh (kT X) Q) ≤ 2 ^ 64
  obtain ⟨T1, T2⟩ := kT_ap h (x := X) (by
    --> ⊢ X < 2 ^ 66
    have := mul_le_mul u1 i1 (by positivity) (by norm_num)
    --> this : uu * s⁻¹ ≤ 192 * 2048
    have h2 := (abs_le.1 hX).2
    --> h2 : ↑X - 2 ^ 47 * (uu / s) ≤ 6.1 + 22 / 2048 / s
    simp only [div_eq_mul_inv _ s] at h2
    --> h2 : ↑X - 2 ^ 47 * (uu * s⁻¹) ≤ 6.1 + 22 / 2048 * s⁻¹
    exact_mod_cast (by linarith : (X : ℝ) < 2 ^ 66))
  --> T1 : |↑(kT X) - 2 ^ 54 * Tf (↑X / 2 ^ 47)| ≤ 218;  T2 : ↑(kT X) ≤ 2 ^ 64
  have r1 : |kmh (kT X) Q - 2 ^ 51 * (√s * Tf (X / 2 ^ 47))| ≤ 114 :=
    kmh_ap (B := 2 ^ 61 * 4.001) T1 hQ T2 (by rw [abs_of_pos (by positivity)]; linarith) (by ring) (by norm_num)
  have r2 : |√s * (Tf (X / 2 ^ 47) - Tf (uu / s))| ≤ √s * (0.377 * ((6.1 + 22 / 2048 / s) / 2 ^ 47)) := by
    rw [abs_mul, abs_of_pos hp]
    --> ⊢ √s * |Tf (↑X / 2 ^ 47) - Tf (uu / s)| ≤ √s * (0.377 * ((6.1 + 22 / 2048 / s) / 2 ^ 47))
    refine mul_le_mul_of_nonneg_left ((Tf_lip (by positivity) (by positivity)).trans (mul_le_mul_of_nonneg_left ?_ (by norm_num))) hp.le
    --> ⊢ |↑X / 2 ^ 47 - uu / s| ≤ (6.1 + 22 / 2048 / s) / 2 ^ 47
    rw [abs_le] at hX ⊢
    --> hX : -(6.1 + 22 / 2048 / s) ≤ ↑X - 2 ^ 47 * (uu / s) ∧ ↑X - 2 ^ 47 * (uu / s) ≤ 6.1 + 22 / 2048 / s
    --> ⊢ -((6.1 + 22 / 2048 / s) / 2 ^ 47) ≤ ↑X / 2 ^ 47 - uu / s ∧ ↑X / 2 ^ 47 - uu / s ≤ (6.1 + 22 / 2048 / s) / 2 ^ 47
    exact ⟨by linear_combination hX.1 / 2 ^ 47, by linear_combination hX.2 / 2 ^ 47⟩
  have r3 : √s * (0.377 * ((6.1 + 22 / 2048 / s) / 2 ^ 47)) ≤ 151 / 2 ^ 51 := by
    linear_combination (0.377 * 6.1 / 2 ^ 47) * s1 + (0.377 * 22 / 2048 / 2 ^ 47) * i2
  constructor
  --> ⊢ |↑(kmh (kT X) Q) - 2 ^ 51 * g_r s uu| ≤ 265
  · replace r2 := r2.trans r3
    --> r2 : |√s * (Tf (↑X / 2 ^ 47) - Tf (uu / s))| ≤ 151 / 2 ^ 51
    rw [g_r_Tf hs]; rw [abs_le] at r1 r2 ⊢
    --> r1 : -114 ≤ … ∧ ↑(kmh (kT X) Q) - 2 ^ 51 * (√s * Tf (↑X / 2 ^ 47)) ≤ 114
    --> r2 : -(151 / 2 ^ 51) ≤ √s * (Tf (↑X / 2 ^ 47) - Tf (uu / s)) ∧ √s * (Tf (↑X / 2 ^ 47) - Tf (uu / s)) ≤ 151 / 2 ^ 51
    --> ⊢ -265 ≤ ↑(kmh (kT X) Q) - 2 ^ 51 * (√s * Tf (uu / s)) ∧ ↑(kmh (kT X) Q) - 2 ^ 51 * (√s * Tf (uu / s)) ≤ 265
    exact ⟨by linear_combination r1.1 + 2 ^ 51 * r2.1, by linear_combination r1.2 + 2 ^ 51 * r2.2⟩
  --> ⊢ ↑(kmh (kT X) Q) ≤ 2 ^ 64
  · have := mul_le_mul T2 (by linarith only [(abs_le.1 hQ).2, s1] : (Q : ℝ) ≤ 2 ^ 64) (by positivity) (by positivity)
    --> this : ↑(kT X) * ↑Q ≤ 2 ^ 64 * 2 ^ 64
    linarith only [this, (kmh_bd (kT X) Q).1]

noncomputable def Rg (i j k l : ℕ) : ℝ := (gP i).R (gP j) (gP k) (gP l)

theorem kR_ap (h : Nat1.Facts) {i j k l : ℕ} (hi : i < nP) (hj : j < nP) (hk : k < nP) (hl : l < nP) :
    |kR i j k l - 2 ^ 49 * Rg i j k l| ≤ 74 := by
  obtain ⟨a1, a2, a3, a4, a5, a6⟩ := h.2.2.1 i hi j hj
  --> a1 : ∀ t < 3, |↑(kP i j t) - 2305843009213693952 * (kPr i j t + 4)| ≤ 1 ∧ |kPr i j t| ≤ 4
  --> a2 : |↑(kP i j 3) - 9223372036854775808 * gS i j| ≤ 1;  a3 : |gS i j| ≤ 1.0001;  a4 : kP i j 4 < 1024
  --> a5 : kex (kP i j 4 / 32) = ga i;  a6 : kex (kP i j 4 % 32) = ga j
  obtain ⟨b1, b2, b3, b4, b5, b6⟩ := h.2.2.1 k hk l hl
  --> b1 : ∀ t < 3, |↑(kP k l t) - 2305843009213693952 * (kPr k l t + 4)| ≤ 1 ∧ |kPr k l t| ≤ 4
  --> b2 : |↑(kP k l 3) - 9223372036854775808 * gS k l| ≤ 1;  b3 : |gS k l| ≤ 1.0001;  b4 : kP k l 4 < 1024
  --> b5 : kex (kP k l 4 / 32) = ga k;  b6 : kex (kP k l 4 % 32) = ga l
  obtain ⟨c1, c2, c3, c4⟩ := h.2.1 _ a4 _ b4
  --> c1 : |↑(kC (kP i j 4) (kP k l 4) 0) - 9007199254740992 / (kU (kP i j 4) + kU (kP k l 4))| ≤ 1
  --> c2 : |↑(kC (kP i j 4) (kP k l 4) 1) - 2305843009213693952 * √(kU (kP i j 4) + kU (kP k l 4))| ≤ 1
  --> c3 : 221e-4 ≤ √(kU (kP i j 4) + kU (kP k l 4));  c4 : √(kU (kP i j 4) + kU (kP k l 4)) ≤ 4.001
  simp only [kU, a5, a6, b5, b6] at c1 c2 c3 c4
  --> c1 : |↑(kC (kP i j 4) (kP k l 4) 0) - 9007199254740992 / (1 / (ga i + ga j) + 1 / (ga k + ga l))| ≤ 1
  --> c2 : |↑(kC (kP i j 4) (kP k l 4) 1) - 2305843009213693952 * √(1 / (ga i + ga j) + 1 / (ga k + ga l))| ≤ 1
  --> c3 : 221e-4 ≤ √(1 / (ga i + ga j) + 1 / (ga k + ga l))
  --> c4 : √(1 / (ga i + ga j) + 1 / (ga k + ga l)) ≤ 4.001
  have d (t : ℕ) (ht : t < 3) := ksq_ap (a1 t ht) (b1 t ht)
  --> d : ∀ t < 3, |↑(ksq (kP i j t) (kP k l t)) - 2 ^ 58 * ((kPr i j t - kPr k l t) * (kPr i j t - kPr k l t))| ≤ 7.1 ∧ (kPr i j t - kPr k l t) * (kPr i j t - kPr k l t) ≤ 64
  have d0 := d 0 (by norm_num); have d1 := d 1 (by norm_num); have d2 := d 2 (by norm_num)
  --> d0 : |↑(ksq (kP i j 0) (kP k l 0)) - 2 ^ 58 * ((kPr i j 0 - kPr k l 0) * (kPr i j 0 - kPr k l 0))| ≤ 7.1 ∧ (kPr i j 0 - kPr k l 0) * (kPr i j 0 - kPr k l 0) ≤ 64
  --> d1 : |↑(ksq (kP i j 1) (kP k l 1)) - 2 ^ 58 * ((kPr i j 1 - kPr k l 1) * (kPr i j 1 - kPr k l 1))| ≤ 7.1 ∧ (kPr i j 1 - kPr k l 1) * (kPr i j 1 - kPr k l 1) ≤ 64
  --> d2 : |↑(ksq (kP i j 2) (kP k l 2)) - 2 ^ 58 * ((kPr i j 2 - kPr k l 2) * (kPr i j 2 - kPr k l 2))| ≤ 7.1 ∧ (kPr i j 2 - kPr k l 2) * (kPr i j 2 - kPr k l 2) ≤ 64
  rw [abs_le] at d0 d1 d2
  --> d0 : (-7.1 ≤ … ∧ ↑(ksq (kP i j 0) (kP k l 0)) - 2 ^ 58 * ((kPr i j 0 - kPr k l 0) * (kPr i j 0 - kPr k l 0)) ≤ 7.1) ∧ …
  --> d1 : (-7.1 ≤ … ∧ ↑(ksq (kP i j 1) (kP k l 1)) - 2 ^ 58 * ((kPr i j 1 - kPr k l 1) * (kPr i j 1 - kPr k l 1)) ≤ 7.1) ∧ …
  --> d2 : (-7.1 ≤ … ∧ ↑(ksq (kP i j 2) (kP k l 2)) - 2 ^ 58 * ((kPr i j 2 - kPr k l 2) * (kPr i j 2 - kPr k l 2)) ≤ 7.1) ∧ …
  obtain ⟨r1, r2⟩ := kr_ap h (U := ksq (kP i j 0) (kP k l 0) + ksq (kP i j 1) (kP k l 1) + ksq (kP i j 2) (kP k l 2))
    (uu := g_d2 (kPr i j 0 - kPr k l 0) (kPr i j 1 - kPr k l 1) (kPr i j 2 - kPr k l 2))
    (by rw [g_d2, abs_le]; push_cast
        exact ⟨by linear_combination d0.1.1 + d1.1.1 + d2.1.1, by linear_combination d0.1.2 + d1.1.2 + d2.1.2⟩)
    (add_nonneg (add_nonneg (mul_self_nonneg _) (mul_self_nonneg _)) (mul_self_nonneg _))
    (by rw [g_d2]; linear_combination d0.2 + d1.2 + d2.2) c1 c2 (by linarith only [c3]) (by linarith only [c4])
  --> r1 : |↑(kmh (kT (kmh (ksq (kP i j 0) (kP k l 0) + ksq (kP i j 1) (kP k l 1) + ksq (kP i j 2) (kP k l 2)) (kC (kP i j 4) (kP k l 4) 0))) (kC (kP i j 4) (kP k l 4) 1)) - 2 ^ 51 * g_r (1 / (ga i + ga j) + 1 / (ga k + ga l)) (g_d2 (kPr i j 0 - kPr k l 0) (kPr i j 1 - kPr k l 1) (kPr i j 2 - kPr k l 2))| ≤ 265
  --> r2 : ↑(kmh (kT (kmh (ksq (kP i j 0) (kP k l 0) + ksq (kP i j 1) (kP k l 1) + ksq (kP i j 2) (kP k l 2)) (kC (kP i j 4) (kP k l 4) 0))) (kC (kP i j 4) (kP k l 4) 1)) ≤ 2 ^ 64
  have s1 : |kmh (kP i j 3) (kP k l 3) - 2 ^ 62 * (gS i j * gS k l)| ≤ 4.1 :=
    kmh_ap (A := 2 ^ 63 * 1.001) (B := 2 ^ 63 * 1.001) a2 b2 (by linarith only [(abs_le.1 a2).2, (abs_le.1 a3).2])
      (by rw [abs_mul, abs_of_pos (by norm_num)]; linarith only [b3]) (by ring) (by norm_num)
  refine kmh_ap (B := 2 ^ 62 * 1.001) r1 s1 r2 ?_ ?_ (by norm_num)
  --> ⊢ |2 ^ 62 * (gS i j * gS k l)| ≤ 2 ^ 62 * 1.001
  · rw [abs_mul, abs_mul, abs_of_pos (by norm_num)]
    --> ⊢ 2 ^ 62 * (|gS i j| * |gS k l|) ≤ 2 ^ 62 * 1.001
    linarith only [mul_le_mul a3 b3 (abs_nonneg _) (by norm_num)]
  --> ⊢ 2 ^ 49 * Rg i j k l = 2 ^ 51 * g_r (1 / (ga i + ga j) + 1 / (ga k + ga l)) (g_d2 (kPr i j 0 - kPr k l 0) (kPr i j 1 - kPr k l 1) (kPr i j 2 - kPr k l 2)) * (2 ^ 62 * (gS i j * gS k l)) / 2 ^ 64
  · have : Rg i j k l = gS i j * gS k l * g_r (1 / (ga i + ga j) + 1 / (ga k + ga l))
        (g_d2 (kPr i j 0 - kPr k l 0) (kPr i j 1 - kPr k l 1) (kPr i j 2 - kPr k l 2)) := rfl
    rw [this]; /-> ⊢ 2 ^ 49 * (gS i j * gS k l * …) = 2 ^ 51 * g_r (1 / (ga i + ga j) + 1 / (ga k + ga l)) (g_d2 (kPr i j 0 - kPr k l 0) (kPr i j 1 - kPr k l 1) (kPr i j 2 - kPr k l 2)) * (2 ^ 62 * (gS i j * gS k l)) / 2 ^ 64 -/ ring
end
end

-- Module Nat2
def Nat2.Facts : Prop :=
  (∀ «i» : ℕ, «i» < (Numerics.«nP») → (∀ «j» : ℕ, «j» < (Numerics.«nP») → (∀ «s» : ℕ, «s» < (6 : ℕ) → ((((Numerics.«kBf» «s» «i» «j») + (Numerics.«kBf» «s» «j» «i»)) = (2097152 : ℕ)) ∧ ((Numerics.«kBf» «s» (Numerics.«gm» «i») (Numerics.«gm» «j»)) = (Numerics.«kBf» «s» «i» … (the rest restates the numerics in Lean)
section
section
open QM Numerics Finset Real MeasureTheory
set_option maxHeartbeats 200000

theorem Pr.R_swap (g h k l : Pr) : g.R h k l = h.R g k l := by
  have : g.S h = h.S g := by rw [← Pr.int_f, ← Pr.int_f]; /-> ⊢ ∫ (y : Space), g.f y * h.f y = ∫ (y : Space), h.f y * g.f y -/ simp only [mul_comm]
  simp only [Pr.R, this, Pr.u, Pr.px, Pr.py, Pr.pz, add_comm g.a, add_comm (g.a * _)]

theorem Pr.R_comm (g h k l : Pr) : g.R h k l = k.R l g h := by
  unfold Pr.R g_d2
  --> ⊢ g.S h * k.S l * g_r (g.u h + k.u l) ((g.px h - k.px l) * (g.px h - k.px l) + (g.py h - k.py l) * (g.py h - k.py l) + (g.pz h - k.pz l) * (g.pz h - k.pz l)) = k.S l * g.S h * g_r (k.u l + g.u h) ((k.px l - g.px h) * (k.px l - g.px h) + (k.py l - g.py h) * (k.py l - g.py h) + (k.pz l - g.pz h) * (k.pz l - g.pz h))
  rw [mul_comm (g.S h), add_comm (g.u h)]; congr 2; /-> ⊢ (g.px h - k.px l) * (g.px h - k.px l) + (g.py h - k.py l) * (g.py h - k.py l) + (g.pz h - k.pz l) * (g.pz h - k.pz l) = (k.px l - g.px h) * (k.px l - g.px h) + (k.py l - g.py h) * (k.py l - g.py h) + (k.pz l - g.pz h) * (k.pz l - g.pz h) -/ ring

theorem Pr.R_refl (g h k l : Pr) : g.refl.R h.refl k.refl l.refl = g.R h k l := by
  have (g h : Pr) : g.refl.S h.refl = g.S h := by
    simp only [Pr.S, Pr.refl, Pr.d2, g_d2]; congr 2; /-> ⊢ (g.x - h.x) * (g.x - h.x) + (g.y - h.y) * (g.y - h.y) + (-g.z - -h.z) * (-g.z - -h.z) = (g.x - h.x) * (g.x - h.x) + (g.y - h.y) * (g.y - h.y) + (g.z - h.z) * (g.z - h.z) -/ ring
  rw [Pr.R, Pr.R, this, this]
  --> ⊢ g.S h * k.S l * g_r (g.refl.u h.refl + k.refl.u l.refl) (g_d2 (g.refl.px h.refl - k.refl.px l.refl) (g.refl.py h.refl - k.refl.py l.refl) (g.refl.pz h.refl - k.refl.pz l.refl)) = g.S h * k.S l * g_r (g.u h + k.u l) (g_d2 (g.px h - k.px l) (g.py h - k.py l) (g.pz h - k.pz l))
  simp only [Pr.refl, Pr.u, Pr.px, Pr.py, Pr.pz, g_d2]; congr 2; ring

theorem Rg_swap (i j k l : ℕ) : Rg i j k l = Rg j i k l := Pr.R_swap ..
theorem Rg_comm (i j k l : ℕ) : Rg i j k l = Rg k l i j := Pr.R_comm ..
theorem Rg_swap' (i j k l : ℕ) : Rg i j k l = Rg i j l k := by rw [Rg_comm, Rg_swap, Rg_comm]

structure NatH : Prop where
  d : Dims.Facts
  f : Frame.Facts
  a : Nat1.Facts
  b : Nat2.Facts

theorem NatH.lt (h : NatH) {i : ℕ} (hi : i < nP) : i < nD := hi.trans_le h.d.1.2.2.2

theorem NatH.Rg (h : NatH) {i j k l : ℕ} (hi : i < nP) (hj : j < nP) (hk : k < nP) (hl : l < nP) :
    Rg (gm i) (gm j) (gm k) (gm l) = Rg i j k l := by
  unfold _root_.Rg
  --> ⊢ (gP (gm i)).R (gP (gm j)) (gP (gm k)) (gP (gm l)) = (gP i).R (gP j) (gP k) (gP l)
  rw [gP_gm h.f (h.lt hi), gP_gm h.f (h.lt hj), gP_gm h.f (h.lt hk), gP_gm h.f (h.lt hl), Pr.R_refl]

theorem NatH.sum (h : NatH) {n : ℕ} (hn : n ≤ nP) (hm : ∀ j < n, gm j < n) {f g : ℕ → ℝ} (hf : ∀ j < n, f (gm j) = g j) :
    ⅀ j < n, f j = ⅀ j < n, g j := by
  have a (j : ℕ) (hj : j ∈ range n) : gm j ∈ range n := mem_range.2 (hm j (mem_range.1 hj))
  have b (j : ℕ) (hj : j ∈ range n) : gm (gm j) = j := (h.f.1 j (h.lt ((mem_range.1 hj).trans_le hn))).2.1
  exact (sum_nbij' gm gm a a b b fun j hj => (hf j (mem_range.1 hj)).symm).symm

theorem kB_alt (h : NatH) {s i j : ℕ} (hs : s < 6) (hi : i < nP) (hj : j < nP) : kB s i j = -kB s j i := by
  have : (kBf s i j : ℝ) + kBf s j i = 2097152 := mod_cast (h.b.1 i hi j hj s hs).1
  unfold kB; /-> ⊢ ↑(kBf s i j) / 1048576 - 1 = -(↑(kBf s j i) / 1048576 - 1) -/ linear_combination this / 1048576

theorem kB_gm (h : NatH) {s i j : ℕ} (hs : s < 6) (hi : i < nP) (hj : j < nP) : kB s (gm i) (gm j) = kB s i j := by
  unfold kB; /-> ⊢ ↑(kBf s (gm i) (gm j)) / 1048576 - 1 = ↑(kBf s i j) / 1048576 - 1 -/ rw [(h.b.1 i hi j hj s hs).2]

noncomputable def Gam (i j k l : ℕ) : ℝ := ⅀ s < 6, kB s i j * kB s k l
noncomputable def Psi (i j k l : ℕ) : ℝ := (Gam i k j l + Gam j k i l) * (Rg i j k l - Rg j k i l) +
  (Gam i j k l - Gam j k i l) * (Rg i k j l - Rg j k i l)

theorem Gam_comm (i j k l : ℕ) : Gam i j k l = Gam k l i j := rcongr fun _ _ => mul_comm _ _
theorem Gam_alt (h : NatH) {i j : ℕ} (hi : i < nP) (hj : j < nP) (k l : ℕ) : Gam i j k l = -Gam j i k l := by
  unfold Gam; rw [← sum_neg_distrib]; /-> ⊢ ∑ s ∈ range 6, kB s i j * kB s k l = ∑ x ∈ range 6, -(kB x j i * kB x k l) -/ exact rcongr fun s hs => by rw [kB_alt h hs hi hj]; /-> s : ℕ;  hs : s < 6  ⊢ -kB s j i * kB s k l = -(kB s j i * kB s k l) -/ ring
theorem Gam_alt' (h : NatH) {i j : ℕ} (hi : i < nP) (hj : j < nP) (k l : ℕ) : Gam k l i j = -Gam k l j i := by
  rw [Gam_comm, Gam_alt h hi hj, Gam_comm]

theorem Gam_nat (i j k l : ℕ) : Gam i j k l = ((kGp (kBw i j 0) (kBw k l 0) + kGp (kBw i j 1) (kBw k l 1) : ℕ) -
    (kGm (kBw i j 0) + kGm (kBw i j 1) + kGm (kBw k l 0) + kGm (kBw k l 1) : ℕ)) / 2 ^ 40 := by
  simp only [Gam, sum_range_succ, sum_range_zero, kB, kBf, kfd, kGp, kGm, Nat.reduceDiv, Nat.reduceMod, Nat.reduceEqDiff,
    ↓reduceIte, Nat.cast_add, Nat.cast_mul, Nat.cast_ofNat, OfNat.ofNat_ne_zero, one_ne_zero]
  ring

theorem ksp_le (a u v : ℕ) : (a * (u - v) / 2 ^ 37 + 2 ^ 54 : ℝ) ≤ ksp a u v := by
  unfold ksp; split_ifs with h
  --> h : v ≤ u
  --> ⊢ ↑a * (↑u - ↑v) / 2 ^ 37 + 2 ^ 54 ≤ ↑(18014398509481984 + kmh (a * 131072) ((u - v) * 1024) + 3)
  · have := (kmh_bd (a * 131072) ((u - v) * 1024)).2
    --> this : ↑(a * 131072) * ↑((u - v) * 1024) / 2 ^ 64 ≤ ↑(kmh (a * 131072) ((u - v) * 1024)) + 3
    push_cast [Nat.cast_sub h] at *; /-> this : ↑a * 131072 * ((↑u - ↑v) * 1024) / 2 ^ 64 ≤ ↑(kmh (a * 131072) ((u - v) * 1024)) + 3  ⊢ ↑a * (↑u - ↑v) / 2 ^ 37 + 2 ^ 54 ≤ 18014398509481984 + ↑(kmh (a * 131072) ((u - v) * 1024)) + 3 -/ linarith
  --> h : ¬v ≤ u
  --> ⊢ ↑a * (↑u - ↑v) / 2 ^ 37 + 2 ^ 54 ≤ ↑(18014398509481984 - kmh (a * 131072) ((v - u) * 1024))
  · have := (kmh_bd (a * 131072) ((v - u) * 1024)).1
    --> this : ↑(kmh (a * 131072) ((v - u) * 1024)) ≤ ↑(a * 131072) * ↑((v - u) * 1024) / 2 ^ 64
    generalize kmh _ _ = m at *
    --> m : ℕ;  this : ↑m ≤ ↑(a * 131072) * ↑((v - u) * 1024) / 2 ^ 64
    --> ⊢ ↑a * (↑u - ↑v) / 2 ^ 37 + 2 ^ 54 ≤ ↑(18014398509481984 - m)
    have h2 : (18014398509481984 : ℝ) ≤ (18014398509481984 - m : ℕ) + m := mod_cast (by omega)
    push_cast [Nat.cast_sub (not_le.1 h).le] at this; /-> this : ↑m ≤ ↑a * 131072 * ((↑v - ↑u) * 1024) / 2 ^ 64 -/ linarith

theorem ksm_le (x y : ℕ) {u v : ℕ} {p q : ℝ} (hu : |u - 2 ^ 49 * p| ≤ 74) (hv : |v - 2 ^ 49 * q| ≤ 74) :
    (x - y) * (p - q) * 2 ^ 12 + 2 ^ 54 ≤ (ksm x y u v : ℝ) := by
  rw [abs_le] at hu hv
  --> hu : -74 ≤ ↑u - 2 ^ 49 * p ∧ ↑u - 2 ^ 49 * p ≤ 74;  hv : -74 ≤ ↑v - 2 ^ 49 * q ∧ ↑v - 2 ^ 49 * q ≤ 74
  unfold ksm; split_ifs with h
  --> h : y ≤ x  ⊢ (↑x - ↑y) * (p - q) * 2 ^ 12 + 2 ^ 54 ≤ ↑(ksp (x - y) (u + 148) v)
  · refine le_trans ?_ (ksp_le _ _ _)
    --> ⊢ (↑x - ↑y) * (p - q) * 2 ^ 12 + 2 ^ 54 ≤ ↑(x - y) * (↑(u + 148) - ↑v) / 2 ^ 37 + 2 ^ 54
    have := mul_le_mul_of_nonneg_left (add_le_add hu.1 hv.2) (Nat.cast_nonneg (x - y))
    --> this : ↑(x - y) * (-74 + (↑v - 2 ^ 49 * q)) ≤ ↑(x - y) * (↑u - 2 ^ 49 * p + 74)
    push_cast [Nat.cast_sub h] at *; /-> this : (↑x - ↑y) * (-74 + (↑v - 2 ^ 49 * q)) ≤ (↑x - ↑y) * (↑u - 2 ^ 49 * p + 74)  ⊢ (↑x - ↑y) * (p - q) * 2 ^ 12 + 2 ^ 54 ≤ (↑x - ↑y) * (↑u + 148 - ↑v) / 2 ^ 37 + 2 ^ 54 -/ linear_combination this / 2 ^ 37
  --> h : ¬y ≤ x  ⊢ (↑x - ↑y) * (p - q) * 2 ^ 12 + 2 ^ 54 ≤ ↑(ksp (y - x) (v + 148) u)
  · refine le_trans ?_ (ksp_le _ _ _)
    --> ⊢ (↑x - ↑y) * (p - q) * 2 ^ 12 + 2 ^ 54 ≤ ↑(y - x) * (↑(v + 148) - ↑u) / 2 ^ 37 + 2 ^ 54
    have := mul_le_mul_of_nonneg_left (add_le_add hu.2 hv.1) (Nat.cast_nonneg (y - x))
    --> this : ↑(y - x) * (↑u - 2 ^ 49 * p + -74) ≤ ↑(y - x) * (74 + (↑v - 2 ^ 49 * q))
    push_cast [Nat.cast_sub (not_le.1 h).le] at this ⊢; /-> this : (↑y - ↑x) * (↑u - 2 ^ 49 * p + -74) ≤ (↑y - ↑x) * (74 + (↑v - 2 ^ 49 * q))  ⊢ (↑x - ↑y) * (p - q) * 2 ^ 12 + 2 ^ 54 ≤ (↑y - ↑x) * (↑v + 148 - ↑u) / 2 ^ 37 + 2 ^ 54 -/ linear_combination this / 2 ^ 37

theorem kpsi_le (h : NatH) {i j k l : ℕ} (hi : i < nP) (hj : j < nP) (hk : k < nP) (hl : l < nP) :
    Psi i j k l ≤ (kpsi (kBw i j 0) (kBw i j 1) (kBw k l 0) (kBw k l 1) (kBw i k 0) (kBw i k 1) (kBw j l 0) (kBw j l 1)
      (kBw j k 0) (kBw j k 1) (kBw i l 0) (kBw i l 1) (kR i j k l) (kR i k j l) (kR j k i l) : ℝ) / 4503599627370496 - 8 := by
  simp only [Psi, kpsi, Gam_nat]
  generalize kGp (kBw i j 0) _ + _ = ap
  --> ap : ℕ  ⊢ (long)
  generalize kGp (kBw i k 0) _ + _ = bp
  --> bp : ℕ  ⊢ (long)
  generalize kGp (kBw j k 0) _ + _ = cp
  --> cp : ℕ  ⊢ (long)
  generalize kGm (kBw i j 0) + _ + _ + _ = am
  --> am : ℕ  ⊢ (long)
  generalize kGm (kBw i k 0) + _ + _ + _ = bm
  --> bm : ℕ  ⊢ (long)
  generalize kGm (kBw j k 0) + _ + _ + _ = cm
  --> cm : ℕ
  --> ⊢ ((↑bp - ↑bm) / 2 ^ 40 + (↑cp - ↑cm) / 2 ^ 40) * (Rg i j k l - Rg j k i l) + ((↑ap - ↑am) / 2 ^ 40 - (↑cp - ↑cm) / 2 ^ 40) * (Rg i k j l - Rg j k i l) ≤ ↑(ksm (bp + cp) (bm + cm) (kR i j k l) (kR j k i l) + ksm (ap + cm) (am + cp) (kR i k j l) (kR j k i l)) / 4503599627370496 - 8
  have h1 := ksm_le (bp + cp) (bm + cm) (kR_ap h.a hi hj hk hl) (kR_ap h.a hj hk hi hl)
  --> h1 : (↑(bp + cp) - ↑(bm + cm)) * (Rg i j k l - Rg j k i l) * 2 ^ 12 + 2 ^ 54 ≤ ↑(ksm (bp + cp) (bm + cm) (kR i j k l) (kR j k i l))
  have h2 := ksm_le (ap + cm) (am + cp) (kR_ap h.a hi hk hj hl) (kR_ap h.a hj hk hi hl)
  --> h2 : (↑(ap + cm) - ↑(am + cp)) * (Rg i k j l - Rg j k i l) * 2 ^ 12 + 2 ^ 54 ≤ ↑(ksm (ap + cm) (am + cp) (kR i k j l) (kR j k i l))
  push_cast at *
  --> h1 : (↑bp + ↑cp - (↑bm + ↑cm)) * (Rg i j k l - Rg j k i l) * 2 ^ 12 + 2 ^ 54 ≤ …
  --> h2 : (↑ap + ↑cm - (↑am + ↑cp)) * (Rg i k j l - Rg j k i l) * 2 ^ 12 + 2 ^ 54 ≤ …
  --> ⊢ … ≤ (↑(ksm (bp + cp) (bm + cm) (kR i j k l) (kR j k i l)) + ↑(ksm (ap + cm) (am + cp) (kR i k j l) (kR j k i l))) / 4503599627370496 - 8
  linear_combination (h1 + h2) / 2 ^ 52

theorem kn1_le' (h : NatH) {i j k o n : ℕ} (hi : i < nP) (hj : j < nP) (hk : k < nP) (hn : o + n ≤ nP) :
    ⅀ l < n, Psi i j k (o + l) ≤ kn1 i j k o n := by
  refine (rle fun l hl => kpsi_le h hi hj hk (by omega)).trans (le_of_eq ?_)
  --> ⊢ ∑ i_1 ∈ range n, (↑(kpsi (kBw i j 0) (kBw i j 1) (kBw k (o + i_1) 0) (kBw k (o + i_1) 1) (kBw i k 0) (kBw i k 1) (kBw j (o + i_1) 0) (kBw j (o + i_1) 1) (kBw j k 0) (kBw j k 1) (kBw i (o + i_1) 0) (kBw i (o + i_1) 1) (kR i j k (o + i_1)) (kR i k j (o + i_1)) (kR j k i (o + i_1))) / 4503599627370496 - 8) = kn1 i j k o n
  simp only [kn1, kR, Nat.cast_sum, sum_sub_distrib, sum_div, sum_const, card_range, nsmul_eq_mul, mul_comm (8 : ℝ)]

theorem kn1_le (h : NatH) {i j k n : ℕ} (hi : i < nP) (hj : j < nP) (hk : k < nP) (hn : n < nP) :
    ⅀ l < n, Psi i j k l ≤ kn1 i j k 0 n ∧ Psi i j k n ≤ kn1 i j k n 1 :=
  ⟨by simpa using kn1_le' h hi hj hk (o := 0) (n := n) (by omega), by simpa using kn1_le' h hi hj hk (o := n) (n := 1) hn⟩

theorem Psi_sym (h : NatH) {i j k l : ℕ} (hi : i < nP) (hj : j < nP) (hk : k < nP) (hl : l < nP) :
    Psi i j k l = Psi j i k l ∧ Psi i j k l = Psi i k j l ∧ Psi i j k l = Psi i j l k := by
  unfold Psi
  refine ⟨?_, ?_, ?_⟩
  --> ⊢ (Gam i k j l + Gam j k i l) * (Rg i j k l - Rg j k i l) + (Gam i j k l - Gam j k i l) * (Rg i k j l - Rg j k i l) = (Gam j k i l + Gam i k j l) * (Rg j i k l - Rg i k j l) + (Gam j i k l - Gam i k j l) * (Rg j k i l - Rg i k j l)
  · rw [Gam_alt h hj hi, Rg_swap j i]; /-> ⊢ … = (Gam j k i l + Gam i k j l) * (Rg i j k l - Rg i k j l) + (-Gam i j k l - Gam i k j l) * (Rg j k i l - Rg i k j l) -/ ring
  --> ⊢ (Gam i k j l + Gam j k i l) * (Rg i j k l - Rg j k i l) + (Gam i j k l - Gam j k i l) * (Rg i k j l - Rg j k i l) = (Gam i j k l + Gam k j i l) * (Rg i k j l - Rg k j i l) + (Gam i k j l - Gam k j i l) * (Rg i j k l - Rg k j i l)
  · rw [Gam_alt h hk hj, Rg_swap k j]; /-> ⊢ … = (Gam i j k l + -Gam j k i l) * (Rg i k j l - Rg j k i l) + (Gam i k j l - -Gam j k i l) * (Rg i j k l - Rg j k i l) -/ ring
  --> ⊢ (Gam i k j l + Gam j k i l) * (Rg i j k l - Rg j k i l) + (Gam i j k l - Gam j k i l) * (Rg i k j l - Rg j k i l) = (Gam i l j k + Gam j l i k) * (Rg i j l k - Rg j l i k) + (Gam i j l k - Gam j l i k) * (Rg i l j k - Rg j l i k)
  · rw [Gam_alt' h hl hk, Rg_swap' i j l, Gam_comm i l, Gam_comm j l, Rg_comm j l, Rg_comm i l]; ring

theorem sym2_succ {n : ℕ} {f : ℕ → ℕ → ℝ} (h : ∀ k < n, f k n = f n k) :
    ⅀ k l < (n+1), f k l = (⅀ k l < n, f k l) + (2 * (⅀ l < n, f n l) + f n n) := by
  simp only [sum_range_succ, sum_add_distrib]; rw [rcongr h]; /-> ⊢ ∑ x ∈ range n, ∑ l ∈ range n, f x l + ∑ l ∈ range n, f n l + (∑ i ∈ range n, f n i + f n n) = ∑ x ∈ range n, ∑ l ∈ range n, f x l + (2 * ∑ l ∈ range n, f n l + f n n) -/ ring

theorem kn2_le (h : NatH) {i j n : ℕ} (hi : i < nP) (hj : j < nP) (hn : n < nP) :
    ⅀ k l < n, Psi i j k l ≤ kn2 i j n := by
  induction n with
  --> hn : 0 < nP  ⊢ ∑ k ∈ range 0, ∑ l ∈ range 0, Psi i j k l ≤ kn2 i j 0
  | zero => simp [kn2]
  | succ n ih =>
    --> ih : n < nP → ∑ k ∈ range n, ∑ l ∈ range n, Psi i j k l ≤ kn2 i j n;  hn : n + 1 < nP
    --> ⊢ ∑ k ∈ range (n + 1), ∑ l ∈ range (n + 1), Psi i j k l ≤ kn2 i j (n + 1)
    have hn' : n < nP := by omega
    obtain ⟨a, b⟩ := kn1_le h hi hj hn' hn'
    --> a : ∑ l ∈ range n, Psi i j n l ≤ kn1 i j n 0 n;  b : Psi i j n n ≤ kn1 i j n n 1
    rw [sym2_succ fun k hk => (Psi_sym h hi hj (by omega) hn').2.2, kn2, sum_range_succ, ← kn2]
    --> ⊢ ∑ k ∈ range n, ∑ l ∈ range n, Psi i j k l + (2 * ∑ l ∈ range n, Psi i j n l + Psi i j n n) ≤ kn2 i j n + (2 * kn1 i j n 0 n + kn1 i j n n 1)
    linear_combination ih hn' + 2 * a + b

theorem Psi3_succ (h : NatH) {i n : ℕ} (hi : i < nP) (hn : n < nP) :
    ⅀ j k l < (n+1), Psi i j k l = (⅀ j k l < n, Psi i j k l) + (3 * (⅀ k l < n, Psi n i k l) + 3 * (⅀ l < n, Psi n n i l) + Psi n n n i) := by
  have s1 {i j k l : ℕ} (a : i < nP) (b : j < nP) (c : k < nP) (d : l < nP) := (Psi_sym h a b c d).1
  --> s1 : ∀ {i j k l : ℕ}, i < nP → j < nP → k < nP → l < nP → Psi i j k l = Psi j i k l
  have s2 {i j k l : ℕ} (a : i < nP) (b : j < nP) (c : k < nP) (d : l < nP) := (Psi_sym h a b c d).2.1
  --> s2 : ∀ {i j k l : ℕ}, i < nP → j < nP → k < nP → l < nP → Psi i j k l = Psi i k j l
  have s3 {i j k l : ℕ} (a : i < nP) (b : j < nP) (c : k < nP) (d : l < nP) := (Psi_sym h a b c d).2.2
  --> s3 : ∀ {i j k l : ℕ}, i < nP → j < nP → k < nP → l < nP → Psi i j k l = Psi i j l k
  rw [rcongr fun j hj => sym2_succ (f := Psi i j) fun k hk => s3 hi (by omega) (by omega) hn]
  --> ⊢ ∑ i_1 ∈ range (n + 1), (∑ k ∈ range n, ∑ l ∈ range n, Psi i i_1 k l + (2 * ∑ l ∈ range n, Psi i i_1 n l + Psi i i_1 n n)) = …
  have e1 : ⅀ j l < n, Psi i j n l = ⅀ j l < n, Psi i n j l := rcongr fun j hj => rcongr fun l hl => s2 hi (by omega) hn (by omega)
  have e2 : ⅀ j l < n, Psi i n j l = ⅀ j l < n, Psi n i j l := rcongr fun j hj => rcongr fun l hl => s1 hi hn (by omega) (by omega)
  have e3 : ⅀ j < n, Psi i j n n = ⅀ j < n, Psi i n n j := rcongr fun j hj => (s2 hi (by omega) hn hn).trans (s3 hi hn (by omega) hn)
  have e4 : ⅀ j < n, Psi i n n j = ⅀ j < n, Psi n n i j := rcongr fun j hj => (s1 hi hn hn (by omega)).trans (s2 hn hi hn (by omega))
  have e5 := ((s1 hi hn hn hn).trans (s2 hn hi hn hn)).trans (s3 hn hn hi hn)
  --> e5 : Psi i n n n = Psi n n n i
  simp only [sum_range_succ, sum_add_distrib, ← mul_sum]
  --> ⊢ ∑ x ∈ range n, ∑ k ∈ range n, ∑ l ∈ range n, Psi i x k l + ∑ k ∈ range n, ∑ l ∈ range n, Psi i n k l + (2 * (∑ i_1 ∈ range n, ∑ l ∈ range n, Psi i i_1 n l + ∑ l ∈ range n, Psi i n n l) + (∑ x ∈ range n, Psi i x n n + Psi i n n n)) = ∑ x ∈ range n, ∑ k ∈ range n, ∑ l ∈ range n, Psi i x k l + …
  linear_combination 2 * e1 + 3 * e2 + e3 + 3 * e4 + e5

theorem kn3_le (h : NatH) {i n : ℕ} (hi : i < nP) (hn : n < i) (hc : i ≤ gm i ∨ n + 1 = i) :
    ⅀ j k l < (n+1), Psi i j k l ≤ (⅀ j k l < n, Psi i j k l) + kn3 i n := by
  have hn' := hn.trans hi
  --> hn' : n < nP
  have e (l : ℕ) (hl : l < nP) : Psi i n n l = Psi n n i l := (Psi_sym h hi hn' hn' hl).1.trans (Psi_sym h hn' hi hn' hl).2.1
  have e2 : ⅀ j l < n, Psi i n j l = ⅀ j l < n, Psi n i j l := rcongr fun j hj => rcongr fun l hl => (Psi_sym h hi hn' (by omega) (by omega)).1
  have e4 : ⅀ j < n, Psi i n n j = ⅀ j < n, Psi n n i j := rcongr fun j hj => e j (by omega)
  have e5 := (e n hn').trans (Psi_sym h hn' hn' hi hn').2.2
  --> e5 : Psi i n n n = Psi n n n i
  obtain ⟨a, b⟩ := kn1_le h hi hn' hn' hn'
  --> a : ∑ l ∈ range n, Psi i n n l ≤ kn1 i n n 0 n;  b : Psi i n n n ≤ kn1 i n n n 1
  rw [Psi3_succ h hi hn', kn3, if_pos ⟨hn, hc⟩]
  --> ⊢ … + (3 * ∑ k ∈ range n, ∑ l ∈ range n, Psi n i k l + 3 * ∑ l ∈ range n, Psi n n i l + Psi n n n i) ≤ ∑ j ∈ range n, ∑ k ∈ range n, ∑ l ∈ range n, Psi i j k l + (3 * kn2 i n n + 3 * kn1 i n n 0 n + kn1 i n n n 1)
  linear_combination 3 * kn2_le h hi hn' hn' + 3 * a + b - 3 * e2 - 3 * e4 - e5

theorem kn3_sum (h : NatH) {i n : ℕ} (hi : i < nP) (hn : n ≤ i) (hc : i ≤ gm i) :
    ⅀ j k l < n, Psi i j k l ≤ ⅀ j < n, kn3 i j := by
  induction n with
  --> hn : 0 ≤ i  ⊢ ∑ j ∈ range 0, ∑ k ∈ range 0, ∑ l ∈ range 0, Psi i j k l ≤ ∑ j ∈ range 0, kn3 i j
  | zero => simp
  --> ih : n ≤ i → ∑ j ∈ range n, ∑ k ∈ range n, ∑ l ∈ range n, Psi i j k l ≤ ∑ j ∈ range n, kn3 i j
  --> hn : n + 1 ≤ i
  --> ⊢ ∑ j ∈ range (n + 1), ∑ k ∈ range (n + 1), ∑ l ∈ range (n + 1), Psi i j k l ≤ ∑ j ∈ range (n + 1), kn3 i j
  | succ n ih => rw [sum_range_succ (kn3 i)]; /-> ⊢ ∑ j ∈ range (n + 1), ∑ k ∈ range (n + 1), ∑ l ∈ range (n + 1), Psi i j k l ≤ ∑ x ∈ range n, kn3 i x + kn3 i n -/ linear_combination kn3_le h hi hn (.inl hc) + ih (by omega)

theorem Psi_gm (h : NatH) {i j k l : ℕ} (hi : i < nP) (hj : j < nP) (hk : k < nP) (hl : l < nP) :
    Psi (gm i) (gm j) (gm k) (gm l) = Psi i j k l := by
  have {i j k l : ℕ} (hi : i < nP) (hj : j < nP) (hk : k < nP) (hl : l < nP) : Gam (gm i) (gm j) (gm k) (gm l) = Gam i j k l :=
    rcongr fun s hs => by rw [kB_gm h hs hi hj, kB_gm h hs hk hl]
  simp only [Psi, this, h.Rg, hi, hj, hk, hl]

theorem kn4_le (h : NatH) {n : ℕ} (hn : n ≤ nP) : ⅀ i j k l < n, Psi i j k l ≤ ⅀ i < n, kn4 i := by
  induction n with
  --> hn : 0 ≤ nP
  --> ⊢ ∑ i ∈ range 0, ∑ j ∈ range 0, ∑ k ∈ range 0, ∑ l ∈ range 0, Psi i j k l ≤ ∑ i ∈ range 0, kn4 i
  | zero => simp
  | succ n ih =>
    --> ih : n ≤ nP → ∑ i ∈ range n, ∑ j ∈ range n, ∑ k ∈ range n, ∑ l ∈ range n, Psi i j k l ≤ ∑ i ∈ range n, kn4 i
    --> hn : n + 1 ≤ nP
    --> ⊢ ∑ i ∈ range (n + 1), ∑ j ∈ range (n + 1), ∑ k ∈ range (n + 1), ∑ l ∈ range (n + 1), Psi i j k l ≤ ∑ i ∈ range (n + 1), kn4 i
    replace hn : n < nP := hn
    have key : ⅀ j k l < n, Psi n j k l ≤ if n ≤ gm n then ⅀ j < n, kn3 n j else (⅀ j < (n-1), kn3 (n-1) j) + kn3 n (n-1) := by
      split_ifs with hc
      --> hc : n ≤ gm n  ⊢ ∑ j ∈ range n, ∑ k ∈ range n, ∑ l ∈ range n, Psi n j k l ≤ ∑ j ∈ range n, kn3 n j
      · exact kn3_sum h hn le_rfl hc
      --> hc : ¬n ≤ gm n
      --> ⊢ ∑ j ∈ range n, ∑ k ∈ range n, ∑ l ∈ range n, Psi n j k l ≤ ∑ j ∈ range (n - 1), kn3 (n - 1) j + kn3 n (n - 1)
      obtain ⟨a, b⟩ := (h.b.2.1 n hn).2.resolve_left hc
      --> a : gm n + 1 = n;  b : ∀ j < gm n, gm j < gm n
      have c := (h.f.1 n (h.lt hn)).2.1
      --> c : gm (gm n) = n
      generalize gm n = m at a b c
      --> m : ℕ;  a : m + 1 = n;  b : ∀ j < m, gm j < m;  c : gm m = n
      subst a
      --> ih : m + 1 ≤ nP → ∑ i ∈ range (m + 1), ∑ j ∈ range (m + 1), ∑ k ∈ range (m + 1), ∑ l ∈ range (m + 1), Psi i j k l ≤ ∑ i ∈ range (m + 1), kn4 i
      --> hn : m + 1 < nP;  hc : ¬m + 1 ≤ gm (m + 1);  c : gm m = m + 1
      --> ⊢ ∑ j ∈ range (m + 1), ∑ k ∈ range (m + 1), ∑ l ∈ range (m + 1), Psi (m + 1) j k l ≤ ∑ j ∈ range (m + 1 - 1), kn3 (m + 1 - 1) j + kn3 (m + 1) (m + 1 - 1)
      have hm : m < nP := by omega
      have e : ⅀ j k l < m, Psi (gm m) j k l = ⅀ j k l < m, Psi m j k l :=
        h.sum hm.le b fun j hj => h.sum hm.le b fun k hk => h.sum hm.le b fun l hl => Psi_gm h hm (by omega) (by omega) (by omega)
      rw [c] at e
      --> e : ∑ j ∈ range m, ∑ k ∈ range m, ∑ l ∈ range m, Psi (m + 1) j k l = …
      rw [Nat.add_sub_cancel]
      --> ⊢ … ≤ ∑ j ∈ range m, kn3 m j + kn3 (m + 1) m
      linear_combination kn3_le h hn m.lt_succ_self (.inr rfl) + e + kn3_sum h hm le_rfl (by omega)
    obtain ⟨a, b⟩ := kn1_le h hn hn hn hn
    --> a : ∑ l ∈ range n, Psi n n n l ≤ kn1 n n n 0 n;  b : Psi n n n n ≤ kn1 n n n n 1
    rw [rcongr fun i hi => Psi3_succ h (i := i) (by omega) hn, sum_range_succ kn4, kn4]
    --> ⊢ ∑ i ∈ range (n + 1), (∑ j ∈ range n, ∑ k ∈ range n, ∑ l ∈ range n, Psi i j k l + (3 * ∑ k ∈ range n, ∑ l ∈ range n, Psi n i k l + 3 * ∑ l ∈ range n, Psi n n i l + Psi n n n i)) ≤ ∑ x ∈ range n, kn4 x + ((4 * if n ≤ gm n then ∑ j ∈ range n, kn3 n j else ∑ j ∈ range (n - 1), kn3 (n - 1) j + kn3 n (n - 1)) + 6 * kn2 n n n + 4 * kn1 n n n 0 n + kn1 n n n n 1)
    simp only [sum_range_succ, sum_add_distrib, ← mul_sum]
    --> ⊢ ∑ x ∈ range n, ∑ j ∈ range n, ∑ k ∈ range n, ∑ l ∈ range n, Psi x j k l + ∑ j ∈ range n, ∑ k ∈ range n, ∑ l ∈ range n, Psi n j k l + (3 * (∑ j ∈ range n, ∑ k ∈ range n, ∑ l ∈ range n, Psi n j k l + ∑ k ∈ range n, ∑ l ∈ range n, Psi n n k l) + 3 * (∑ k ∈ range n, ∑ l ∈ range n, Psi n n k l + ∑ l ∈ range n, Psi n n n l) + (∑ l ∈ range n, Psi n n n l + Psi n n n n)) ≤ …
    linear_combination ih hn.le + 4 * key + 6 * kn2_le h hn hn hn + 4 * a + b

theorem nat_cost (h : NatH) : 2⁻¹ * ⅀ i j k l < nP, Gam i j k l * Rg i k j l ≤ kCost := by
  have := kn4_le h le_rfl
  --> this : ∑ i ∈ range nP, ∑ j ∈ range nP, ∑ k ∈ range nP, ∑ l ∈ range nP, Psi i j k l ≤ ∑ i ∈ range nP, kn4 i
  obtain ⟨f, hf⟩ : ∃ f : ℕ → ℕ → ℕ → ℕ → ℝ, ∀ i j k l, Gam i j k l * Rg i k j l = f i j k l := ⟨_, fun _ _ _ _ => rfl⟩
  have e : ⅀ i j k l < nP, Psi i j k l = ⅀ i j k l < nP, (f i j k l + f j i k l + f i k j l + f k i j l + f j k i l + f k j i l) :=
    rcongr fun i hi => rcongr fun j hj => rcongr fun k hk => rcongr fun l hl => by
      --> i : ℕ;  hi : i < nP;  j : ℕ;  hj : j < nP;  k : ℕ;  hk : k < nP;  l : ℕ;  hl : l < nP
      --> ⊢ Psi i j k l = f i j k l + f j i k l + f i k j l + f k i j l + f j k i l + f k j i l
      simp only [← hf, Psi]
      --> ⊢ (Gam i k j l + Gam j k i l) * (Rg i j k l - Rg j k i l) + (Gam i j k l - Gam j k i l) * (Rg i k j l - Rg j k i l) = Gam i j k l * Rg i k j l + Gam j i k l * Rg j k i l + Gam i k j l * Rg i j k l + Gam k i j l * Rg k j i l + Gam j k i l * Rg j i k l + Gam k j i l * Rg k i j l
      rw [Gam_alt h hj hi, Gam_alt h hk hi, Gam_alt h hk hj, Rg_swap k j, Rg_swap j i, Rg_swap k i]; /-> ⊢ … = Gam i j k l * Rg i k j l + -Gam i j k l * Rg j k i l + Gam i k j l * Rg i j k l + -Gam i k j l * Rg j k i l + Gam j k i l * Rg i j k l + -Gam j k i l * Rg i k j l -/ ring
  simp only [sum_add_distrib] at e
  simp only [hf]
  --> ⊢ 2⁻¹ * ∑ x ∈ range nP, ∑ x_1 ∈ range nP, ∑ x_2 ∈ range nP, ∑ x_3 ∈ range nP, f x x_1 x_2 x_3 ≤ kCost
  obtain ⟨g, hg⟩ : ∃ g : ℕ → ℕ → ℕ → ℝ, ∀ i j k, ⅀ l < nP, f i j k l = g i j k := ⟨_, fun _ _ _ => rfl⟩
  simp only [hg] at e ⊢
  --> e : … = ∑ x ∈ range nP, ∑ x_1 ∈ range nP, ∑ x_2 ∈ range nP, g x x_1 x_2 + ∑ x ∈ range nP, ∑ x_1 ∈ range nP, ∑ x_2 ∈ range nP, g x_1 x x_2 + ∑ x ∈ range nP, ∑ x_1 ∈ range nP, ∑ x_2 ∈ range nP, g x x_2 x_1 + ∑ x ∈ range nP, ∑ x_1 ∈ range nP, ∑ x_2 ∈ range nP, g x_2 x x_1 + ∑ x ∈ range nP, ∑ x_1 ∈ range nP, ∑ x_2 ∈ range nP, g x_1 x_2 x + ∑ x ∈ range nP, ∑ x_1 ∈ range nP, ∑ x_2 ∈ range nP, g x_2 x_1 x
  --> ⊢ 2⁻¹ * ∑ x ∈ range nP, ∑ x_1 ∈ range nP, ∑ x_2 ∈ range nP, g x x_1 x_2 ≤ kCost
  have e1 : ⅀ i j k < nP, g j i k = ⅀ i j k < nP, g i j k := by sperm
  have e2 : ⅀ i j k < nP, g i k j = ⅀ i j k < nP, g i j k := by sperm
  have e3 : ⅀ i j k < nP, g k i j = ⅀ i j k < nP, g i j k := by sperm
  have e4 : ⅀ i j k < nP, g j k i = ⅀ i j k < nP, g i j k := by sperm
  have e5 : ⅀ i j k < nP, g k j i = ⅀ i j k < nP, g i j k := by sperm
  rw [kCost]
  --> ⊢ 2⁻¹ * ∑ x ∈ range nP, ∑ x_1 ∈ range nP, ∑ x_2 ∈ range nP, g x x_1 x_2 ≤ (∑ i ∈ range nP, kn4 i) / 12
  linear_combination (this - e - e1 - e2 - e3 - e4 - e5) / 12

noncomputable def Kx (s i j : ℕ) : ℝ := ⅀ k l < nP, kB s k l * Rg i k j l

theorem Kx_tri (h : NatH) {s : ℕ} (hs : s < 6) (i j : ℕ) : Kx s i j = ⅀ k < nP, ⅀ l < k, kB s k l * (Rg i k j l - Rg j k i l) := by
  suffices ∀ n ≤ nP, ⅀ k l < n, kB s k l * Rg i k j l = ⅀ k < n, ⅀ l < k, kB s k l * (Rg i k j l - Rg j k i l) from this _ le_rfl
  --> ⊢ ∀ n ≤ nP, ∑ k ∈ range n, ∑ l ∈ range n, kB s k l * Rg i k j l = ∑ k ∈ range n, …
  intro n hn
  --> n : ℕ;  hn : n ≤ nP
  induction n with
  --> hn : 0 ≤ nP  ⊢ ∑ k ∈ range 0, ∑ l ∈ range 0, kB s k l * Rg i k j l = ∑ k ∈ range 0, …
  | zero => simp
  | succ n ih =>
    --> ih : n ≤ nP → ∑ k ∈ range n, ∑ l ∈ range n, kB s k l * Rg i k j l = ∑ k ∈ range n, ∑ l ∈ range k, kB s k l * (Rg i k j l - Rg j k i l)
    --> hn : n + 1 ≤ nP
    --> ⊢ ∑ k ∈ range (n + 1), ∑ l ∈ range (n + 1), kB s k l * Rg i k j l = ∑ k ∈ range (n + 1), …
    have e : ⅀ l < n, kB s n l * (Rg i n j l - Rg j n i l) = ⅀ l < n, (kB s n l * Rg i n j l + kB s l n * Rg i l j n) :=
      rcongr fun l hl => by rw [kB_alt h hs (i := l) (by omega) hn, Rg_comm i l]; /-> l : ℕ;  hl : l < n  ⊢ kB s n l * (Rg i n j l - Rg j n i l) = kB s n l * Rg i n j l + -kB s n l * Rg j n i l -/ ring
    simp only [sum_range_succ, sum_add_distrib] at e ⊢
    --> e : … = ∑ x ∈ range n, kB s n x * Rg i n j x + ∑ x ∈ range n, kB s x n * Rg i x j n
    --> ⊢ ∑ x ∈ range n, ∑ l ∈ range n, kB s x l * Rg i x j l + ∑ l ∈ range n, kB s n l * Rg i n j l + (∑ x ∈ range n, kB s x n * Rg i x j n + kB s n n * Rg i n j n) = ∑ k ∈ range n, … + ∑ l ∈ range n, kB s n l * (Rg i n j l - Rg j n i l)
    linear_combination ih (by omega) - e + Rg i n j n / 2 * kB_alt h hs hn hn

theorem kbd_ap (h : NatH) (s : ℕ) {i j k l d : ℕ} (hi : i < nP) (hj : j < nP) (hk : k < nP) (hl : l < nP)
    (hd : d = kR i k j l + 4503599627370496 - kR j k i l) (h0 : 1 - d = 0) :
    |kB s k l * (Rg i k j l - Rg j k i l) - ((kbd (kBf s k l) d : ℝ) / 2251799813685248 - d / 562949953421312 + (1 / 4503599627370496 - 8 * kB s k l))|
      ≤ 1 / 4503599627370496 + 148 / 562949953421312 * |kB s k l| := by
  have h1 : (d : ℝ) + kR j k i l = kR i k j l + 4503599627370496 := mod_cast (by omega)
  have a := abs_le.1 (kR_ap h.a hi hk hj hl)
  --> a : -74 ≤ ↑(kR i k j l) - 2 ^ 49 * Rg i k j l ∧ ↑(kR i k j l) - 2 ^ 49 * Rg i k j l ≤ 74
  have b := abs_le.1 (kR_ap h.a hj hk hi hl)
  --> b : -74 ≤ ↑(kR j k i l) - 2 ^ 49 * Rg j k i l ∧ ↑(kR j k i l) - 2 ^ 49 * Rg j k i l ≤ 74
  have c : |Rg i k j l - Rg j k i l - (d / 2 ^ 49 - 8)| ≤ 148 / 562949953421312 :=
    abs_le.2 ⟨by linarith [a.2, b.1], by linarith [a.1, b.2]⟩
  have c2 := mul_le_mul_of_nonneg_right c (abs_nonneg (kB s k l))
  --> c2 : |Rg i k j l - Rg j k i l - (↑d / 2 ^ 49 - 8)| * |kB s k l| ≤ 148 / 562949953421312 * |kB s k l|
  rw [← abs_mul, abs_le] at c2
  --> c2 : -(148 / 562949953421312 * |kB s k l|) ≤ (Rg i k j l - Rg j k i l - (↑d / 2 ^ 49 - 8)) * kB s k l ∧ (Rg i k j l - Rg j k i l - (↑d / 2 ^ 49 - 8)) * kB s k l ≤ 148 / 562949953421312 * |kB s k l|
  generalize |kB s k l| = A at *
  --> A : ℝ;  c2 : -(148 / 562949953421312 * A) ≤ … ∧ … ≤ 148 / 562949953421312 * A
  --> ⊢ … ≤ 1 / 4503599627370496 + 148 / 562949953421312 * A
  unfold kB at c2 ⊢
  --> c2 : -(148 / 562949953421312 * A) ≤ … * (↑(kBf s k l) / 1048576 - 1) ∧ … * (↑(kBf s k l) / 1048576 - 1) ≤ 148 / 562949953421312 * A
  --> ⊢ |(↑(kBf s k l) / 1048576 - 1) * (Rg i k j l - Rg j k i l) - (… + (1 / 4503599627370496 - 8 * (↑(kBf s k l) / 1048576 - 1)))| ≤ …
  generalize kBf s k l = m at *
  --> m : ℕ
  --> c2 : -(148 / 562949953421312 * A) ≤ … * (↑m / 1048576 - 1) ∧ … * (↑m / 1048576 - 1) ≤ 148 / 562949953421312 * A
  --> ⊢ |(↑m / 1048576 - 1) * (Rg i k j l - Rg j k i l) - (↑(kbd m d) / 2251799813685248 - ↑d / 562949953421312 + (1 / 4503599627370496 - 8 * (↑m / 1048576 - 1)))| ≤ …
  obtain ⟨d1, -, -⟩ := divmod_real d 262144 (by norm_num)
  --> d1 : ↑d = ↑262144 * ↑(d / 262144) + ↑(d % 262144)
  obtain ⟨e1, e2, e3⟩ := divmod_real (m * (d % 262144)) 262144 (by norm_num)
  --> e1 : ↑(m * (d % 262144)) = ↑262144 * ↑(m * (d % 262144) / 262144) + ↑(m * (d % 262144) % 262144)
  --> e2 : 0 ≤ ↑(m * (d % 262144) % 262144);  e3 : ↑(m * (d % 262144) % 262144) ≤ ↑262144
  rw [abs_le, kbd]
  --> ⊢ -(1 / 4503599627370496 + 148 / 562949953421312 * A) ≤ … - (↑(m * (d / 262144) + m * (d % 262144) / 262144) / 2251799813685248 - ↑d / 562949953421312 + …) ∧ (↑m / 1048576 - 1) * (Rg i k j l - Rg j k i l) - (↑(m * (d / 262144) + m * (d % 262144) / 262144) / 2251799813685248 - ↑d / 562949953421312 + (1 / 4503599627370496 - 8 * (↑m / 1048576 - 1))) ≤ …
  simp only [Nat.cast_add, Nat.cast_mul, Nat.cast_ofNat] at d1 e1 e3 ⊢
  --> d1 : ↑d = 262144 * ↑(d / 262144) + ↑(d % 262144);  e3 : ↑(m * (d % 262144) % 262144) ≤ 262144
  --> e1 : ↑m * ↑(d % 262144) = 262144 * ↑(m * (d % 262144) / 262144) + ↑(m * (d % 262144) % 262144)
  --> ⊢ … ≤ … - ((↑m * ↑(d / 262144) + ↑(m * (d % 262144) / 262144)) / 2251799813685248 - ↑d / 562949953421312 + …) ∧ … - ((↑m * ↑(d / 262144) + ↑(m * (d % 262144) / 262144)) / 2251799813685248 - ↑d / 562949953421312 + …) ≤ …
  exact ⟨by linear_combination c2.1 + (e2 - e1 - m * d1) / 2 ^ 69, by linear_combination c2.2 + (e3 + e1 + m * d1) / 2 ^ 69⟩

theorem nat_K0 (h : NatH) {s i j : ℕ} (hs : s < 6) (hi : i < nG) (hj : j < nG) (hf : kKf i j = 1) : |Kx s i j - kK s i j| ≤ kErr s := by
  have a := (h.b.2.2.1 i hi j hj).1
  --> a : kKt i j ≤ 51e-12
  rw [kKt, if_pos hf] at a
  --> a : kKc i j ≤ 51e-12
  unfold kKc at a
  --> a : (have d := fun k l => if l < k then kR i k j l + 4503599627370496 - kR j k i l else 0; have t := ∑ k ∈ range nP, ↑(∑ l ∈ range k, d k l); ↑(∑ k ∈ range nP, ∑ l ∈ range k, (1 - d k l)) + ∑ s ∈ range 6, |(∑ k ∈ range nP, ↑(∑ l ∈ range k, kbd (kBf s k l) (d k l))) / 2251799813685248 - t / 562949953421312 + kBs s - kK s i j|) ≤ 51e-12
  extract_lets d t at a
  --> d : ℕ → ℕ → ℕ;  t : ℝ;  a : … ≤ 51e-12
  have a1 := le_of_add_le_of_nonneg_left a (sum_nonneg fun _ _ => abs_nonneg _)
  --> a1 : ↑(∑ k ∈ range nP, ∑ l ∈ range k, (1 - d k l)) ≤ 51e-12
  have a2 := (single_le_sum (fun _ _ => abs_nonneg _) (mem_range.2 hs)).trans (le_of_add_le_of_nonneg_right a (Nat.cast_nonneg _))
  --> a2 : |(∑ k ∈ range nP, ↑(∑ l ∈ range k, kbd (kBf s k l) (d k l))) / 2251799813685248 - t / 562949953421312 + kBs s - kK s i j| ≤ 51e-12
  have a3 := Nat.lt_one_iff.1 (Nat.cast_lt.1 (a1.trans_lt (by norm_num)))
  --> a3 : ∑ k ∈ range nP, ∑ l ∈ range k, (1 - d k l) = 0
  simp only [sum_eq_zero_iff, mem_range] at a3
  --> a3 : ∀ i < nP, ∀ i_1 < i, 1 - d i i_1 = 0
  rw [kErr]
  --> ⊢ |Kx s i j - kK s i j| ≤ ∑ k ∈ range nP, ∑ l ∈ range k, (1 / 4503599627370496 + 148 / 562949953421312 * |kB s k l|) + 51e-12
  refine (abs_sub_le _ _ _).trans (add_le_add ?_ a2)
  --> ⊢ |Kx s i j - ((∑ k ∈ range nP, ↑(∑ l ∈ range k, kbd (kBf s k l) (d k l))) / 2251799813685248 - t / 562949953421312 + kBs s)| ≤ …
  rw [Kx_tri h hs]
  --> ⊢ |∑ k ∈ range nP, ∑ l ∈ range k, kB s k l * (Rg i k j l - Rg j k i l) - …| ≤ …
  simp only [t, kBs, Nat.cast_sum, sum_div, ← sum_sub_distrib, ← sum_add_distrib]
  --> ⊢ |∑ x ∈ range nP, ∑ x_1 ∈ range x, (kB s x x_1 * (Rg i x j x_1 - Rg j x i x_1) - (↑(kbd (kBf s x x_1) (d x x_1)) / 2251799813685248 - ↑(d x x_1) / 562949953421312 + (1 / 4503599627370496 - 8 * kB s x x_1)))| ≤ …
  refine (abs_sum_le_sum_abs _ _).trans (rle fun k hk => (abs_sum_le_sum_abs _ _).trans (rle fun l hl => ?_))
  --> k : ℕ;  hk : k < nP;  l : ℕ;  hl : l < k
  --> ⊢ |kB s k l * (Rg i k j l - Rg j k i l) - (↑(kbd (kBf s k l) (d k l)) / 2251799813685248 - ↑(d k l) / 562949953421312 + (1 / 4503599627370496 - 8 * kB s k l))| ≤ 1 / 4503599627370496 + 148 / 562949953421312 * |kB s k l|
  exact kbd_ap h s (hi.trans_le h.d.1.2.2.1) (hj.trans_le h.d.1.2.2.1) hk (hl.trans hk) (if_pos hl) (a3 k hk l hl)

theorem Kx_alt (h : NatH) {s : ℕ} (hs : s < 6) (i j : ℕ) : Kx s i j = -Kx s j i := by
  simp only [Kx_tri h hs, ← sum_neg_distrib]; /-> ⊢ ∑ k ∈ range nP, ∑ l ∈ range k, kB s k l * (Rg i k j l - Rg j k i l) = ∑ x ∈ range nP, ∑ x_1 ∈ range x, -(kB s x x_1 * (Rg j x i x_1 - Rg i x j x_1)) -/ exact rcongr fun _ _ => rcongr fun _ _ => by ring

theorem nat_K (h : NatH) {s i j : ℕ} (hs : s < 6) (hi : i < nG) (hj : j < nG) : |Kx s i j - kK s i j| ≤ kErr s := by
  have key {i j : ℕ} (hi : i < nG) (hj : j < nG) (hij : j < i) : |Kx s i j - kK s i j| ≤ kErr s := by
    obtain ⟨-, a, b | b | b⟩ := h.b.2.2.1 i hi j hj
    --> a : ∀ s < 6, kK s (gm i) (gm j) = kK s i j;  b : i ≤ j
    · omega
    --> a : ∀ s < 6, kK s (gm i) (gm j) = kK s i j;  b : kKf i j = 1
    · exact nat_K0 h hs hi hj b
    --> a : ∀ s < 6, kK s (gm i) (gm j) = kK s i j;  b : kKf (gm i) (gm j) = 1
    have hm (j : ℕ) (hj : j < nP) := (h.b.2.1 j hj).1
    --> hm : ∀ j < nP, gm j < nP
    have : Kx s (gm i) (gm j) = Kx s i j := h.sum le_rfl hm fun k hk => h.sum le_rfl hm fun l hl => by
      --> k : ℕ;  hk : k < nP;  l : ℕ;  hl : l < nP
      --> ⊢ kB s (gm k) (gm l) * Rg (gm i) (gm k) (gm j) (gm l) = kB s k l * Rg i k j l
      rw [kB_gm h hs hk hl, h.Rg (hi.trans_le h.d.1.2.2.1) hk (hj.trans_le h.d.1.2.2.1) hl]
    rw [← this, ← a s hs]; /-> ⊢ |Kx s (gm i) (gm j) - kK s (gm i) (gm j)| ≤ kErr s -/ exact nat_K0 h hs (h.f.2.1 i hi) (h.f.2.1 j hj) b
  rcases lt_trichotomy i j with hij | rfl | hij
  --> hij : i < j
  · refine le_trans (le_of_eq ?_) (key hj hi hij)
    --> ⊢ |Kx s i j - kK s i j| = |Kx s j i - kK s j i|
    rw [← abs_neg, Kx_alt h hs, kK, kK]; congr 1; /-> ⊢ -(-Kx s j i - (kKd s i j - kKd s j i)) = Kx s j i - (kKd s j i - kKd s i j) -/ ring
  --> hj : i < nG  ⊢ |Kx s i i - kK s i i| ≤ kErr s
  · have : Kx s i i - kK s i i = 0 := by rw [kK]; /-> ⊢ Kx s i i - (kKd s i i - kKd s i i) = 0 -/ linarith [Kx_alt h hs i i]
    rw [this, abs_zero, kErr]; /-> ⊢ 0 ≤ ∑ k ∈ range nP, ∑ l ∈ range k, (1 / 4503599627370496 + 148 / 562949953421312 * |kB s k l|) + 51e-12 -/ positivity
  --> hij : j < i
  · exact key hi hj hij
end
end

-- Module Two
def Two.Facts : Prop :=
  (∀ «v» : ℕ, «v» < (3 : ℕ) → (∀ «a» : ℕ, «a» < (Numerics.«rN» «v») → (((Numerics.«rI» «v» «a») < (Numerics.«rDim» «v»)) ∧ (((Numerics.«rJ» «v» «a») < (Numerics.«rDim» «v»)) ∧ ((Numerics.«rS» «v» «a») = (((Numerics.«rPar» «v» (Numerics.«rI» «v» «a»)) + (Numerics.«rPar» «v» … (the rest restates the numerics in Lean)
section
section
open QM Numerics Finset Real MeasureTheory
set_option maxHeartbeats 200000

noncomputable def apG (a x : ℕ → ℝ) : ℝ := ⅀ i < nG, a i * x i

theorem apG_congr (a : ℕ → ℝ) {x y : ℕ → ℝ} (h : ∀ i < nG, x i = y i) : apG a x = apG a y :=
  rcongr fun i hi => by rw [h i hi]

theorem apG_comm (a b : ℕ → ℝ) (X : ℕ → ℕ → ℝ) :
    (apG a fun i => apG b fun j => X i j) = apG b fun j => apG a fun i => X i j := by
  simp only [apG, mul_sum]
  --> ⊢ ∑ x ∈ range nG, ∑ i ∈ range nG, a x * (b i * X x i) = ∑ x ∈ range nG, ∑ i ∈ range nG, b x * (a i * X i x)
  rw [sum_comm]
  --> ⊢ ∑ y ∈ range nG, ∑ x ∈ range nG, a x * (b y * X x y) = ∑ x ∈ range nG, ∑ i ∈ range nG, b x * (a i * X i x)
  exact rcongr fun _ _ => rcongr fun _ _ => by ring

theorem apG_sum (n : ℕ) (w : ℕ → ℝ) (a : ℕ → ℕ → ℝ) (x : ℕ → ℝ) :
    apG (fun m => ⅀ t < n, w t * a t m) x = ⅀ t < n, w t * apG (a t) x := by
  simp only [apG, mul_sum, sum_mul]
  --> ⊢ ∑ x_1 ∈ range nG, ∑ i ∈ range n, w i * a i x_1 * x x_1 = ∑ t ∈ range n, ∑ i ∈ range nG, w t * (a t i * x i)
  rw [sum_comm]
  --> ⊢ ∑ y ∈ range n, ∑ x_1 ∈ range nG, w y * a y x_1 * x x_1 = ∑ t ∈ range n, ∑ i ∈ range nG, w t * (a t i * x i)
  exact rcongr fun _ _ => rcongr fun _ _ => by ring

theorem apG_mul (a x : ℕ → ℝ) (c : ℝ) : (apG a fun i => c * x i) = c * apG a x := by
  simp only [apG, mul_sum]
  --> ⊢ ∑ x_1 ∈ range nG, a x_1 * (c * x x_1) = ∑ i ∈ range nG, c * (a i * x i)
  exact rcongr fun _ _ => by ring

theorem apG_sub (a x y : ℕ → ℝ) : (apG a fun i => x i - y i) = apG a x - apG a y := by
  simp only [apG, mul_sub, sum_sub_distrib]

noncomputable def Phi (a b c d : ℕ → ℝ) : ℝ :=
  apG a fun i => apG b fun j => apG c fun k => apG d fun l => Rg i j k l

theorem Phi_swap (a b c d) : Phi a b c d = Phi b a c d := by
  unfold Phi
  --> ⊢ (apG a fun i => apG b fun j => apG c fun k => apG d fun l => Rg i j k l) = apG b fun i => apG a fun j => apG c fun k => apG d fun l => Rg i j k l
  rw [apG_comm]
  --> ⊢ (apG b fun j => apG a fun i => …) = …
  exact apG_congr _ fun i _ => apG_congr _ fun j _ => apG_congr _ fun k _ => apG_congr _ fun l _ => Rg_swap ..

theorem Phi_comm (a b c d) : Phi a b c d = Phi c d a b := by
  unfold Phi
  --> ⊢ (apG a fun i => apG b fun j => apG c fun k => apG d fun l => Rg i j k l) = apG c fun i => apG d fun j => apG a fun k => apG b fun l => Rg i j k l
  refine ((apG_congr _ fun i _ => apG_comm ..).trans (apG_comm ..)).trans (apG_congr _ fun k _ => ?_)
  --> k : ℕ;  x✝ : k < nG
  --> ⊢ (apG a fun i => apG b fun i_1 => apG d fun l => Rg i i_1 k l) = apG d fun j => apG a fun k_1 => apG b fun l => Rg k j k_1 l
  refine ((apG_congr _ fun i _ => apG_comm ..).trans (apG_comm ..)).trans (apG_congr _ fun l _ => ?_)
  --> l : ℕ;  x✝ : l < nG
  --> ⊢ (apG a fun i => apG b fun i_1 => Rg i i_1 k l) = apG a fun k_1 => apG b fun l_1 => Rg k l k_1 l_1
  exact apG_congr _ fun i _ => apG_congr _ fun j _ => Rg_comm ..

theorem Phi_swap' (a b c d) : Phi a b c d = Phi a b d c := by
  rw [Phi_comm, Phi_swap, Phi_comm]

theorem Phi_sum (a b c) (n : ℕ) (w : ℕ → ℝ) (x : ℕ → ℕ → ℝ) :
    Phi a b c (fun m => ⅀ t < n, w t * x t m) = ⅀ t < n, w t * Phi a b c (x t) := by
  have e (d : ℕ → ℝ) : Phi a b c d = Phi d c a b := by rw [Phi_comm, Phi_swap]
  simp only [e]
  --> ⊢ Phi (fun m => ∑ t ∈ range n, w t * x t m) c a b = ∑ x_1 ∈ range n, w x_1 * Phi (x x_1) c a b
  exact apG_sum ..

def HasPar (a : ℕ → ℝ) (s : ℕ) : Prop := ∀ x : ℕ → ℝ, (apG a fun i => x (gm i)) = (-1) ^ s * apG a x

theorem Phi_odd (h : NatH) {a b c d s t u v} (ha : HasPar a s) (hb : HasPar b t) (hc : HasPar c u) (hd : HasPar d v)
    (ho : (s + t + u + v) % 2 = 1) : Phi a b c d = 0 := by
  have key {a : ℕ → ℝ} {s : ℕ} (ha : HasPar a s) {x y : ℕ → ℝ} {c : ℝ} (hxy : ∀ i < nG, y i = c * x (gm i)) :
      apG a y = (c * (-1) ^ s) * apG a x := by
    rw [apG_congr a hxy, apG_mul, ha x, mul_assoc]
  have lt {i : ℕ} (hi : i < nG) : i < nP := hi.trans_le h.d.1.2.2.1
  have e : Phi a b c d = (1 * (-1) ^ v * (-1) ^ u * (-1) ^ t * (-1) ^ s) * Phi a b c d :=
    key ha fun i hi => key hb fun j hj => key hc fun k hk => key hd fun l hl => by
      --> i : ℕ;  hi : i < nG;  j : ℕ;  hj : j < nG;  k : ℕ;  hk : k < nG;  l : ℕ;  hl : l < nG
      --> ⊢ Rg i j k l = 1 * Rg (gm i) (gm j) (gm k) (gm l)
      rw [one_mul]; /-> ⊢ Rg i j k l = Rg (gm i) (gm j) (gm k) (gm l) -/ exact (h.Rg (lt hi) (lt hj) (lt hk) (lt hl)).symm
  have e2 : (-1 : ℝ) ^ (s + t + u + v) = -1 := (Nat.odd_iff.2 ho).neg_one_pow
  rw [show (1 * (-1) ^ v * (-1) ^ u * (-1) ^ t * (-1) ^ s : ℝ) = (-1) ^ (s + t + u + v) by ring, e2] at e
  --> e : Phi a b c d = -1 * Phi a b c d
  linear_combination e / 2

noncomputable def Fam : ℕ → ℕ → ℕ → ℝ
  | 0 => fun i m => f_pm i (dl (gr i) m) (dl (gm (gr i)) m)
  | 1 => fU1
  | _ => fU

noncomputable def rVv (v p t : ℕ) : ℝ := if v = 0 then fV p t else fM p t

theorem Fam_succ {v : ℕ} (hv : v < 2) (p : ℕ) :
    Fam (v + 1) p = fun m => ⅀ t < (rVn v p), rVv v p t * Fam v (rVi v p t) m := by
  interval_cases v <;> rfl

theorem rVi_lt (h : NatH) {v p t : ℕ} (hv : v < 2) (hp : p < nO) (ht : t < rVn v p) : rVi v p t < rDim v := by
  interval_cases v
  --> hv : 0 < 2;  ht : t < rVn 0 p  ⊢ rVi 0 p t < rDim 0
  · exact (h.f.2.2.1 p hp).1 t ht
  --> hv : 1 < 2;  ht : t < rVn 1 p  ⊢ rVi 1 p t < rDim 1
  · exact (h.f.2.2.1 p hp).2 t ht

theorem apG_fam (h : NatH) {i : ℕ} (hi : i < nG) (x : ℕ → ℝ) :
    apG (Fam 0 i) x = f_pm i (x (gr i)) (x (gm (gr i))) := by
  have h1 := gr_lt h.f hi
  --> h1 : gr i < nG
  have h2 := h.f.2.1 _ h1
  --> h2 : gm (gr i) < nG
  simp only [apG, Fam, f_pm]
  --> ⊢ ∑ x_1 ∈ range nG, (if gm i < i then dl (gr i) x_1 - dl (gm (gr i)) x_1 else dl (gr i) x_1 + dl (gm (gr i)) x_1) * x x_1 = if gm i < i then x (gr i) - x (gm (gr i)) else x (gr i) + x (gm (gr i))
  split_ifs
  --> h✝ : gm i < i
  --> ⊢ ∑ x_1 ∈ range nG, (dl (gr i) x_1 - dl (gm (gr i)) x_1) * x x_1 = x (gr i) - x (gm (gr i))
  · simp only [sub_mul, sum_sub_distrib, sum_dl h1, sum_dl h2]
  --> h✝ : ¬gm i < i
  --> ⊢ ∑ x_1 ∈ range nG, (dl (gr i) x_1 + dl (gm (gr i)) x_1) * x x_1 = x (gr i) + x (gm (gr i))
  · simp only [add_mul, sum_add_distrib, sum_dl h1, sum_dl h2]

theorem apG_fam' (h : NatH) {i : ℕ} (hi : i < nG) (x : ℕ → ℝ) {y : ℕ → ℝ} (hxy : ∀ m < nG, x m = y m) :
    (if gm i = i then 2 * x i else f_pm i (x (gr i)) (x (gm (gr i)))) = apG (Fam 0 i) y := by
  rw [← apG_congr _ hxy, apG_fam h hi]
  --> ⊢ (if gm i = i then 2 * x i else f_pm i (x (gr i)) (x (gm (gr i)))) = f_pm i (x (gr i)) (x (gm (gr i)))
  split_ifs with e
  --> e : gm i = i  ⊢ 2 * x i = f_pm i (x (gr i)) (x (gm (gr i)))
  · simp only [f_pm, gr, e, lt_irrefl, if_false]; /-> ⊢ 2 * x i = x i + x i -/ ring
  --> e : ¬gm i = i  ⊢ f_pm i (x (gr i)) (x (gm (gr i))) = f_pm i (x (gr i)) (x (gm (gr i)))
  · rfl

theorem Fam_par (h : NatH) (hT : Two.Facts) : ∀ v < 3, ∀ i < rDim v, HasPar (Fam v i) (rPar v i) := by
  intro v
  --> v : ℕ  ⊢ v < 3 → ∀ i < rDim v, HasPar (Fam v i) (rPar v i)
  induction v with
  | zero =>
    --> ⊢ 0 < 3 → ∀ i < rDim 0, HasPar (Fam 0 i) (rPar 0 i)
    intro _ i hi x
    --> a✝ : 0 < 3;  i : ℕ;  hi : i < rDim 0;  x : ℕ → ℝ
    --> ⊢ (apG (Fam 0 i) fun i => x (gm i)) = (-1) ^ rPar 0 i * apG (Fam 0 i) x
    have hi : i < nG := hi
    have e := (h.f.1 _ (h.lt ((gr_lt h.f hi).trans_le h.d.1.2.2.1))).2.1
    --> e : gm (gm (gr i)) = gr i
    rw [apG_fam h hi, apG_fam h hi, e]
    --> ⊢ f_pm i (x (gm (gr i))) (x (gr i)) = (-1) ^ rPar 0 i * f_pm i (x (gr i)) (x (gm (gr i)))
    simp only [f_pm, rPar, if_true]
    --> ⊢ (if gm i < i then x (gm (gr i)) - x (gr i) else x (gm (gr i)) + x (gr i)) = ((-1) ^ if gm i < i then 1 else 0) * if gm i < i then x (gr i) - x (gm (gr i)) else x (gr i) + x (gm (gr i))
    split_ifs <;> ring
  | succ v ih =>
    --> ih : v < 3 → ∀ i < rDim v, HasPar (Fam v i) (rPar v i)
    --> ⊢ v + 1 < 3 → ∀ i < rDim (v + 1), HasPar (Fam (v + 1) i) (rPar (v + 1) i)
    intro hv p hp x
    --> hv : v + 1 < 3;  p : ℕ;  hp : p < rDim (v + 1);  x : ℕ → ℝ
    --> ⊢ (apG (Fam (v + 1) p) fun i => x (gm i)) = (-1) ^ rPar (v + 1) p * apG (Fam (v + 1) p) x
    have hv' : v < 2 := by omega
    have hp : p < nO := hp
    rw [Fam_succ hv', apG_sum, apG_sum, mul_sum]
    --> ⊢ (∑ t ∈ range (rVn v p), rVv v p t * apG (Fam v (rVi v p t)) fun i => x (gm i)) = ∑ i ∈ range (rVn v p), (-1) ^ rPar (v + 1) p * (rVv v p i * apG (Fam v (rVi v p i)) x)
    refine rcongr fun t ht => ?_
    --> t : ℕ;  ht : t < rVn v p
    --> ⊢ (rVv v p t * …) = (-1) ^ rPar (v + 1) p * (rVv v p t * apG (Fam v (rVi v p t)) x)
    rw [ih (by omega) _ (rVi_lt h hv' hp ht) x, hT.2.2.1 v hv' p hp t ht, show rPar (v + 1) p = fpar p from rfl]
    --> ⊢ rVv v p t * ((-1) ^ fpar p * apG (Fam v (rVi v p t)) x) = (-1) ^ fpar p * …
    ring

noncomputable def PhP (v w a b : ℕ) : ℝ := Phi (Fam v (rI v a)) (Fam v (rJ v a)) (Fam w (rI w b)) (Fam w (rJ w b))

theorem PhP_comm (v w a b : ℕ) : PhP v w a b = PhP w v b a := Phi_comm ..

theorem PhP_odd (h : NatH) (hT : Two.Facts) {v w a b : ℕ} (hv : v < 3) (hw : w < 3) (ha : a < rN v) (hb : b < rN w)
    (hs : ¬ rS w b = rS v a) : PhP v w a b = 0 := by
  obtain ⟨a1, a2, a3⟩ := hT.1 v hv a ha
  --> a1 : rI v a < rDim v;  a2 : rJ v a < rDim v;  a3 : rS v a = (rPar v (rI v a) + rPar v (rJ v a)) % 2
  obtain ⟨b1, b2, b3⟩ := hT.1 w hw b hb
  --> b1 : rI w b < rDim w;  b2 : rJ w b < rDim w;  b3 : rS w b = (rPar w (rI w b) + rPar w (rJ w b)) % 2
  exact Phi_odd h (Fam_par h hT v hv _ a1) (Fam_par h hT v hv _ a2) (Fam_par h hT w hw _ b1) (Fam_par h hT w hw _ b2) (by omega)

theorem rId_lt (hT : Two.Facts) {v i j : ℕ} (hv : v < 3) (hi : i < rDim v) (hj : j < rDim v) : rId v i j < rN v :=
  (hT.2.1 v hv i hi j hj).1

theorem rId_eq (hT : Two.Facts) {v i j : ℕ} (hv : v < 3) (hi : i < rDim v) (hj : j < rDim v) (f : ℕ → ℕ → ℝ)
    (hf : ∀ i j, f i j = f j i) : f (rI v (rId v i j)) (rJ v (rId v i j)) = f i j := by
  rcases (hT.2.1 v hv i hi j hj).2 with ⟨a, b⟩ | ⟨a, b⟩ <;> rw [a, b]
  --> a : rI v (rId v i j) = j;  b : rJ v (rId v i j) = i  ⊢ f j i = f i j
  exact hf ..

theorem half_step (h : NatH) (hT : Two.Facts) {w v a b : ℕ} (hw : w < 3) (hv : v < 2) (ha : a < rN w) (hb : b < rN (v + 1))
    (A B : ℕ → ℝ) (hA : ∀ b < rN v, A b = PhP w v a b)
    (hB : ∀ m, B m = if m < rbn v (rS w a) then ⅀ t < (rVn v (rbr v (rS w a) m)),
      rVv v (rbr v (rS w a) m) t * A (rId v (rbk v (rS w a) m) (rVi v (rbr v (rS w a) m) t)) else 0) :
    (if rS (v + 1) b = rS w a then ⅀ t < (rVn v (rJ (v + 1) b)),
      rVv v (rJ (v + 1) b) t * B (rbi v (rVi v (rJ (v + 1) b) t) (rI (v + 1) b)) else 0) = PhP w (v + 1) a b := by
  split_ifs with hs
  swap
  --> hs : ¬rS (v + 1) b = rS w a  ⊢ 0 = PhP w (v + 1) a b
  · exact (PhP_odd h hT hw (by omega) ha hb hs).symm
  --> hs : rS (v + 1) b = rS w a  ⊢ … = PhP w (v + 1) a b
  obtain ⟨b1, b2, -⟩ := hT.1 (v + 1) (by omega) b hb
  --> b1 : rI (v + 1) b < rDim (v + 1);  b2 : rJ (v + 1) b < rDim (v + 1)
  have b1 : rI (v + 1) b < nO := b1
  have b2 : rJ (v + 1) b < nO := b2
  unfold PhP
  --> ⊢ … = Phi (Fam w (rI w a)) (Fam w (rJ w a)) (Fam (v + 1) (rI (v + 1) b)) (Fam (v + 1) (rJ (v + 1) b))
  rw [Fam_succ hv (rJ _ b), Phi_sum]
  --> ⊢ … = ∑ t ∈ range (rVn v (rJ (v + 1) b)), rVv v (rJ (v + 1) b) t * Phi (Fam w (rI w a)) (Fam w (rJ w a)) (Fam (v + 1) (rI (v + 1) b)) (Fam v (rVi v (rJ (v + 1) b) t))
  refine rcongr fun t ht => congrArg _ ?_
  --> t : ℕ;  ht : t < rVn v (rJ (v + 1) b)
  --> ⊢ B (rbi v (rVi v (rJ (v + 1) b) t) (rI (v + 1) b)) = Phi (Fam w (rI w a)) (Fam w (rJ w a)) (Fam (v + 1) (rI (v + 1) b)) (Fam v (rVi v (rJ (v + 1) b) t))
  obtain ⟨m1, m2, m3⟩ := hT.2.2.2.1 v hv b hb t ht
  --> m1 : rbi v (rVi v (rJ (v + 1) b) t) (rI (v + 1) b) < rbn v (rS (v + 1) b)
  --> m2 : rbk v (rS (v + 1) b) (rbi v (rVi v (rJ (v + 1) b) t) (rI (v + 1) b)) = rVi v (rJ (v + 1) b) t
  --> m3 : rbr v (rS (v + 1) b) (rbi v (rVi v (rJ (v + 1) b) t) (rI (v + 1) b)) = rI (v + 1) b
  rw [hB, ← hs, if_pos m1, m2, m3, Phi_swap', Fam_succ hv, Phi_sum]
  --> ⊢ ∑ t_1 ∈ range (rVn v (rI (v + 1) b)), rVv v (rI (v + 1) b) t_1 * A (rId v (rVi v (rJ (v + 1) b) t) (rVi v (rI (v + 1) b) t_1)) = ∑ t_1 ∈ range (rVn v (rI (v + 1) b)), rVv v (rI (v + 1) b) t_1 * Phi (Fam w (rI w a)) (Fam w (rJ w a)) (Fam v (rVi v (rJ (v + 1) b) t)) (Fam v (rVi v (rI (v + 1) b) t_1))
  refine rcongr fun u hu => congrArg _ ?_
  --> u : ℕ;  hu : u < rVn v (rI (v + 1) b)
  --> ⊢ A (rId v (rVi v (rJ (v + 1) b) t) (rVi v (rI (v + 1) b) u)) = Phi (Fam w (rI w a)) (Fam w (rJ w a)) (Fam v (rVi v (rJ (v + 1) b) t)) (Fam v (rVi v (rI (v + 1) b) u))
  have k1 := rVi_lt h hv b2 ht
  --> k1 : rVi v (rJ (v + 1) b) t < rDim v
  have k2 := rVi_lt h hv b1 hu
  --> k2 : rVi v (rI (v + 1) b) u < rDim v
  rw [hA _ (rId_lt hT (by omega) k1 k2)]
  --> ⊢ PhP w v a … = …
  exact rId_eq hT (by omega) k1 k2 (fun i j => Phi _ _ (Fam v i) (Fam v j)) fun _ _ => Phi_swap' ..

theorem fold_eq {n a b : ℕ} (ha : a < n) (hb : b ≤ a) (F T : ℕ → ℕ → ℝ)
    (hT : ∀ x y, T x y = if y ≤ x then F x y else F (n - 1 - x) (n - y)) :
    (if 2 * a < n then T a b else T (n - 1 - a) (n - b)) = F a b := by
  split_ifs
  --> h✝ : 2 * a < n  ⊢ T a b = F a b
  · rw [hT, if_pos hb]
  --> h✝ : ¬2 * a < n  ⊢ T (n - 1 - a) (n - b) = F a b
  · rw [hT, if_neg (by omega)]
    --> ⊢ F (n - 1 - (n - 1 - a)) (n - (n - b)) = F a b
    exact congrArg₂ F (by omega) (by omega)

theorem rF_eq (a b : ℕ) : rF a b = Rg (rI 0 a) (rJ 0 a) (rI 0 b) (rJ 0 b) := by
  simp only [rF, rGs, gS_eq]
  --> ⊢ (gP (rI 0 a)).S (gP (rJ 0 a)) * (gP (rI 0 b)).S (gP (rJ 0 b)) * g_r (rGu a + rGu b) (g_d2 (rGp a 1 - rGp b 1) (rGp a 2 - rGp b 2) (rGp a 3 - rGp b 3)) = …
  rfl

theorem rA1_eq {a b : ℕ} (ha : a < rN 0) (hb : b < rN 0) : rA1 a b = rF a b := by
  have e {a b : ℕ} (ha : a < rN 0) (hb : b ≤ a) : rA0 a b = rF a b := by
    rw [rA0, fold_eq ha hb rFk rS0 fun _ _ => rfl, rFk]
    --> ⊢ (if rK a = 1 then if rK a = 1 then rF a b else 0 else rF a b) = rF a b
    split_ifs <;> rfl
  rw [rA1]
  --> ⊢ (if b ≤ a then rA0 a b else rA0 b a) = rF a b
  split_ifs with c
  --> c : b ≤ a  ⊢ rA0 a b = rF a b
  · exact e ha c
  --> c : ¬b ≤ a  ⊢ rA0 b a = rF a b
  · rw [e hb (by omega), rF_eq, rF_eq, Rg_comm]

theorem rF_id (hT : Two.Facts) {i j k l : ℕ} (hi : i < nG) (hj : j < nG) (hk : k < nG) (hl : l < nG) :
    rF (rId 0 i j) (rId 0 k l) = Rg i j k l := by
  rw [rF_eq]
  --> ⊢ Rg (rI 0 (rId 0 i j)) (rJ 0 (rId 0 i j)) (rI 0 (rId 0 k l)) (rJ 0 (rId 0 k l)) = Rg i j k l
  exact (rId_eq hT (v := 0) (by omega) hi hj (fun i j => Rg i j _ _) fun _ _ => Rg_swap ..).trans
    (rId_eq hT (v := 0) (by omega) hk hl (Rg i j) fun _ _ => Rg_swap' ..)

theorem rA2_eq (h : NatH) (hT : Two.Facts) {a b : ℕ} (ha : a < rN 0) (hb : b < rN 0) : rA2 a b = rF a b := by
  rw [rA2]
  --> ⊢ (if rK (max a b) = 1 then rA1 a b else rA1 (rM a) (rM b)) = rF a b
  split_ifs
  --> h✝ : rK (max a b) = 1  ⊢ rA1 a b = rF a b
  · exact rA1_eq ha hb
  --> h✝ : ¬rK (max a b) = 1  ⊢ rA1 (rM a) (rM b) = rF a b
  have lt {i : ℕ} (hi : i < nG) : i < nP := hi.trans_le h.d.1.2.2.1
  have z : 0 < 3 := by omega
  obtain ⟨a1, a2, -⟩ := hT.1 0 z a ha
  --> a1 : rI 0 a < rDim 0;  a2 : rJ 0 a < rDim 0
  obtain ⟨b1, b2, -⟩ := hT.1 0 z b hb
  --> b1 : rI 0 b < rDim 0;  b2 : rJ 0 b < rDim 0
  have m := h.f.2.1
  --> m : ∀ i < nG, gm i < nG
  rw [rM, rM, rA1_eq (rId_lt hT z (m _ a1) (m _ a2)) (rId_lt hT z (m _ b1) (m _ b2)),
    rF_id hT (m _ a1) (m _ a2) (m _ b1) (m _ b2), h.Rg (lt a1) (lt a2) (lt b1) (lt b2), rF_eq]

theorem rL0_eq (h : NatH) (hT : Two.Facts) {a b : ℕ} (ha : a < rN 0) (hb : b < rN 0) : rL0 a b = PhP 0 0 a b := by
  have z : 0 < 3 := by omega
  rw [rL0]
  --> ⊢ (if rS 0 b = rS 0 a then rL1 (rI 0 a) (rJ 0 a) (rI 0 b) (rJ 0 b) else 0) = PhP 0 0 a b
  split_ifs with hs
  swap
  --> hs : ¬rS 0 b = rS 0 a  ⊢ 0 = PhP 0 0 a b
  · exact (PhP_odd h hT z z ha hb hs).symm
  --> hs : rS 0 b = rS 0 a  ⊢ rL1 (rI 0 a) (rJ 0 a) (rI 0 b) (rJ 0 b) = PhP 0 0 a b
  obtain ⟨a1, a2, -⟩ := hT.1 0 z a ha
  --> a1 : rI 0 a < rDim 0;  a2 : rJ 0 a < rDim 0
  obtain ⟨b1, b2, -⟩ := hT.1 0 z b hb
  --> b1 : rI 0 b < rDim 0;  b2 : rJ 0 b < rDim 0
  refine apG_fam' h a1 (fun i => rL2 i (rJ 0 a) (rI 0 b) (rJ 0 b)) fun i hi => ?_
  --> i : ℕ;  hi : i < nG
  --> ⊢ rL2 i (rJ 0 a) (rI 0 b) (rJ 0 b) = apG (Fam 0 (rJ 0 a)) fun j => apG (Fam 0 (rI 0 b)) fun k => apG (Fam 0 (rJ 0 b)) fun l => Rg i j k l
  refine apG_fam' h a2 (fun j => rL3 (rId 0 i j) (rI 0 b) (rJ 0 b)) fun j hj => ?_
  --> j : ℕ;  hj : j < nG
  --> ⊢ rL3 (rId 0 i j) (rI 0 b) (rJ 0 b) = apG (Fam 0 (rI 0 b)) fun k => apG (Fam 0 (rJ 0 b)) fun l => Rg i j k l
  refine apG_fam' h b1 (fun k => rL4 (rId 0 i j) k (rJ 0 b)) fun k hk => ?_
  --> k : ℕ;  hk : k < nG  ⊢ rL4 (rId 0 i j) k (rJ 0 b) = apG (Fam 0 (rJ 0 b)) fun l => Rg i j k l
  refine apG_fam' h b2 (fun l => rA2 (rId 0 i j) (rId 0 k l)) fun l hl => ?_
  --> l : ℕ;  hl : l < nG  ⊢ rA2 (rId 0 i j) (rId 0 k l) = Rg i j k l
  exact (rA2_eq h hT (rId_lt hT z hi hj) (rId_lt hT z hk hl)).trans (rF_id hT hi hj hk hl)

theorem rc0_eq (h : NatH) (hT : Two.Facts) {a b : ℕ} (ha : a < rN 0) (hb : b < rN 0) : rc0 a b = PhP 0 0 a b := by
  rw [rc0]
  --> ⊢ (if b ≤ a then if 2 * a < rN 0 then rS1 a b else rS1 (rN 0 - 1 - a) (rN 0 - b) else if 2 * b < rN 0 then rS1 b a else rS1 (rN 0 - 1 - b) (rN 0 - a)) = PhP 0 0 a b
  by_cases c : b ≤ a
  --> c : b ≤ a
  · rw [if_pos c, fold_eq ha c rL0 rS1 fun _ _ => rfl, rL0_eq h hT ha hb]
  --> c : ¬b ≤ a
  · rw [if_neg c, fold_eq hb (by omega) rL0 rS1 fun _ _ => rfl, rL0_eq h hT hb ha, PhP_comm]

theorem rc1_eq (h : NatH) (hT : Two.Facts) {a b : ℕ} (ha : a < rN 0) (hb : b < rN 1) : rc1 a b = PhP 0 1 a b :=
  half_step h hT (v := 0) (by omega) (by omega) ha hb (rc0 a) (rb1 a) (fun _ hb => rc0_eq h hT ha hb) fun _ => rfl

theorem rd2_eq (h : NatH) (hT : Two.Facts) {a b : ℕ} (ha : a < rN 1) (hb : b < rN 1) : rd2 a b = PhP 1 1 a b :=
  half_step h hT (v := 0) (by omega) (by omega) ha hb (fun b => rc1 b a) (rb2 a)
    (fun _ hb => (rc1_eq h hT hb ha).trans (PhP_comm ..)) fun _ => rfl

theorem rc2_eq (h : NatH) (hT : Two.Facts) {a b : ℕ} (ha : a < rN 1) (hb : b < rN 1) : rc2 a b = PhP 1 1 a b := by
  rw [rc2]
  --> ⊢ (if b ≤ a then re2 a b else re2 b a) = PhP 1 1 a b
  split_ifs with c
  --> c : b ≤ a  ⊢ re2 a b = PhP 1 1 a b
  · rw [re2, if_pos c, rd2_eq h hT ha hb]
  --> c : ¬b ≤ a  ⊢ re2 b a = PhP 1 1 a b
  · rw [re2, if_pos (by omega), rd2_eq h hT hb ha, PhP_comm]

theorem rc3_eq (h : NatH) (hT : Two.Facts) {a b : ℕ} (ha : a < rN 1) (hb : b < rN 2) : rc3 a b = PhP 1 2 a b := …  -- left out, as it's much like another proof

theorem rd4_eq (h : NatH) (hT : Two.Facts) {a b : ℕ} (ha : a < rN 2) (hb : b < rN 2) : rd4 a b = PhP 2 2 a b := …  -- left out, as it's much like another proof

theorem rc4_eq (h : NatH) (hT : Two.Facts) {a b : ℕ} (ha : a < rN 2) (hb : b < rN 2) : rc4 a b = PhP 2 2 a b := …  -- left out, as it's much like another proof

theorem rE_eq (h : NatH) (hT : Two.Facts) {p q r s : ℕ} (hp : p < nO) (hq : q < nO) (hr : r < nO) (hs : s < nO) :
    rE p q r s = Phi (fU p) (fU q) (fU r) (fU s) := by
  have z : 2 < 3 := by omega
  rw [rE, rc4_eq h hT (rId_lt hT z hp hq) (rId_lt hT z hr hs)]
  --> ⊢ PhP 2 2 (rId 2 p q) (rId 2 r s) = Phi (fU p) (fU q) (fU r) (fU s)
  exact (rId_eq hT z hp hq (fun i j => Phi (fU i) (fU j) _ _) fun _ _ => Phi_swap ..).trans
    (rId_eq hT z hr hs (fun i j => Phi _ _ (fU i) (fU j)) fun _ _ => Phi_swap' ..)

end
end

-- Module TwoN
def TwoN.Facts : Prop :=
  (∀ «g» : ℕ, «g» < (2 : ℕ) → (∀ «i» : ℕ, «i» < (Numerics.«bs» «g») → ((((Numerics.«fpar» (Numerics.«bp» «g» «i»)) + (Numerics.«fpar» (Numerics.«bq» «g» «i»))) % (2 : ℕ)) = «g»))) ∧
  (Numerics.psd (Numerics.«bs» (0 : ℕ)) fun «k» «l» : ℕ => ((Numerics.«dl» «k» «l») - (Numerics.«xMt» (0 : ℕ) (min «k» «l») (max «k» «l»)))) ∧
  (Numerics.psd (Numerics.«bs» (1 : ℕ)) fun «k» «l» : ℕ => ((Numerics.«dl» «k» «l») - (Numerics.«xMt» (1 : ℕ) (min «k» «l») (max «k» «l»)))) ∧
  True
section

end

-- Module Top
def Top.Facts : Prop :=
  (∀ «p» : ℕ, «p» < (Numerics.«nP») → (((Numerics.«tpqi» «p») + (Numerics.«tpql» «p»)) ≤ ((Numerics.«nP») - (Numerics.«nO»)))) ∧
  (∀ «q» : ℕ, «q» < (Numerics.«nO») → (∀ «p» : ℕ, «p» < «q» → (((Numerics.«tpu» (0 : ℕ) ((Numerics.«tri» «q») + «p»)) = «p») ∧ ((Numerics.«tpu» (1 … (the rest restates the numerics in Lean)
section
section
open Numerics Finset RealInnerProductSpace
set_option maxHeartbeats 200000

theorem tsg_swap (a b) : tsg a b = -tsg b a := by
  unfold tsg; split_ifs <;> first | omega | simp

theorem tx_alt (z) : Alt4 (tx z) := by
  refine ⟨fun i j k l => ?_, fun i => ⟨fun j k l => ?_, fun j k l => ?_⟩⟩
  --> i j k l : ℕ  ⊢ tx z i j k l = -tx z j i k l
  · have : tidx i j k l = tidx j i k l := by unfold tidx; /-> ⊢ tch i (tlt j i + tlt k i + tlt l i) + tch j (tlt i j + tlt k j + tlt l j) + tch k (tlt i k + tlt j k + tlt l k) + tch l (tlt i l + tlt j l + tlt k l) = tch j (tlt i j + tlt k j + tlt l j) + tch i (tlt j i + tlt k i + tlt l i) + tch k (tlt j k + tlt i k + tlt l k) + tch l (tlt j l + tlt i l + tlt k l) -/ ac_rfl
    unfold tx; rw [this, tsg_swap i j]; /-> ⊢ (if tpnz z (tidx j i k l) = 0 then 0 else -tsg j i * tsg i k * tsg i l * tsg j k * tsg j l * tsg k l * tpcv z (tidx j i k l)) = -if tpnz z (tidx j i k l) = 0 then 0 else tsg j i * tsg j k * tsg j l * tsg i k * tsg i l * tsg k l * tpcv z (tidx j i k l) -/ split_ifs <;> ring
  --> i j k l : ℕ  ⊢ tx z i j k l = -tx z i k j l
  · have : tidx i j k l = tidx i k j l := by unfold tidx; /-> ⊢ tch i (tlt j i + tlt k i + tlt l i) + tch j (tlt i j + tlt k j + tlt l j) + tch k (tlt i k + tlt j k + tlt l k) + tch l (tlt i l + tlt j l + tlt k l) = tch i (tlt k i + tlt j i + tlt l i) + tch k (tlt i k + tlt j k + tlt l k) + tch j (tlt i j + tlt k j + tlt l j) + tch l (tlt i l + tlt k l + tlt j l) -/ ac_rfl
    unfold tx; rw [this, tsg_swap j k]; /-> ⊢ (if tpnz z (tidx i k j l) = 0 then 0 else tsg i j * tsg i k * tsg i l * -tsg k j * tsg j l * tsg k l * tpcv z (tidx i k j l)) = -if tpnz z (tidx i k j l) = 0 then 0 else tsg i k * tsg i j * tsg i l * tsg k j * tsg k l * tsg j l * tpcv z (tidx i k j l) -/ split_ifs <;> ring
  --> i j k l : ℕ  ⊢ tx z i j k l = -tx z i j l k
  · have : tidx i j k l = tidx i j l k := by unfold tidx; /-> ⊢ tch i (tlt j i + tlt k i + tlt l i) + tch j (tlt i j + tlt k j + tlt l j) + tch k (tlt i k + tlt j k + tlt l k) + tch l (tlt i l + tlt j l + tlt k l) = tch i (tlt j i + tlt l i + tlt k i) + tch j (tlt i j + tlt l j + tlt k j) + tch l (tlt i l + tlt j l + tlt k l) + tch k (tlt i k + tlt j k + tlt l k) -/ ac_rfl
    unfold tx; rw [this, tsg_swap k l]; /-> ⊢ (if tpnz z (tidx i j l k) = 0 then 0 else tsg i j * tsg i k * tsg i l * tsg j k * tsg j l * -tsg l k * tpcv z (tidx i j l k)) = -if tpnz z (tidx i j l k) = 0 then 0 else tsg i j * tsg i l * tsg i k * tsg j l * tsg j k * tsg l k * tpcv z (tidx i j l k) -/ split_ifs <;> ring

theorem alt_comb {x y} (hx : Alt4 x) (hy : Alt4 y) (a b : ℝ) : Alt4 fun i j k l => a * x i j k l + b * y i j k l := by
  refine ⟨fun i j k l => ?_, fun i => ⟨fun j k l => ?_, fun j k l => ?_⟩⟩ <;> beta_reduce
  --> i j k l : ℕ  ⊢ a * x i j k l + b * y i j k l = -(a * x j i k l + b * y j i k l)
  · rw [hx.1 i j k l, hy.1 i j k l]; /-> ⊢ a * -x j i k l + b * -y j i k l = -(a * x j i k l + b * y j i k l) -/ ring
  --> i j k l : ℕ  ⊢ a * x i j k l + b * y i j k l = -(a * x i k j l + b * y i k j l)
  · rw [(hx.2 i).1 j k l, (hy.2 i).1 j k l]; /-> ⊢ a * -x i k j l + b * -y i k j l = -(a * x i k j l + b * y i k j l) -/ ring
  --> i j k l : ℕ  ⊢ a * x i j k l + b * y i j k l = -(a * x i j l k + b * y i j l k)
  · rw [(hx.2 i).2 j k l, (hy.2 i).2 j k l]; /-> ⊢ a * -x i j l k + b * -y i j l k = -(a * x i j l k + b * y i j l k) -/ ring

theorem tfold_eq (p q r s) : tfold p q r s = foldH tpe aA2 wW p q r s := by
  have h : tf1 = fun p q r s => (tpe / 12 * dl p r + aA2 p r / 3) * dl q s := by
    funext p q r s; unfold tf1; /-> ⊢ (if q = s then tpe / 12 * dl p r + aA2 p r / 3 else 0) = (tpe / 12 * dl p r + aA2 p r / 3) * dl q s -/ by_cases h : q = s <;> simp [dl, h]
  unfold tfold foldH asym; /-> ⊢ tf1 p q r s - tf1 q p r s - tf1 p q s r + tf1 q p s r + wW p q r s = (fun p q r s => (tpe / 12 * dl p r + aA2 p r / 3) * dl q s) p q r s - (fun p q r s => (tpe / 12 * dl p r + aA2 p r / 3) * dl q s) q p r s - (fun p q r s => (tpe / 12 * dl p r + aA2 p r / 3) * dl q s) p q s r + (fun p q r s => (tpe / 12 * dl p r + aA2 p r / 3) * dl q s) q p s r + wW p q r s -/ rw [h]

theorem thc_eq (h : Top.Facts) (z) {r s k l} (h1 : r < s) (h2 : s < nO) (h3 : k < l) (h4 : l < nO) :
    thc z r s k l = S2 nO fun p q => foldH tpe aA2 wW p q r s * tx z p q k l := by
  have hu := h.2.1
  --> hu : ∀ q < nO, ∀ p < q, tpu 0 (tri q + p) = p ∧ tpu 1 (tri q + p) = q
  have := compact_sum (tnz z (tri l + k)) (tri nO) (fun P => tH (tri s + r) P * tx z (tpu 0 P) (tpu 1 P) (tpu 0 (tri l + k)) (tpu 1 (tri l + k)))
    (tcnt z (tri l + k)) (tix z (tri l + k)) (by rw [tcnt]; simp) (fun i _ => by rw [tcnt]; /-> i : ℕ;  x✝ : i < tri nO  ⊢ (if i + 1 = 0 then 0 else tcnt z (tri l + k) (i + 1 - 1) + if tnz z (tri l + k) (i + 1 - 1) = 0 then 0 else 1) = tcnt z (tri l + k) i + if tnz z (tri l + k) i = 0 then 0 else 1 -/ simp)
    (fun i hi => by rw [tix, if_pos hi]) (fun i _ hi => by unfold tnz at hi; /-> i : ℕ;  x✝ : i < tri nO;  hi : tpnz z (tidx (tpu 0 i) (tpu 1 i) (tpu 0 (tri l + k)) (tpu 1 (tri l + k))) = 0  ⊢ tH (tri s + r) i * tx z (tpu 0 i) (tpu 1 i) (tpu 0 (tri l + k)) (tpu 1 (tri l + k)) = 0 -/ simp only [tx, if_pos hi, mul_zero])
  --> this : ∑ k_1 ∈ range (tcnt z (tri l + k) (tri nO)), tH (tri s + r) (tix z (tri l + k) k_1) * tx z (tpu 0 (tix z (tri l + k) k_1)) (tpu 1 (tix z (tri l + k) k_1)) (tpu 0 (tri l + k)) (tpu 1 (tri l + k)) = ∑ i ∈ range (tri nO), tH (tri s + r) i * tx z (tpu 0 i) (tpu 1 i) (tpu 0 (tri l + k)) (tpu 1 (tri l + k))
  unfold thc tHC
  --> ⊢ ∑ k_1 ∈ range (tcnt z (tri l + k) (tri nO)), tH (tri s + r) (tix z (tri l + k) k_1) * txv z (tri l + k) k_1 = …
  refine Eq.trans (rcongr fun i hi => by rw [txv, if_pos hi]) (this.trans ?_)
  --> ⊢ ∑ i ∈ range (tri nO), tH (tri s + r) i * tx z (tpu 0 i) (tpu 1 i) (tpu 0 (tri l + k)) (tpu 1 (tri l + k)) = …
  rw [sum_flat]
  --> ⊢ ∑ q ∈ range nO, ∑ p ∈ range q, tH (tri s + r) (tri q + p) * tx z (tpu 0 (tri q + p)) (tpu 1 (tri q + p)) (tpu 0 (tri l + k)) (tpu 1 (tri l + k)) = …
  refine rcongr fun q hq => rcongr fun p hp => ?_
  --> q : ℕ;  hq : q < nO;  p : ℕ;  hp : p < q  ⊢ … = (fun p q => …) p q
  simp only [tH, hu q hq p hp, hu s h2 r h1, hu l h4 k h3, tfold_eq]

theorem S2_mul (n a) (f : ℕ → ℕ → ℝ) : S2 n (fun p q => a * f p q) = a * S2 n f := by simp only [S2, mul_sum]
theorem S4_mul (n a) (f : ℕ → ℕ → ℕ → ℕ → ℝ) : S4 n (fun i j k l => a * f i j k l) = a * S4 n f := by simp only [S4, S3, S2, mul_sum]
theorem S4_add (n) (f g : ℕ → ℕ → ℕ → ℕ → ℝ) : S4 n (fun i j k l => f i j k l + g i j k l) = S4 n f + S4 n g := by
  simp only [S4, S3, S2, sum_add_distrib]
theorem S4_cut {n N} (h : n ≤ N) (f : ℕ → ℕ → ℕ → ℕ → ℝ) (hf : ∀ i j k l, n ≤ l → f i j k l = 0) : S4 N f = S4 n f :=
  rcut h fun l _ hl => by simp [S3, S2, hf _ _ _ _ hl]

variable {V : Type} [SeminormedAddCommGroup V] [InnerProductSpace ℝ V] (m : Mdl V)

theorem top_lin (h : Top.Facts) (hn : nO ≤ nP) (a b : ℝ) (v : V) :
    m.H2 nO tpe aA2 wW (m.cr4 nO fun i j k l => a * tx 0 i j k l + b * tx 1 i j k l) v =
      S4 nP fun i j k l => (a * tsig 0 i j k l + b * tsig 1 i j k l) * m.t v i j k l := by
  rw [m.H2_cr4 (alt_comb (tx_alt 0) (tx_alt 1) a b), S4_cut hn _ fun i j k l hl => by simp [tsig, not_lt.2 hl]]
  --> ⊢ (S4 nO fun i j k l => six (fun r s k l => S2 nO fun p q => foldH tpe aA2 wW p q r s * (a * tx 0 p q k l + b * tx 1 p q k l)) i j k l * m.t v i j k l) = S4 nO …
  refine S4_congr fun i j k l h1 h2 h3 h4 => congrArg (· * _) ?_
  --> i j k l : ℕ;  h1 : i < j;  h2 : j < k;  h3 : k < l;  h4 : l < nO
  --> ⊢ … = a * tsig 0 i j k l + b * tsig 1 i j k l
  have e : ∀ r s k l, r < s ∧ s < nO ∧ k < l ∧ l < nO → (S2 nO fun p q => foldH tpe aA2 wW p q r s * (a * tx 0 p q k l + b * tx 1 p q k l)) = a * thc 0 r s k l + b * thc 1 r s k l := by
    rintro r s k l ⟨h1, h2, h3, h4⟩
    --> h2✝ : j < k✝;  h3✝ : k✝ < l✝;  h4✝ : l✝ < nO;  r s : ℕ;  h1 : r < s;  h2 : s < nO
    rw [thc_eq h 0 h1 h2 h3 h4, thc_eq h 1 h1 h2 h3 h4, ← S2_mul, ← S2_mul, ← S2_add]
    --> ⊢ … = S2 nO fun p q => a * (foldH tpe aA2 wW p q r s * tx 0 p q k l) + b * (foldH tpe aA2 wW p q r s * tx 1 p q k l)
    exact S2_congr fun _ _ _ _ => by ring
  simp only [six, tsig, if_pos h4]
  rw [e i j k l (by omega), e i k j l (by omega), e i l j k (by omega), e j k i l (by omega), e j l i k (by omega), e k l i j (by omega)]
  ring

theorem top_F (hd : Dims.Facts) (h : Top.Facts) (u : V) (hu : m.Orth u) : 0 ≤ tpp 1 * ⟪u, u⟫ + ⅀ p < nP, tbe p * m.g1 u u p p := by
  obtain ⟨h2, h3, h4⟩ := h.2.2.1
  --> h2 : 0 ≤ tpp 2;  h3 : 0 ≤ tpp 3
  --> h4 : 0 ≤ tpp 1 - 6 * tpp 2 - 4 * tpp 3 + ∑ p ∈ range nP, min (tbp p) 0
  have hN : 4 < nP := by have := hd.1; /-> this : 4 < nO ∧ nO ≤ nG ∧ nG ≤ nP ∧ nP ≤ nD -/ omega
  clear h hd
  have b3 := mul_le_mul_of_nonneg_left (m.bonf hu.1 (l := 3) (by norm_num) hu.2.1) h2
  --> b3 : tpp 2 * (m.g1 u u 0 0 + m.g1 u u 1 1 + m.g1 u u 2 2 + m.g1 u u 3 3) ≤ tpp 2 * (3 * ⟪u, u⟫)
  have b4 := mul_le_mul_of_nonneg_left (m.bonf hu.1 (l := 4) (by norm_num) hu.2.2) h2
  --> b4 : tpp 2 * (m.g1 u u 0 0 + m.g1 u u 1 1 + m.g1 u u 2 2 + m.g1 u u 4 4) ≤ tpp 2 * (3 * ⟪u, u⟫)
  have b5 : tpp 3 * ⅀ p < nP, m.g1 u u p p ≤ tpp 3 * (4 * ⟪u, u⟫) := mul_le_mul_of_nonneg_left (m.bes' hu.1 nP) h3
  have b6 := mul_nonneg h4 (real_inner_self_nonneg (x := u))
  --> b6 : 0 ≤ (tpp 1 - 6 * tpp 2 - 4 * tpp 3 + ∑ p ∈ range nP, min (tbp p) 0) * ⟪u, u⟫
  have b7 : (⅀ p < nP, min (tbp p) 0) * ⟪u, u⟫ ≤ ⅀ p < nP, tbp p * m.g1 u u p p := by
    rw [sum_mul]
    --> ⊢ ∑ i ∈ range nP, min (tbp i) 0 * ⟪u, u⟫ ≤ ∑ p ∈ range nP, tbp p * m.g1 u u p p
    refine rle fun p _ => ?_
    --> p : ℕ;  x✝ : p < nP  ⊢ min (tbp p) 0 * ⟪u, u⟫ ≤ tbp p * m.g1 u u p p
    exact (mul_le_mul_of_nonpos_left (m.a_le p u) (min_le_right _ _)).trans (mul_le_mul_of_nonneg_right (min_le_left _ _) real_inner_self_nonneg)
  have e : ⅀ p < nP, tbp p * m.g1 u u p p = (⅀ p < nP, tbe p * m.g1 u u p p) + tpp 2 * (2 * (⅀ p < nP, dl 0 p * m.g1 u u p p) + 2 * (⅀ p < nP, dl 1 p * m.g1 u u p p) + 2 * (⅀ p < nP, dl 2 p * m.g1 u u p p) + (⅀ p < nP, dl 3 p * m.g1 u u p p) + (⅀ p < nP, dl 4 p * m.g1 u u p p)) + tpp 3 * ⅀ p < nP, m.g1 u u p p := by
    simp only [mul_sum, ← sum_add_distrib]
    --> ⊢ … = ∑ x ∈ range nP, (tbe x * m.g1 u u x x + tpp 2 * (2 * (dl 0 x * m.g1 u u x x) + 2 * (dl 1 x * m.g1 u u x x) + 2 * (dl 2 x * m.g1 u u x x) + dl 3 x * m.g1 u u x x + dl 4 x * m.g1 u u x x) + tpp 3 * m.g1 u u x x)
    exact rcongr fun p _ => by unfold tbp; /-> p : ℕ;  x✝ : p < nP  ⊢ (tbe p + tpp 2 * (2 * dl 0 p + 2 * dl 1 p + 2 * dl 2 p + dl 3 p + dl 4 p) + tpp 3) * m.g1 u u p p = tbe p * m.g1 u u p p + tpp 2 * (2 * (dl 0 p * m.g1 u u p p) + 2 * (dl 1 p * m.g1 u u p p) + 2 * (dl 2 p * m.g1 u u p p) + dl 3 p * m.g1 u u p p + dl 4 p * m.g1 u u p p) + tpp 3 * m.g1 u u p p -/ ring
  rw [sum_dl (by omega), sum_dl (by omega), sum_dl (by omega), sum_dl (by omega), sum_dl (by omega)] at e
  --> e : … = … + tpp 2 * (2 * m.g1 u u 0 0 + 2 * m.g1 u u 1 1 + 2 * m.g1 u u 2 2 + m.g1 u u 3 3 + m.g1 u u 4 4) + …
  linear_combination b3 + b4 + b5 + b6 + b7 + e

theorem top_sos (hd : Dims.Facts) (h : Top.Facts) (u : V) (hu : m.N u = (4 : ℝ) • u) :
    tpp 1 * ⟪u, u⟫ + ⅀ p < nP, tbe p * m.g1 u u p p ≤ m.H2 nO tpe aA2 wW u u := by
  obtain ⟨-, -, -, -, -, h0, h1, h2, h3, -⟩ := h
  --> h0 : 0 ≤ tpe - tpp 1 - so0;  h1 : psd nO fun p q => aA2 p q - dl p q * tbe p - so1 p q
  --> h2 : ∀ g < 2, ∀ i < bs g, ∀ j < bs (1 - g), trem (bp g i) (bq g i) (bp (1 - g) j) (bq (1 - g) j) = 0
  --> h3 : ∀ g < 2, psd (bs g) fun i j => trem (bp g i) (bq g i) (bp g j) (bq g j)
  have hN : nO ≤ nP := hd.1.2.1.trans hd.1.2.2.1
  have s := m.sos_nonneg u hu
  --> s : 0 ≤ m.lin nO u so0 so1 so2
  have b0 := mul_nonneg h0 (real_inner_self_nonneg (x := u))
  --> b0 : 0 ≤ (tpe - tpp 1 - so0) * ⟪u, u⟫
  have b1 : 0 ≤ ⅀ p q < nO, (aA2 p q - dl p q * tbe p - so1 p q) * m.g1 u u p q := psd_vec h1 fun p => m.a p u
  have b2 : 0 ≤ S2 nO fun p q => S2 nO fun r s => trem p q r s * m.g2 u u p q r s := by
    rw [S22_blocks hd _ fun g hg i hi j hj => by rw [h2 g hg i hi j hj, zero_mul]]
    --> ⊢ 0 ≤ ∑ g ∈ range 2, ∑ i ∈ range (bs g), ∑ j ∈ range (bs g), trem (bp g i) (bq g i) (bp g j) (bq g j) * m.g2 u u (bp g i) (bq g i) (bp g j) (bq g j)
    exact sum_nonneg fun g hg => psd_vec (h3 g (mem_range.1 hg)) fun i => m.a (bq g i) (m.a (bp g i) u)
  have e2 : ∀ p q r s, trem p q r s = wW p q r s - asym so2 p q r s := fun _ _ _ _ => rfl
  have e1 : ⅀ p q < nO, dl p q * tbe p * m.g1 u u p q = ⅀ p < nP, tbe p * m.g1 u u p p := by
    rw [rcut hN fun p _ hp => by simp [tbe, not_lt.2 hp]]
    --> ⊢ ∑ p ∈ range nO, ∑ q ∈ range nO, dl p q * tbe p * m.g1 u u p q = ∑ i ∈ range nO, tbe i * m.g1 u u i i
    exact rcongr fun p hp => by simp only [mul_assoc]; /-> p : ℕ;  hp : p < nO  ⊢ ∑ x ∈ range nO, dl p x * (tbe p * m.g1 u u p x) = tbe p * m.g1 u u p p -/ exact sum_dl hp _
  rw [Mdl.lin, m.g2_split] at s
  --> s : 0 ≤ so0 * ⟪u, u⟫ + ∑ p ∈ range nO, ∑ r ∈ range nO, so1 p r * m.g1 u u p r + S2 nO fun p q => S2 nO fun r s => asym so2 p q r s * m.g2 u u p q r s
  simp only [sub_mul, sum_sub_distrib] at b1
  --> b1 : 0 ≤ ∑ x ∈ range nO, ∑ x_1 ∈ range nO, aA2 x x_1 * m.g1 u u x x_1 - ∑ x ∈ range nO, ∑ x_1 ∈ range nO, dl x x_1 * tbe x * m.g1 u u x x_1 - ∑ x ∈ range nO, ∑ x_1 ∈ range nO, so1 x x_1 * m.g1 u u x x_1
  simp only [e2, S2, sub_mul, sum_sub_distrib] at b2
  --> b2 : 0 ≤ ∑ x ∈ range nO, ∑ x_1 ∈ range x, ∑ x_2 ∈ range nO, ∑ x_3 ∈ range x_2, wW x_1 x x_3 x_2 * m.g2 u u x_1 x x_3 x_2 - ∑ x ∈ range nO, ∑ x_1 ∈ range x, ∑ x_2 ∈ range nO, ∑ x_3 ∈ range x_2, asym so2 x_1 x x_3 x_2 * m.g2 u u x_1 x x_3 x_2
  simp only [Mdl.H2, S2] at s ⊢
  --> s : 0 ≤ … + ∑ x ∈ range nO, ∑ p ∈ range x, ∑ x_1 ∈ range nO, ∑ x_2 ∈ range x_1, asym so2 p x x_2 x_1 * m.g2 u u p x x_2 x_1
  --> ⊢ … ≤ tpe * ⟪u, u⟫ + ∑ p ∈ range nO, ∑ q ∈ range nO, aA2 p q * m.g1 u u p q + ∑ x ∈ range nO, ∑ p ∈ range x, ∑ x_1 ∈ range nO, ∑ x_2 ∈ range x_1, wW p x x_2 x_1 * m.g2 u u p x x_2 x_1
  linear_combination s + b0 + b1 + b2 - e1

theorem aqd_sum (h : Top.Facts) {p} (hp : p < nP) (f : ℕ → ℝ) : ⅀ i < (tpql p), tpq p i * f (tpqi p + i) = ⅀ k < (nP - nO), aqd p k * f k := by
  simp only [aqd, sum_mul]
  --> ⊢ … = ∑ k ∈ range (nP - nO), ∑ i ∈ range (tpql p), dl (tpqi p + i) k * tpq p i * f k
  rw [sum_comm]
  --> ⊢ … = ∑ y ∈ range (tpql p), ∑ x ∈ range (nP - nO), dl (tpqi p + y) x * tpq p y * f x
  refine rcongr fun i hi => ?_
  --> i : ℕ;  hi : i < tpql p
  --> ⊢ tpq p i * f (tpqi p + i) = ∑ x ∈ range (nP - nO), dl (tpqi p + i) x * tpq p i * f x
  simp only [mul_assoc]
  --> ⊢ tpq p i * f (tpqi p + i) = ∑ x ∈ range (nP - nO), dl (tpqi p + i) x * (tpq p i * f x)
  rw [sum_dl (by have := h.1 p hp; /-> this : tpqi p + tpql p ≤ nP - nO  ⊢ tpqi p + i < nP - nO -/ omega)]

theorem top_one (hd : Dims.Facts) (h : Top.Facts) (u : V) (hu : m.N u = (4 : ℝ) • u) (τ : ℝ) :
    (⅀ p q < nO, aA2 p q * m.g1 u u p q) + 2 * τ * (S2 4 fun k l => S2 nP fun p q => (tZ k l p q - tZ k l q p) * m.t u p q k l) - τ ^ 2 * tyc ≤ ⅀ p q < nP, aA p q * m.g1 u u p q := by
  have hN : nO ≤ nP := hd.1.2.1.trans hd.1.2.2.1
  have b := rle (n := nP - nO) fun a _ => m.one_dual hu (hd.1.1.le.trans hN) (fun p => aqd p a) (fun i j k => tyy i j k a) (fun i j k hk => by unfold tyy; rw [if_neg (by omega)]) τ
  --> b : (∑ i ∈ range (nP - nO), S2 4 fun i_1 j => 2 * τ * ∑ p ∈ range nP, ∑ k ∈ range nP, aqd p i * tyy i_1 j k i * m.t u i_1 j p k - τ ^ 2 * ∑ k ∈ range nP, tyy i_1 j k i ^ 2) ≤ ∑ i ∈ range (nP - nO), ∑ p ∈ range nP, ∑ r ∈ range nP, aqd p i * aqd r i * m.g1 u u p r
  have e1 : ⅀ p q < nP, aA p q * m.g1 u u p q = (⅀ p q < nO, aA2 p q * m.g1 u u p q) + ⅀ a < (nP - nO), ⅀ p q < nP, aqd p a * aqd q a * m.g1 u u p q := by
    simp only [aA, add_mul, sum_add_distrib]
    --> ⊢ ∑ x ∈ range nP, ∑ x_1 ∈ range nP, (if x < nO ∧ x_1 < nO then aA2 x x_1 else 0) * m.g1 u u x x_1 + ∑ x ∈ range nP, ∑ x_1 ∈ range nP, (∑ i ∈ range (tpql x), tpq x i * aqd x_1 (tpqi x + i)) * m.g1 u u x x_1 = …
    refine congrArg₂ (· + ·) ?_ ?_
    --> ⊢ ∑ x ∈ range nP, ∑ x_1 ∈ range nP, (if x < nO ∧ x_1 < nO then aA2 x x_1 else 0) * m.g1 u u x x_1 = ∑ p ∈ range nO, ∑ q ∈ range nO, aA2 p q * m.g1 u u p q
    · rw [rcut hN fun p _ hp => by simp [not_lt.2 hp]]
      --> ⊢ ∑ i ∈ range nO, ∑ x ∈ range nP, (if i < nO ∧ x < nO then aA2 i x else 0) * m.g1 u u i x = …
      refine rcongr fun p hp => ?_
      --> p : ℕ;  hp : p < nO  ⊢ ∑ x ∈ range nP, (if p < nO ∧ x < nO then aA2 p x else 0) * m.g1 u u p x = …
      rw [rcut hN fun p _ hp => by simp [not_lt.2 hp]]
      --> ⊢ ∑ i ∈ range nO, (if p < nO ∧ i < nO then aA2 p i else 0) * m.g1 u u p i = …
      exact rcongr fun q hq => by rw [if_pos ⟨hp, hq⟩]
    --> ⊢ ∑ x ∈ range nP, ∑ x_1 ∈ range nP, (∑ i ∈ range (tpql x), tpq x i * aqd x_1 (tpqi x + i)) * m.g1 u u x x_1 = ∑ a ∈ range (nP - nO), ∑ p ∈ range nP, ∑ q ∈ range nP, aqd p a * aqd q a * m.g1 u u p q
    · rw [rcongr fun p hp => rcongr fun q _ => by rw [aqd_sum h hp (aqd q)]]
      --> ⊢ ∑ i ∈ range nP, ∑ i_1 ∈ range nP, (∑ k ∈ range (nP - nO), aqd i k * aqd i_1 k) * m.g1 u u i i_1 = …
      sring
  have e2 : ∀ k l, (S2 nP fun p q => (tZ k l p q - tZ k l q p) * m.t u p q k l) = ⅀ a < (nP - nO), ⅀ p q < nP, aqd p a * tyy k l q a * m.t u k l p q := by
    intro k l
    --> k l : ℕ
    rw [S2_congr fun p q _ _ => by rw [(m.alt u).swap p q k l], ← split11 (((m.alt u).2 k).2 l)]
    --> ⊢ ∑ p ∈ range nP, ∑ q ∈ range nP, tZ k l p q * m.t u k l p q = …
    rw [rcongr fun p hp => rcongr fun q _ => by rw [tZ, aqd_sum h hp (tyy k l q)]]
    --> ⊢ ∑ i ∈ range nP, ∑ i_1 ∈ range nP, (∑ k_1 ∈ range (nP - nO), aqd i k_1 * tyy k l i_1 k_1) * m.t u k l i i_1 = …
    sring
  rw [e1, add_sub_assoc]
  --> ⊢ … + ((2 * τ * …) - τ ^ 2 * tyc) ≤ ∑ p ∈ range nO, ∑ q ∈ range nO, aA2 p q * m.g1 u u p q + ∑ a ∈ range (nP - nO), ∑ p ∈ range nP, ∑ q ∈ range nP, aqd p a * aqd q a * m.g1 u u p q
  refine add_le_add le_rfl (le_trans (le_of_eq ?_) b)
  --> ⊢ … - τ ^ 2 * tyc = ∑ i ∈ range (nP - nO), S2 4 fun i_1 j => 2 * τ * ∑ p ∈ range nP, ∑ k ∈ range nP, aqd p i * tyy i_1 j k i * m.t u i_1 j p k - τ ^ 2 * ∑ k ∈ range nP, tyy i_1 j k i ^ 2
  simp only [e2]
  --> ⊢ (2 * τ * S2 4 fun k l => ∑ a ∈ range (nP - nO), ∑ p ∈ range nP, ∑ q ∈ range nP, aqd p a * tyy k l q a * m.t u k l p q) - τ ^ 2 * tyc = …
  simp only [S2, tyc, sum_sub_distrib, ← mul_sum]
  refine congrArg (2 * τ * · - _) ?_
  --> ⊢ ∑ x ∈ range 4, ∑ x_1 ∈ range x, ∑ a ∈ range (nP - nO), ∑ p ∈ range nP, ∑ q ∈ range nP, aqd p a * tyy x_1 x q a * m.t u x_1 x p q = ∑ i ∈ range (nP - nO), ∑ i_1 ∈ range 4, ∑ i_2 ∈ range i_1, ∑ p ∈ range nP, ∑ k ∈ range nP, aqd p i * tyy i_2 i_1 k i * m.t u i_2 i_1 p k
  exact (sum_congr rfl fun _ _ => sum_comm).trans sum_comm

theorem top_fin (hd : Dims.Facts) (h : Top.Facts) : FinB nO nP (-3 / 4) aA wW xX xcost (tpp 0) := by
  intro V _ _ m u hu h1
  --> V : Type;  m : Mdl V;  u : V;  hu : m.N u = 4 • u;  h1 : ⟪u, u⟫ = 1
  --> ⊢ ∃ τ, tpp 0 ≤ ((enn + 4 * (-3 / 4) + ∑ p ∈ range nP, ∑ q ∈ range nP, aA p q * m.g1 u u p q + S2 nO fun p q => S2 nO fun r s => wW p q r s * m.g2 u u p q r s) + 2 * τ * S2 4 fun k l => S2 nP fun p q => xX (tri l + k) p q * m.t u p q k l) - τ ^ 2 * xcost
  have hN : nO ≤ nP := hd.1.2.1.trans hd.1.2.2.1
  have h4 := hd.1.1
  --> h4 : 4 < nO
  obtain ⟨a, ha⟩ : ∃ a, a = m.t u 0 1 2 3 := ⟨_, rfl⟩
  obtain ⟨b, hb⟩ : ∃ a, a = m.t u 0 1 2 4 := ⟨_, rfl⟩
  refine ⟨a, ?_⟩
  --> ⊢ tpp 0 ≤ (… + 2 * a * …) - a ^ 2 * xcost
  have hx := alt_comb (tx_alt 0) (tx_alt 1) a b
  --> hx : Alt4 fun i j k l => a * tx 0 i j k l + b * tx 1 i j k l
  have hl := top_lin m h hN a b
  --> hl : ∀ (v : V), m.H2 nO tpe aA2 wW (m.cr4 nO fun i j k l => a * tx 0 i j k l + b * tx 1 i j k l) v = S4 nP fun i j k l => (a * tsig 0 i j k l + b * tsig 1 i j k l) * m.t v i j k l
  have hh := h
  --> hh : Top.Facts
  obtain ⟨-, -, -, hβ, hD, -, -, -, -, hM, hr, -⟩ := hh
  --> hβ : (∀ p < nP, tpp 4 ≤ tbe p ∧ (p < 4 ∨ tpp 5 ≤ tbe p)) ∧ 0 ≤ tpp 1 + tpp 4 + 3 * tpp 5
  --> hD : ∀ l < nP, ∀ k < l, ∀ j < tjm k l, ∀ i < j, k = 2 ∧ l ≤ 4 ∨ 0 < tD i j k l
  --> hM : psd 2 fun a b => tM a b
  --> hr : tx 0 0 1 2 3 = 1 ∧ tx 0 0 1 2 4 = 0 ∧ tx 1 0 1 2 3 = 0 ∧ tx 1 0 1 2 4 = 1
  have ho := m.orth_sub hu hx h4 (by simp only [hr.1, hr.2.2.1, ← ha]; ring) (by simp only [hr.2.1, hr.2.2.2, ← hb]; /-> ⊢ a * 0 + b * 1 = b -/ ring)
  --> ho : m.Orth (u - m.cr4 nO fun i j k l => a * tx 0 i j k l + b * tx 1 i j k l)
  have ht : ∀ i j k l, i < j → j < k → k < l → m.t (m.cr4 nO fun i j k l => a * tx 0 i j k l + b * tx 1 i j k l) i j k l = a * tC 0 i j k l + b * tC 1 i j k l := by
    intro i j k l h1 h2 h3
    --> i j k l : ℕ;  h1 : i < j;  h2 : j < k;  h3 : k < l
    rw [m.t_cr4 hx h1 h2 h3]; unfold tC; /-> ⊢ (if l < nO then a * tx 0 i j k l + b * tx 1 i j k l else 0) = (a * if l < nO then tx 0 i j k l else 0) + b * if l < nO then tx 1 i j k l else 0 -/ split_ifs <;> simp
  generalize m.cr4 nO (fun i j k l => a * tx 0 i j k l + b * tx 1 i j k l) = χ at hl ho ht
  --> χ : V;  hl : ∀ (v : V), m.H2 nO tpe aA2 wW χ v = …;  ho : m.Orth (u - χ)
  --> ht : ∀ (i j k l : ℕ), i < j → j < k → k < l → m.t χ i j k l = a * tC 0 i j k l + b * tC 1 i j k l
  obtain ⟨v, hv⟩ : ∃ v, v = u - χ := ⟨_, rfl⟩
  have hts : ∀ i j k l, m.t u i j k l = m.t χ i j k l + m.t v i j k l := fun i j k l => by rw [hv, m.t_sub]; /-> i j k l : ℕ  ⊢ m.t u i j k l = m.t χ i j k l + (m.t u i j k l - m.t χ i j k l) -/ ring
  rw [← hv] at ho
  --> ho : m.Orth v
  have c1 := m.H2_add (n := nO) (A := aA2) (fun p q => by unfold aA2; rw [min_comm, max_comm]) wW_symm tpe χ v
  --> c1 : m.H2 nO tpe aA2 wW (χ + v) (χ + v) = m.H2 nO tpe aA2 wW χ χ + 2 * m.H2 nO tpe aA2 wW χ v + m.H2 nO tpe aA2 wW v v
  rw [show χ + v = u by rw [hv]; abel, hl, hl] at c1
  --> c1 : m.H2 nO tpe aA2 wW u u = ((S4 nP fun i j k l => (a * tsig 0 i j k l + b * tsig 1 i j k l) * m.t χ i j k l) + 2 * S4 nP fun i j k l => (a * tsig 0 i j k l + b * tsig 1 i j k l) * m.t v i j k l) + m.H2 nO tpe aA2 wW v v
  have c2 := (m.diag_le (h4.trans_le hN) (tpp 1) tbe (top_F m hd h) ho.1).trans (top_sos m hd h v ho.1)
  --> c2 : (S4 nP fun i j k l => (tpp 1 + tbe i + tbe j + tbe k + tbe l) * m.t v i j k l ^ 2) ≤ m.H2 nO tpe aA2 wW v v
  have c3 := top_one m hd h u hu a
  --> c3 : (∑ p ∈ range nO, ∑ q ∈ range nO, aA2 p q * m.g1 u u p q + 2 * a * S2 4 fun k l => S2 nP fun p q => (tZ k l p q - tZ k l q p) * m.t u p q k l) - a ^ 2 * tyc ≤ ∑ p ∈ range nP, ∑ q ∈ range nP, aA p q * m.g1 u u p q
  have c4 : (S2 4 fun k l => S2 nP fun p q => xX (tri l + k) p q * m.t u p q k l) + (S2 4 fun k l => S2 nP fun p q => (tZ k l p q - tZ k l q p) * m.t u p q k l) = S4 nP fun i j k l => six tG i j k l * m.t u i j k l := by
    rw [← split22 (m.alt u), Mdl.S2_comm, ← S2_add, ← S2_cut (h4.le.trans hN)]
    --> ⊢ (S2 nP fun p q => if q < 4 then (S2 nP fun p_1 q_1 => xX (tri q + p) p_1 q_1 * m.t u p_1 q_1 p q) + S2 nP fun p_1 q_1 => (tZ p q p_1 q_1 - tZ p q q_1 p_1) * m.t u p_1 q_1 p q else 0) = S2 nP fun r s => S2 nP fun p q => tG p q r s * m.t u p q r s
    refine S2_congr fun k l hk _ => ?_
    --> k l : ℕ;  hk : k < l;  x✝ : l < nP
    --> ⊢ (if l < 4 then (S2 nP fun p q => xX (tri l + k) p q * m.t u p q k l) + S2 nP fun p q => (tZ k l p q - tZ k l q p) * m.t u p q k l else 0) = S2 nP fun p q => tG p q k l * m.t u p q k l
    by_cases hl : l < 4
    --> hl : l < 4
    · rw [if_pos hl, ← S2_add]
      --> ⊢ (S2 nP fun p q => xX (tri l + k) p q * m.t u p q k l + …) = …
      exact S2_congr fun p q hp _ => by rw [tG, if_pos hl, tXT, if_pos ⟨hp, hk⟩]; /-> p q : ℕ;  hp : p < q;  x✝ : q < nP  ⊢ … = (xX (tri l + k) p q + (tZ k l p q - tZ k l q p)) * m.t u p q k l -/ ring
    --> hl : ¬l < 4
    · simp [tG, hl, S2]
  have c5 : ∀ a b, tS a b = S4 nP fun i j k l => if j < tjm k l then tterm a b i j k l else 0 := by
    intro a b
    --> ha : a✝ = m.t u 0 1 2 3;  hb : b✝ = m.t u 0 1 2 4
    --> hx : Alt4 fun i j k l => a✝ * tx 0 i j k l + b✝ * tx 1 i j k l
    --> hl : ∀ (v : V), m.H2 nO tpe aA2 wW χ v = S4 nP fun i j k l => (a✝ * tsig 0 i j k l + b✝ * tsig 1 i j k l) * m.t v i j k l
    --> ht : ∀ (i j k l : ℕ), i < j → j < k → k < l → m.t χ i j k l = a✝ * tC 0 i j k l + b✝ * tC 1 i j k l
    --> c1 : m.H2 nO tpe aA2 wW u u = ((S4 nP fun i j k l => (a✝ * tsig 0 i j k l + b✝ * tsig 1 i j k l) * m.t χ i j k l) + 2 * S4 nP fun i j k l => (a✝ * tsig 0 i j k l + b✝ * tsig 1 i j k l) * m.t v i j k l) + m.H2 nO tpe aA2 wW v v
    --> c3 : (… + 2 * a✝ * …) - a✝ ^ 2 * tyc ≤ …;  a b : ℕ
    refine rcongr fun l _ => rcongr fun k _ => ?_
    --> l : ℕ;  x✝¹ : l < nP;  k : ℕ;  x✝ : k < l
    --> ⊢ ∑ j ∈ range (tjm k l), ∑ i ∈ range j, tterm a b i j k l = S2 k fun i j => (fun i j k => (fun i j k l => …) i j k l) i j k
    refine Eq.trans (rcongr fun j hj => by simp only [if_pos hj]) (rcut (n := tjm k l) (by unfold tjm; split_ifs <;> omega) fun j _ hj => by simp [not_lt.2 hj]).symm
  have c6 := hM fun i => if i = 0 then a else b
  --> c6 : 0 ≤ ∑ i ∈ range 2, ∑ j ∈ range 2, (if i = 0 then a else b) * (fun a b => tM a b) i j * if j = 0 then a else b
  simp only [sum_range_succ, sum_range_zero, tM] at c6
  --> c6 : 0 ≤ 0 + ((0 + (if True then a else b) * (tS 0 0 - if True then xcost + tyc else 0) * if True then a else b) + (if True then a else b) * (tS 0 1 - if 0 + 1 = 0 then xcost + tyc else 0) * if 1 = 0 then a else b) + ((0 + (if 1 = 0 then a else b) * (tS 1 0 - if 1 + 0 = 0 then xcost + tyc else 0) * if True then a else b) + (if 1 = 0 then a else b) * (tS 1 1 - if 1 + 1 = 0 then xcost + tyc else 0) * if 1 = 0 then a else b)
  norm_num at c6
  --> c6 : 0 ≤ a * (tS 0 0 - (xcost + tyc)) * a + a * tS 0 1 * b + (b * tS 1 0 * a + b * tS 1 1 * b)
  have c7 : a * a * tS 0 0 + a * b * tS 0 1 + a * b * tS 1 0 + b * b * tS 1 1 ≤
      (S4 nP fun i j k l => (a * tsig 0 i j k l + b * tsig 1 i j k l) * m.t χ i j k l) + 2 * (S4 nP fun i j k l => (a * tsig 0 i j k l + b * tsig 1 i j k l) * m.t v i j k l) +
      (S4 nP fun i j k l => (tpp 1 + tbe i + tbe j + tbe k + tbe l) * m.t v i j k l ^ 2) + 2 * a * S4 nP fun i j k l => six tG i j k l * m.t u i j k l := by
    simp only [c5]
    --> ⊢ ((((a * a * S4 nP fun i j k l => if j < tjm k l then tterm 0 0 i j k l else 0) + a * b * S4 nP fun i j k l => if j < tjm k l then tterm 0 1 i j k l else 0) + a * b * S4 nP fun i j k l => if j < tjm k l then tterm 1 0 i j k l else 0) + b * b * S4 nP fun i j k l => if j < tjm k l then tterm 1 1 i j k l else 0) ≤ …
    rw [← S4_mul, ← S4_mul, ← S4_mul, ← S4_mul, ← S4_mul, ← S4_mul, ← S4_add, ← S4_add, ← S4_add, ← S4_add, ← S4_add, ← S4_add]
    --> ⊢ (S4 nP fun i j k l => (((a * a * …) + a * b * …) + a * b * …) + b * b * …) ≤ S4 nP fun i j k l => … + 2 * (… * m.t v i j k l) + … + 2 * a * (six tG i j k l * m.t u i j k l)
    clear c1 c2 c3 c4 c5 c6 hl hM hr
    refine S4_le fun i j k l h1 h2 h3 hl => ?_
    --> i j k l : ℕ;  h1 : i < j;  h2 : j < k;  h3 : k < l;  hl : l < nP  ⊢ (long)
    have x0 : six tG i j k l = tXl 0 i j k l := by simp [six, tXl]
    have x1 : tXl 1 i j k l = 0 := by simp [tXl]
    have d : tpp 1 + tbe i + tbe j + tbe k + tbe l = tD i j k l := rfl
    rw [hts, ht i j k l h1 h2 h3, x0, d]
    --> ⊢ (… + …) ≤ … * (a * tC 0 i j k l + b * tC 1 i j k l) + … + tD i j k l * m.t v i j k l ^ 2 + 2 * a * (tXl 0 i j k l * (a * tC 0 i j k l + b * tC 1 i j k l + m.t v i j k l))
    by_cases hj : j < tjm k l
    --> hj : j < tjm k l
    · simp only [if_pos hj, tterm, x1]
      by_cases hr : k = 2 ∧ l ≤ 4
      --> hr : k = 2 ∧ l ≤ 4  ⊢ (long)
      · have : m.t v i j k l = 0 := by
          obtain ⟨rfl, rfl, rfl, rfl | rfl⟩ : i = 0 ∧ j = 1 ∧ k = 2 ∧ (l = 3 ∨ l = 4) := by omega
          --> ⊢ m.t v 0 1 2 3 = 0
          exacts [ho.2.1, ho.2.2]
        simp only [if_pos hr, this]; /-> ⊢ a * a * ((tsig 0 i j k l + 2 * tXl 0 i j k l) * tC 0 i j k l - 0) + a * b * ((tsig 0 i j k l + 2 * tXl 0 i j k l) * tC 1 i j k l - 0) + a * b * ((tsig 1 i j k l + 2 * 0) * tC 0 i j k l - 0) + b * b * ((tsig 1 i j k l + 2 * 0) * tC 1 i j k l - 0) ≤ … + 2 * (… * 0) + tD i j k l * 0 ^ 2 + 2 * a * (tXl 0 i j k l * (a * tC 0 i j k l + b * tC 1 i j k l + 0)) -/ exact le_of_eq (by ring)
      --> hr : ¬(k = 2 ∧ l ≤ 4)  ⊢ (long)
      · have hp := (hD l hl k h3 j hj i h1).resolve_left hr
        --> hp : 0 < tD i j k l  ⊢ (long)
        simp only [if_neg hr]
        have := div_nonneg (sq_nonneg (tD i j k l * m.t v i j k l + (a * (tsig 0 i j k l + tXl 0 i j k l) + b * tsig 1 i j k l))) hp.le
        --> this : 0 ≤ (tD i j k l * m.t v i j k l + (a * (tsig 0 i j k l + tXl 0 i j k l) + b * tsig 1 i j k l)) ^ 2 / tD i j k l
        --> ⊢ (long)
        rw [← sub_nonneg]; refine this.trans (le_of_eq ?_)
        have := hp.ne'
        --> this : tD i j k l ≠ 0  ⊢ (long)
        field_simp; ring
    --> hj : ¬j < tjm k l
    · have ⟨l1, l2⟩ : ¬ l < nO ∧ 4 ≤ j := by unfold tjm at hj; /-> hj : ¬j < if l < nO then k else min k 4 -/ split_ifs at hj <;> omega
      have : 0 ≤ tD i j k l := by
        have a1 := (hβ.1 i (by omega)).1
        --> a1 : tpp 4 ≤ tbe i
        have a2 := (hβ.1 j (by omega)).2.resolve_left (by omega)
        --> a2 : tpp 5 ≤ tbe j
        have a3 := (hβ.1 k (by omega)).2.resolve_left (by omega)
        --> a3 : tpp 5 ≤ tbe k
        have a4 := (hβ.1 l (by omega)).2.resolve_left (by omega)
        --> a4 : tpp 5 ≤ tbe l
        rw [← d]; /-> ⊢ 0 ≤ tpp 1 + tbe i + tbe j + tbe k + tbe l -/ linear_combination a1 + a2 + a3 + a4 + hβ.2
      simp only [if_neg hj, tsig, if_neg l1, tXl, tG, if_neg (show ¬ l < 4 by omega), if_neg (show ¬ k < 4 by omega), if_neg (show ¬ j < 4 by omega), if_true]
      --> ⊢ a * a * 0 + a * b * 0 + a * b * 0 + b * b * 0 ≤ (a * 0 + b * 0) * … + 2 * ((a * 0 + b * 0) * m.t v i j k l) + tD i j k l * m.t v i j k l ^ 2 + 2 * a * ((0 - 0 + 0 + 0 - 0 + 0) * …)
      linear_combination mul_nonneg this (sq_nonneg (m.t v i j k l))
  have c8 : m.H2 nO tpe aA2 wW u u = (enn - 3 - tpp 0) + (⅀ p q < nO, aA2 p q * m.g1 u u p q) + S2 nO fun p q => S2 nO fun r s => wW p q r s * m.g2 u u p q r s := by
    rw [Mdl.H2, h1, mul_one, tpe]
  linear_combination c2 + c3 + c6 + c7 - c1 + c8 - 2 * a * c4
end
end

-- Module Bil
section
section
open QM Numerics Finset Real MeasureTheory
set_option maxHeartbeats 200000

abbrev Mt := ℕ → ℕ → ℝ

noncomputable def prB (n : ℕ) : Mt →ₗ[ℝ] Mt →ₗ[ℝ] ℝ :=
  LinearMap.mk₂ ℝ (fun G X => ⅀ i j < n, G i j * X i j)
    (fun _ _ _ => by simp only [Pi.add_apply, add_mul, sum_add_distrib])
    (fun _ _ _ => by simp only [Pi.smul_apply, smul_eq_mul, mul_sum, mul_assoc])
    (fun _ _ _ => by simp only [Pi.add_apply, mul_add, sum_add_distrib])
    (fun _ _ _ => by simp only [Pi.smul_apply, smul_eq_mul, mul_sum, mul_left_comm])

noncomputable def dtB (n : ℕ) : Mt →ₗ[ℝ] Mt →ₗ[ℝ] ℝ :=
  LinearMap.mk₂ ℝ (fun G X => S2 n fun i j => G i j * X i j)
    (fun _ _ _ => by simp only [S2, Pi.add_apply, add_mul, sum_add_distrib])
    (fun _ _ _ => by simp only [S2, Pi.smul_apply, smul_eq_mul, mul_sum, mul_assoc])
    (fun _ _ _ => by simp only [S2, Pi.add_apply, mul_add, sum_add_distrib])
    (fun _ _ _ => by simp only [S2, Pi.smul_apply, smul_eq_mul, mul_sum, mul_left_comm])

theorem prB_eq (n) (G X : Mt) : prB n G X = ⅀ i j < n, G i j * X i j := rfl
theorem dtB_eq (n) (G X : Mt) : dtB n G X = S2 n fun i j => G i j * X i j := rfl
theorem prB_comm (n) (G X : Mt) : prB n G X = prB n X G := by simp only [prB_eq, mul_comm]

noncomputable def kerOp (b : Mt →ₗ[ℝ] Mt →ₗ[ℝ] ℝ) (R : ℕ → ℕ → Mt) : Mt →ₗ[ℝ] Mt :=
  LinearMap.pi fun i => LinearMap.pi fun j => b (R i j)

theorem kerOp_eq (b R X i j) : kerOp b R X i j = b (R i j) X := rfl

theorem S2_scal (n a) (f : Mt) : a * S2 n f = S2 n fun p q => a * f p q := by simp only [S2, mul_sum]

theorem dtB_ker (n R) (x y : Mt) : dtB n x (kerOp (dtB n) R y) =
    S2 n fun p q => S2 n fun r s => R p q r s * (x p q * y r s) := by
  simp only [dtB_eq, kerOp_eq, S2_scal]
  --> ⊢ (S2 n fun i j => S2 n fun p q => x i j * (R i j p q * y p q)) = …
  exact S2_congr fun _ _ _ _ => S2_congr fun _ _ _ _ => by ring

theorem dtB_ker_symm (n) {R : ℕ → ℕ → Mt} (h : ∀ p q r s, R p q r s = R r s p q) (x y : Mt) :
    dtB n x (kerOp (dtB n) R y) = dtB n y (kerOp (dtB n) R x) := by
  rw [dtB_ker, dtB_ker, Mdl.S2_comm]
  --> ⊢ (S2 n fun r s => S2 n fun p q => R p q r s * (x p q * y r s)) = S2 n fun p q => S2 n fun r s => R p q r s * (y p q * x r s)
  exact S2_congr fun _ _ _ _ => S2_congr fun _ _ _ _ => by rw [h]; /-> x✝⁵ : x✝⁷ < x✝⁶;  x✝⁴ : x✝⁶ < n;  x✝¹ : x✝³ < x✝²;  x✝ : x✝² < n  ⊢ R x✝⁷ x✝⁶ x✝³ x✝² * (x x✝³ x✝² * y x✝⁷ x✝⁶) = R x✝⁷ x✝⁶ x✝³ x✝² * (y x✝⁷ x✝⁶ * x x✝³ x✝²) -/ ring

theorem prB_ker (n R) (x y : Mt) : prB n x (kerOp (prB n) R y) =
    ∑ a ∈ range n ×ˢ range n, ∑ b ∈ range n ×ˢ range n, x a.1 a.2 * R a.1 a.2 b.1 b.2 * y b.1 b.2 := by
  simp only [prB_eq, kerOp_eq, sum_product, mul_sum, mul_assoc]

theorem prB_ker_symm (n) {R : ℕ → ℕ → Mt} (h : ∀ p q r s, R p q r s = R r s p q) (x y : Mt) :
    prB n x (kerOp (prB n) R y) = prB n y (kerOp (prB n) R x) := by
  rw [prB_ker, prB_ker, sum_comm]
  --> ⊢ ∑ y_1 ∈ range n ×ˢ range n, ∑ x_1 ∈ range n ×ˢ range n, x x_1.1 x_1.2 * R x_1.1 x_1.2 y_1.1 y_1.2 * y y_1.1 y_1.2 = ∑ a ∈ range n ×ˢ range n, ∑ b ∈ range n ×ˢ range n, y a.1 a.2 * R a.1 a.2 b.1 b.2 * x b.1 b.2
  exact sum_congr rfl fun _ _ => sum_congr rfl fun _ _ => by rw [h]; /-> x✝³ : ℕ × ℕ;  x✝² : x✝³ ∈ range n ×ˢ range n;  x✝¹ : ℕ × ℕ;  x✝ : x✝¹ ∈ range n ×ˢ range n  ⊢ x x✝¹.1 x✝¹.2 * R x✝³.1 x✝³.2 x✝¹.1 x✝¹.2 * y x✝³.1 x✝³.2 = y x✝³.1 x✝³.2 * R x✝³.1 x✝³.2 x✝¹.1 x✝¹.2 * x x✝¹.1 x✝¹.2 -/ ring

theorem bil_sum (b : Mt →ₗ[ℝ] Mt →ₗ[ℝ] ℝ) (T : Mt →ₗ[ℝ] Mt) (l : ℕ → ℝ) (x : ℕ → Mt) :
    b (⅀ s < 6, l s • x s) (T (⅀ s < 6, l s • x s)) = ⅀ s t < 6, b (x s) (T (x t)) * (l s * l t) := by
  rw [map_sum b, LinearMap.sum_apply]
  --> ⊢ ∑ d ∈ range 6, (b (l d • x d)) (T (∑ s ∈ range 6, l s • x s)) = …
  refine rcongr fun s _ => ?_
  --> s : ℕ;  x✝ : s < 6
  --> ⊢ (b (l s • x s)) (T (∑ s ∈ range 6, l s • x s)) = ∑ t ∈ range 6, (b (x s)) (T (x t)) * (l s * l t)
  rw [map_sum, map_sum]
  --> ⊢ ∑ x_1 ∈ range 6, (b (l s • x s)) (T (l x_1 • x x_1)) = ∑ t ∈ range 6, (b (x s)) (T (x t)) * (l s * l t)
  refine rcongr fun t _ => ?_
  --> t : ℕ;  x✝ : t < 6  ⊢ (b (l s • x s)) (T (l t • x t)) = (b (x s)) (T (x t)) * (l s * l t)
  simp only [map_smul, LinearMap.smul_apply, smul_eq_mul]; /-> ⊢ l t * (l s * (b (x s)) (T (x t))) = (b (x s)) (T (x t)) * (l s * l t) -/ ring

theorem xx_alt {w : Config 2 → ℝ} (hP : Pauli 2 w) (e : ℕ → Space → ℝ) : Alt2 (xx e w) := by
  intro p q
  --> p q : ℕ  ⊢ xx e w p q = -xx e w q p
  unfold xx
  --> ⊢ ∫ (y : Config 2), e p (y 0) * e q (y 1) * w y = -∫ (y : Config 2), e q (y 0) * e p (y 1) * w y
  rw [← Antisymmetry.integral_permute (Equiv.swap 0 1), ← integral_neg]
  --> ⊢ ∫ (x : Config 2), e p ((x ∘ ⇑(Equiv.swap 0 1)) 0) * e q ((x ∘ ⇑(Equiv.swap 0 1)) 1) * w (x ∘ ⇑(Equiv.swap 0 1)) = ∫ (a : Config 2), -(e q (a 0) * e p (a 1) * w a)
  refine integral_congr_ae (.of_forall fun y => ?_)
  --> y : Config 2  ⊢ (fun x => …) y = (fun a => -(e q (a 0) * e p (a 1) * w a)) y
  simp only [hP 0 1 (by decide) (by decide) y, Function.comp_apply, Equiv.swap_apply_left, Equiv.swap_apply_right]
  --> ⊢ e p (y 1) * e q (y 0) * -w y = -(e q (y 0) * e p (y 1) * w y)
  ring

theorem rap_int {f g : Config 2 → ℝ} (hf : Rapid f) (hg : Rapid g) : Integrable fun y => f y * g y := by
  fun_prop

theorem xx_sum {w : Config 2 → ℝ} (hw : Test w) {e : ℕ → Space → ℝ} (he : ∀ p, Rapid (e p)) (n : ℕ) (G : Mt) :
    ∫ y, (∑ a ∈ range n ×ˢ range n, G a.1 a.2 * (e a.1 (y 0) * e a.2 (y 1))) * w y = prB n G (xx e w) := by
  rw [Calculus.integral_sum_mul _ _ fun a _ => rap_int ((he a.1).pair (he a.2)) hw.rapid, sum_product]
  --> ⊢ ∑ x ∈ range n, ∑ y ∈ range n, G (x, y).1 (x, y).2 * ∫ (x_1 : Config 2), e (x, y).1 (x_1 0) * e (x, y).2 (x_1 1) * w x_1 = ((prB n) G) (xx e w)
  rfl

theorem xx_lin {w : Config 2 → ℝ} (hw : Test w) {e g : ℕ → Space → ℝ} (he : ∀ p, Rapid (e p)) {n i j : ℕ}
    {c d : ℕ → ℝ} (hi : ∀ y, g i y = ⅀ p < n, c p * e p y) (hj : ∀ y, g j y = ⅀ p < n, d p * e p y) :
    xx g w i j = ⅀ p < n, c p * ⅀ q < n, d q * xx e w p q := by
  refine Eq.trans ?_ ((xx_sum hw he n fun p q => c p * d q).trans ?_)
  --> ⊢ xx g w i j = ∫ (y : Config 2), (∑ a ∈ range n ×ˢ range n, c a.1 * d a.2 * (e a.1 (y 0) * e a.2 (y 1))) * w y
  · refine integral_congr_ae (.of_forall fun y => congrArg (· * w y) ?_)
    --> y : Config 2
    --> ⊢ g i (y 0) * g j (y 1) = ∑ a ∈ range n ×ˢ range n, c a.1 * d a.2 * (e a.1 (y 0) * e a.2 (y 1))
    rw [hi, hj, sum_product, sum_mul_sum]
    --> ⊢ ∑ i ∈ range n, ∑ j ∈ range n, c i * e i (y 0) * (d j * e j (y 1)) = ∑ x ∈ range n, ∑ y_1 ∈ range n, c (x, y_1).1 * d (x, y_1).2 * (e (x, y_1).1 (y 0) * e (x, y_1).2 (y 1))
    exact rcongr fun _ _ => rcongr fun _ _ => by ring
  --> ⊢ ((prB n) fun p q => c p * d q) (xx e w) = ∑ p ∈ range n, c p * ∑ q ∈ range n, d q * xx e w p q
  · simp only [prB_eq, mul_sum, mul_assoc]

theorem pair_low {w : Config 2 → ℝ} (hw : Test w) (hP : Pauli 2 w) {g : ℕ → Space → ℝ} (hg : ∀ p, Rapid (g p))
    {R : ℕ → ℕ → Mt}
    (hR : ∀ i j k l, ∫ y : Config 2, ‖y 0 - y 1‖ * (g i (y 0) * g k (y 0) * (g j (y 1) * g l (y 1))) = R i j k l)
    (n : ℕ) (G : Mt) :
    prB n G (xx g w) - 2⁻¹ * prB n G (kerOp (prB n) R G) ≤ ∫ y, 2⁻¹ * ‖y 0 - y 1‖⁻¹ * w y ^ 2 := by
  have hu (a : ℕ × ℕ) : Rapid fun y : Config 2 => g a.1 (y 0) * g a.2 (y 1) := (hg a.1).pair (hg a.2)
  have hs : Slow fun y : Config 2 => ‖y 0 - y 1‖ := by fun_prop
  let F (y : Config 2) := ∑ a ∈ range n ×ˢ range n, G a.1 a.2 * (g a.1 (y 0) * g a.2 (y 1))
  have hF : Rapid F := Rapid.sum _ fun a _ => (hu a).const_mul _
  have h1 : ∫ y, F y * w y = _ := xx_sum hw hg n G
  --> h1 : ∫ (y : Config 2), F y * w y = ((prB n) G) (xx g w)
  have h2 : ∫ y, F y * (F y * ‖y 0 - y 1‖) = prB n G (kerOp (prB n) R G) := by
    have := integral_sum_mul_sum (range n ×ˢ range n) (range n ×ˢ range n) (fun a => G a.1 a.2) (fun a => G a.1 a.2)
      fun a _ b _ => rap_int (hu a) ((hu b).mul_slow hs)
    --> this : ∫ (x : Config 2), (∑ i ∈ range n ×ˢ range n, G i.1 i.2 * (g i.1 (x 0) * g i.2 (x 1))) * ∑ j ∈ range n ×ˢ range n, G j.1 j.2 * (g j.1 (x 0) * g j.2 (x 1) * ‖x 0 - x 1‖) = ∑ i ∈ range n ×ˢ range n, ∑ j ∈ range n ×ˢ range n, (G i.1 i.2 * ∫ (x : Config 2), g i.1 (x 0) * g i.2 (x 1) * (g j.1 (x 0) * g j.2 (x 1) * ‖x 0 - x 1‖)) * G j.1 j.2
    refine Eq.trans ?_ (this.trans ?_)
    --> ⊢ … = ∫ (x : Config 2), (∑ i ∈ range n ×ˢ range n, G i.1 i.2 * (g i.1 (x 0) * g i.2 (x 1))) * ∑ j ∈ range n ×ˢ range n, G j.1 j.2 * (g j.1 (x 0) * g j.2 (x 1) * ‖x 0 - x 1‖)
    · refine integral_congr_ae (.of_forall fun y => congrArg (F y * ·) ?_)
      --> y : Config 2
      --> ⊢ F y * ‖y 0 - y 1‖ = ∑ j ∈ range n ×ˢ range n, G j.1 j.2 * (g j.1 (y 0) * g j.2 (y 1) * ‖y 0 - y 1‖)
      exact (sum_mul _ _ _).trans (sum_congr rfl fun _ _ => mul_assoc _ _ _)
    --> ⊢ ∑ i ∈ range n ×ˢ range n, ∑ j ∈ range n ×ˢ range n, (G i.1 i.2 * ∫ (x : Config 2), g i.1 (x 0) * g i.2 (x 1) * (g j.1 (x 0) * g j.2 (x 1) * ‖x 0 - x 1‖)) * G j.1 j.2 = ((prB n) G) ((kerOp (prB n) R) G)
    · rw [prB_ker]
      --> ⊢ … = ∑ a ∈ range n ×ˢ range n, ∑ b ∈ range n ×ˢ range n, G a.1 a.2 * R a.1 a.2 b.1 b.2 * G b.1 b.2
      refine sum_congr rfl fun a _ => sum_congr rfl fun b _ => congrArg (G a.1 a.2 * · * G b.1 b.2) ?_
      --> a : ℕ × ℕ;  x✝¹ : a ∈ range n ×ˢ range n;  b : ℕ × ℕ;  x✝ : b ∈ range n ×ˢ range n
      --> ⊢ ∫ (x : Config 2), g a.1 (x 0) * g a.2 (x 1) * (g b.1 (x 0) * g b.2 (x 1) * ‖x 0 - x 1‖) = R a.1 a.2 b.1 b.2
      rw [← hR]
      --> ⊢ … = ∫ (y : Config 2), ‖y 0 - y 1‖ * (g a.1 (y 0) * g b.1 (y 0) * (g a.2 (y 1) * g b.2 (y 1)))
      exact integral_congr_ae (.of_forall fun y => by dsimp only; /-> y : Config 2  ⊢ g a.1 (y 0) * g a.2 (y 1) * (g b.1 (y 0) * g b.2 (y 1) * ‖y 0 - y 1‖) = … -/ ring)
  have i1 := rap_int hF hw.rapid
  --> i1 : Integrable (fun y => F y * w y) volume
  have i2 := (rap_int hF (hF.mul_slow hs)).const_mul 2⁻¹
  --> i2 : Integrable (fun x => 2⁻¹ * (F x * (F x * ‖x 0 - x 1‖))) volume
  have wt : Weight fun y : Config 2 => ‖y 0 - y 1‖⁻¹ := Weight.inv_norm (Onto.pair 0 1)
  have i3 : Integrable fun y : Config 2 => ‖y 0 - y 1‖⁻¹ * w y ^ 2 := by
    have (v : Config 2 → ℝ) (hv : Weight v) : Integrable fun y => v y * w y ^ 2 := by
      have := hw.trial
      --> this : Trial w
      fun_prop
    exact this _ wt
  rw [← h1, ← h2, ← integral_const_mul, ← integral_sub i1 i2]
  --> ⊢ ∫ (a : Config 2), F a * w a - 2⁻¹ * (F a * (F a * ‖a 0 - a 1‖)) ≤ …
  refine integral_mono (i1.sub i2) (by simpa only [mul_assoc] using i3.const_mul 2⁻¹) fun y => ?_
  --> y : Config 2  ⊢ F y * w y - 2⁻¹ * (F y * (F y * ‖y 0 - y 1‖)) ≤ 2⁻¹ * ‖y 0 - y 1‖⁻¹ * w y ^ 2
  dsimp only
  generalize F y = t
  --> t : ℝ  ⊢ t * w y - 2⁻¹ * (t * (t * ‖y 0 - y 1‖)) ≤ 2⁻¹ * ‖y 0 - y 1‖⁻¹ * w y ^ 2
  by_cases h : y 0 = y 1
  --> h : y 0 = y 1
  · have h0 := hP 0 1 (by decide) (by decide) y
    --> h0 : w (y ∘ ⇑(Equiv.swap 0 1)) = -w y
    have : y ∘ Equiv.swap 0 1 = y := by
      funext i; /-> i : Fin 2  ⊢ (y ∘ ⇑(Equiv.swap 0 1)) i = y i -/ fin_cases i <;> simp [h]
    rw [this] at h0
    --> h0 : w y = -w y
    have : w y = 0 := by linarith
    simp [h, this]
  --> h : ¬y 0 = y 1
  · have hr : 0 < ‖y 0 - y 1‖ := norm_pos_iff.2 (sub_ne_zero.2 h)
    generalize ‖y 0 - y 1‖ = r at hr
    --> r : ℝ;  hr : 0 < r  ⊢ t * w y - 2⁻¹ * (t * (t * r)) ≤ 2⁻¹ * r⁻¹ * w y ^ 2
    have : 2⁻¹ * r⁻¹ * w y ^ 2 = t * w y - 2⁻¹ * (t * (t * r)) + 2⁻¹ * r⁻¹ * (w y - t * r) ^ 2 := by
      field_simp; /-> ⊢ w y ^ 2 = r * t * (2 * w y - r * t) + (w y - r * t) ^ 2 -/ ring
    rw [this]
    --> ⊢ t * w y - 2⁻¹ * (t * (t * r)) ≤ t * w y - 2⁻¹ * (t * (t * r)) + 2⁻¹ * r⁻¹ * (w y - t * r) ^ 2
    exact le_add_of_nonneg_right (by positivity)

theorem blk_low {n : ℕ} {L R : Mt} {d z v : ℕ → ℝ}
    (h : psd n fun k l => dl k l - ⅀ i j < n, L i k * R i j * L j l)
    (hz : ∀ k, z k = ⅀ j < n, L j k * d j) (hv : ∀ i, v i = ⅀ k < n, L i k * z k) :
    ⅀ i j < n, (⅀ k < n, L i k * L j k) * (d i * d j) ≤ 2 * (⅀ i < n, v i * d i) - ⅀ i j < n, R i j * (v i * v j) := by
  have h1 : ⅀ i j < n, (⅀ k < n, L i k * L j k) * (d i * d j) = ⅀ k < n, z k * z k := by
    simp only [hz]; /-> ⊢ … = ∑ x ∈ range n, (∑ j ∈ range n, L j x * d j) * ∑ j ∈ range n, L j x * d j -/ sring
  have h2 : ⅀ i < n, v i * d i = ⅀ k < n, z k * ⅀ j < n, L j k * d j := by
    simp only [hv]; /-> ⊢ ∑ x ∈ range n, (∑ k ∈ range n, L x k * z k) * d x = ∑ k ∈ range n, z k * ∑ j ∈ range n, L j k * d j -/ sring
  have h3 : ⅀ i j < n, R i j * (v i * v j) = ⅀ k l < n, z k * (⅀ i j < n, L i k * R i j * L j l) * z l := by
    simp only [hv, sum_mul_sum]
    --> ⊢ ∑ x ∈ range n, ∑ x_1 ∈ range n, R x x_1 * ∑ i ∈ range n, ∑ j ∈ range n, L x i * z i * (L x_1 j * z j) = …
    simp only [mul_sum, sum_mul]
    --> ⊢ ∑ x ∈ range n, ∑ x_1 ∈ range n, ∑ x_2 ∈ range n, ∑ i ∈ range n, R x x_1 * (L x x_2 * z x_2 * (L x_1 i * z i)) = ∑ x ∈ range n, ∑ x_1 ∈ range n, ∑ x_2 ∈ range n, ∑ i ∈ range n, z x * (L x_2 x * R x_2 i * L i x_1) * z x_1
    have c4 (f : ℕ → ℕ → ℕ → ℕ → ℝ) : ⅀ i j k l < n, f i j k l = ⅀ k l i j < n, f i j k l :=
      (rcongr fun i _ => sum_comm).trans (sum_comm.trans (rcongr fun k _ => (rcongr fun i _ => sum_comm).trans sum_comm))
    refine (c4 _).trans ?_
    --> ⊢ ∑ k ∈ range n, ∑ l ∈ range n, ∑ i ∈ range n, ∑ j ∈ range n, R i j * (L i k * z k * (L j l * z l)) = …
    exact rcongr fun _ _ => rcongr fun _ _ => rcongr fun _ _ => rcongr fun _ _ => by ring
  have h4 : ⅀ k l < n, z k * dl k l * z l = ⅀ k < n, z k * z k :=
    rcongr fun k hk => by simp only [mul_assoc]; /-> k : ℕ;  hk : k < n  ⊢ ∑ x ∈ range n, z k * (dl k x * z x) = z k * z k -/ rw [← mul_sum, sum_dl hk]
  have h5 := h z
  simp only [← hz] at h2
  --> h2 : ∑ i ∈ range n, v i * d i = ∑ x ∈ range n, z x * z x
  simp only [mul_sub, sub_mul, sum_sub_distrib] at h5
  rw [h4] at h5
  --> h5 : 0 ≤ ∑ k ∈ range n, z k * z k - …
  rw [h1, h2, h3]
  --> ⊢ ∑ k ∈ range n, z k * z k ≤ 2 * ∑ x ∈ range n, z x * z x - ∑ k ∈ range n, ∑ l ∈ range n, (z k * ∑ i ∈ range n, ∑ j ∈ range n, L i k * R i j * L j l) * z l
  linear_combination h5

theorem sum_from {k n : ℕ} (hk : k ≤ n) (f : ℕ → ℝ) (h : ∀ j < k, f j = 0) : ⅀ j < (n - k), f (k + j) = ⅀ j < n, f j := by
  obtain ⟨m, rfl⟩ := Nat.exists_eq_add_of_le hk
  --> m : ℕ;  hk : k ≤ k + m  ⊢ ∑ j ∈ range (k + m - k), f (k + j) = ∑ j ∈ range (k + m), f j
  rw [sum_range_add, Nat.add_sub_cancel_left, sum_eq_zero (s := range k) fun j hj => h j (mem_range.1 hj), zero_add]

end
end

-- Module TwoP
section
section
open QM Numerics Finset Real MeasureTheory
set_option maxHeartbeats 200000

noncomputable def Rop : Mt →ₗ[ℝ] Mt := kerOp (prB nP) fun i j k l => Rg i k j l
noncomputable def Wop : Mt →ₗ[ℝ] Mt := kerOp (dtB nO) wW
noncomputable def Xop : Mt →ₗ[ℝ] Mt := kerOp (dtB nO) xR
noncomputable def UU (X : Mt) : Mt := fun p q => apG (fU p) fun i => apG (fU q) fun j => X i j
noncomputable def Ue (p i : ℕ) : ℝ := if i < nG then fU p i else 0
noncomputable def Ou (p q : ℕ) : Mt := fun i j => Ue p i * Ue q j
noncomputable def Vv (v : Mt) : Mt := ∑ q ∈ range nO, ∑ p ∈ range q, v p q • (Ou p q - Ou q p)

theorem Rop_symm (x y : Mt) : prB nP x (Rop y) = prB nP y (Rop x) :=
  prB_ker_symm nP (fun p q r s => (Rg_swap _ _ _ _).trans (Rg_swap' _ _ _ _)) x y
theorem Wop_symm (x y : Mt) : dtB nO x (Wop y) = dtB nO y (Wop x) := dtB_ker_symm nO wW_symm x y
theorem dtB_comm (n) (x y : Mt) : dtB n x y = dtB n y x := by simp only [dtB_eq, mul_comm]

theorem Ue_sum (hd : Dims.Facts) (p) (x : ℕ → ℝ) : ⅀ i < nP, Ue p i * x i = apG (fU p) x := by
  rw [rcut hd.1.2.2.1 fun i _ hi => by simp [Ue, not_lt.2 hi]]
  --> ⊢ ∑ i ∈ range nG, Ue p i * x i = apG (fU p) x
  exact rcongr fun i hi => by simp [Ue, hi]

theorem prB_Ou (hd : Dims.Facts) (p q) (X : Mt) : prB nP (Ou p q) X = UU X p q := by
  simp only [prB_eq, UU, ← Ue_sum hd, Ou, mul_sum, mul_assoc]

theorem UU_alt {X : Mt} (h : Alt2 X) : Alt2 (UU X) := fun p q => by
  --> ⊢ UU X p q = -UU X q p
  unfold UU
  --> ⊢ (apG (fU p) fun i => apG (fU q) fun j => X i j) = -apG (fU q) fun i => apG (fU p) fun j => X i j
  rw [apG_comm]
  --> ⊢ (apG (fU q) fun j => apG (fU p) fun i => X i j) = -apG (fU q) fun i => apG (fU p) fun j => X i j
  simp only [apG, ← sum_neg_distrib, ← mul_neg, ← h _ _]

theorem Ou_Rop (hd : Dims.Facts) (p q r s) : prB nP (Ou p q) (Rop (Ou r s)) = Phi (fU p) (fU r) (fU q) (fU s) := by
  rw [prB_Ou hd]
  --> ⊢ UU (Rop (Ou r s)) p q = Phi (fU p) (fU r) (fU q) (fU s)
  unfold UU Phi
  --> ⊢ (apG (fU p) fun i => apG (fU q) fun j => Rop (Ou r s) i j) = apG (fU p) fun i => apG (fU r) fun j => apG (fU q) fun k => apG (fU s) fun l => Rg i j k l
  refine apG_congr _ fun i _ => ?_
  --> i : ℕ;  x✝ : i < nG  ⊢ (apG (fU q) fun j => Rop (Ou r s) i j) = …
  rw [apG_comm (fU r)]
  --> ⊢ … = apG (fU q) fun j => apG (fU r) fun i_1 => apG (fU s) fun l => Rg i i_1 j l
  refine apG_congr _ fun j _ => ?_
  --> j : ℕ;  x✝ : j < nG  ⊢ Rop (Ou r s) i j = apG (fU r) fun i_1 => apG (fU s) fun l => Rg i i_1 j l
  rw [Rop, kerOp_eq, prB_comm, prB_Ou hd]; /-> ⊢ UU (fun k l => Rg i k j l) r s = apG (fU r) fun i_1 => apG (fU s) fun l => Rg i i_1 j l -/ rfl

theorem prB_Vv (v X : Mt) : prB nP (Vv v) X = S2 nO fun p q => v p q * prB nP (Ou p q - Ou q p) X := by
  simp only [Vv, S2, map_sum, map_smul, LinearMap.sum_apply, LinearMap.smul_apply, smul_eq_mul]

theorem prB_Vv_alt (hd : Dims.Facts) (v) {X : Mt} (h : Alt2 X) : prB nP (Vv v) X = 2 * dtB nO v (UU X) := by
  rw [prB_Vv, dtB_eq, S2_scal]
  --> ⊢ (S2 nO fun p q => v p q * ((prB nP) (Ou p q - Ou q p)) X) = S2 nO fun p q => 2 * (v p q * UU X p q)
  refine S2_congr fun p q _ _ => ?_
  --> p q : ℕ;  x✝¹ : p < q;  x✝ : q < nO
  --> ⊢ v p q * ((prB nP) (Ou p q - Ou q p)) X = 2 * (v p q * UU X p q)
  rw [map_sub, LinearMap.sub_apply, prB_Ou hd, prB_Ou hd, UU_alt h q p]; /-> ⊢ v p q * (UU X p q - -UU X p q) = 2 * (v p q * UU X p q) -/ ring

theorem Vv_Rop (h : NatH) (hT : Two.Facts) (v) : prB nP (Vv v) (Rop (Vv v)) = 2 * dtB nO v (Xop v) := by
  rw [prB_Vv, Xop, dtB_ker, S2_scal]
  --> ⊢ (S2 nO fun p q => v p q * ((prB nP) (Ou p q - Ou q p)) (Rop (Vv v))) = S2 nO fun p q => 2 * S2 nO fun r s => xR p q r s * (v p q * v r s)
  refine S2_congr fun p q hp hq => ?_
  --> p q : ℕ;  hp : p < q;  hq : q < nO
  --> ⊢ v p q * ((prB nP) (Ou p q - Ou q p)) (Rop (Vv v)) = 2 * S2 nO fun r s => xR p q r s * (v p q * v r s)
  rw [Rop_symm, prB_Vv, S2_scal, S2_scal]
  --> ⊢ (S2 nO fun p_1 q_1 => v p q * (v p_1 q_1 * ((prB nP) (Ou p_1 q_1 - Ou q_1 p_1)) (Rop (Ou p q - Ou q p)))) = S2 nO fun p_1 q_1 => 2 * (xR p q p_1 q_1 * (v p q * v p_1 q_1))
  refine S2_congr fun r s hr hs => ?_
  --> r s : ℕ;  hr : r < s;  hs : s < nO
  --> ⊢ v p q * (v r s * ((prB nP) (Ou r s - Ou s r)) (Rop (Ou p q - Ou q p))) = 2 * (xR p q r s * (v p q * v r s))
  rw [Rop_symm]
  --> ⊢ v p q * (v r s * ((prB nP) (Ou p q - Ou q p)) (Rop (Ou r s - Ou s r))) = 2 * (xR p q r s * (v p q * v r s))
  simp only [map_sub, LinearMap.sub_apply, Ou_Rop h.d]
  --> ⊢ v p q * (v r s * (Phi (fU p) (fU r) (fU q) (fU s) - Phi (fU q) (fU r) (fU p) (fU s) - (Phi (fU p) (fU s) (fU q) (fU r) - Phi (fU q) (fU s) (fU p) (fU r)))) = 2 * (xR p q r s * (v p q * v r s))
  rw [xR, rE_eq h hT (hp.trans hq) (hr.trans hs) hq hs, rE_eq h hT (hp.trans hq) hs hq (hr.trans hs),
    Phi_comm (fU q) (fU r), Phi_comm (fU q) (fU s) (fU p)]
  --> ⊢ v p q * (v r s * (Phi (fU p) (fU r) (fU q) (fU s) - Phi (fU p) (fU s) (fU q) (fU r) - (Phi (fU p) (fU s) (fU q) (fU r) - Phi (fU p) (fU r) (fU q) (fU s)))) = 2 * ((Phi (fU p) (fU r) (fU q) (fU s) - Phi (fU p) (fU s) (fU q) (fU r)) * (v p q * v r s))
  ring

theorem xR_symm (h : NatH) (hT : Two.Facts) {p q r s} (hp : p < nO) (hq : q < nO) (hr : r < nO) (hs : s < nO) :
    xR p q r s = xR r s p q := by
  unfold xR
  --> ⊢ rE p r q s - rE p s q r = rE r p s q - rE r q s p
  rw [rE_eq h hT hp hr hq hs, rE_eq h hT hp hs hq hr, rE_eq h hT hr hp hs hq, rE_eq h hT hr hq hs hp]
  --> ⊢ Phi (fU p) (fU r) (fU q) (fU s) - Phi (fU p) (fU s) (fU q) (fU r) = Phi (fU r) (fU p) (fU s) (fU q) - Phi (fU r) (fU q) (fU s) (fU p)
  exact congrArg₂ (· - ·) ((Phi_swap _ _ _ _).trans (Phi_swap' _ _ _ _))
    ((Phi_comm _ _ _ _).trans ((Phi_swap _ _ _ _).trans (Phi_swap' _ _ _ _)))

theorem xR_odd (h : NatH) (hT : Two.Facts) {p q r s} (hp : p < nO) (hq : q < nO) (hr : r < nO) (hs : s < nO)
    (ho : (fpar p + fpar q + fpar r + fpar s) % 2 = 1) : xR p q r s = 0 := by
  have P : ∀ {p}, p < nO → HasPar (fU p) (fpar p) := fun {p} hp => by
    --> hp✝ : p✝ < nO;  ho : (fpar p✝ + fpar q + fpar r + fpar s) % 2 = 1  ⊢ HasPar (fU p) (fpar p)
    have := Fam_par h hT 2 (by norm_num) p (by simpa [rDim] using hp)
    --> this : HasPar (Fam 2 p) (rPar 2 p)
    have e : rPar 2 p = fpar p := by simp [rPar]
    rwa [e] at this
  unfold xR
  --> ⊢ rE p r q s - rE p s q r = 0
  rw [rE_eq h hT hp hr hq hs, rE_eq h hT hp hs hq hr, Phi_odd h (P hp) (P hr) (P hq) (P hs) (by omega),
    Phi_odd h (P hp) (P hs) (P hq) (P hr) (by omega), sub_self]

theorem xMt_eq {g k l} (hk : k ≤ l) (hl : l < bs g) :
    xMt g k l = ⅀ i j < (bs g), wLt g i l * xRt g i j * wLt g j k := by
  unfold xMt
  --> ⊢ (if k ≤ l then ∑ i ∈ range (bs g - l), xLT g l (l + i) * xRL g k (l + i) else 0) = …
  rw [if_pos hk]
  --> ⊢ ∑ i ∈ range (bs g - l), xLT g l (l + i) * xRL g k (l + i) = ∑ i ∈ range (bs g), ∑ j ∈ range (bs g), wLt g i l * xRt g i j * wLt g j k
  unfold xLT
  --> ⊢ ∑ i ∈ range (bs g - l), wLt g (l + i) l * xRL g k (l + i) = …
  rw [sum_from hl.le (fun i => wLt g i l * xRL g k i) fun j hj => by rw [wLt_zero hj, zero_mul]]
  --> ⊢ ∑ j ∈ range (bs g), wLt g j l * xRL g k j = …
  refine rcongr fun i hi => ?_
  --> i : ℕ;  hi : i < bs g
  --> ⊢ wLt g i l * xRL g k i = ∑ j ∈ range (bs g), wLt g i l * xRt g i j * wLt g j k
  simp only [mul_assoc, ← mul_sum]
  --> ⊢ wLt g i l * xRL g k i = wLt g i l * ∑ i_1 ∈ range (bs g), xRt g i i_1 * wLt g i_1 k
  by_cases c : i < l
  --> c : i < l
  · rw [wLt_zero c, zero_mul, zero_mul]
  --> c : ¬i < l
  · unfold xRL xLT
    --> ⊢ (wLt g i l * if k ≤ i ∧ i < bs g then ∑ j ∈ range (bs g - k), xRt g i (k + j) * wLt g (k + j) k else 0) = …
    rw [if_pos ⟨by omega, hi⟩, sum_from (hk.trans hl.le) (fun j => xRt g i j * wLt g j k) fun j hj => by
      --> j : ℕ;  hj : j < k  ⊢ xRt g i j * wLt g j k = 0
      rw [wLt_zero hj, mul_zero]]

theorem x_psd (h : NatH) (hT : Two.Facts) (hN : TwoN.Facts) {g} (hg : g < 2) :
    psd (bs g) fun k l => dl k l - ⅀ i j < (bs g), wLt g i k * xRt g i j * wLt g j l := by
  have P : psd (bs g) fun k l => dl k l - xMt g (min k l) (max k l) := by
    interval_cases g
    --> hg : 0 < 2  ⊢ psd (bs 0) fun k l => dl k l - xMt 0 (min k l) (max k l)
    exacts [hN.2.1, hN.2.2.1]
  refine psd_congr P fun k hk l hl => ?_
  --> k : ℕ;  hk : k < bs g;  l : ℕ;  hl : l < bs g  ⊢ dl k l - xMt g (min k l) (max k l) = …
  rcases le_total l k with c | c
  --> c : l ≤ k
  · rw [min_eq_right c, max_eq_left c, xMt_eq c hk]
  --> c : k ≤ l
  · rw [min_eq_left c, max_eq_right c, xMt_eq c hl, sum_comm]
    --> ⊢ dl k l - ∑ y ∈ range (bs g), ∑ x ∈ range (bs g), wLt g x l * xRt g x y * wLt g y k = …
    refine congrArg _ (rcongr fun i hi => rcongr fun j hj => ?_)
    --> i : ℕ;  hi : i < bs g;  j : ℕ;  hj : j < bs g
    --> ⊢ wLt g j l * xRt g j i * wLt g i k = wLt g i k * xRt g i j * wLt g j l
    obtain ⟨a, b, -⟩ := h.d.2.2.1 g hg i hi
    --> a : bp g i < bq g i;  b : bq g i < nO
    obtain ⟨a', b', -⟩ := h.d.2.2.1 g hg j hj
    --> a' : bp g j < bq g j;  b' : bq g j < nO
    have : xRt g j i = xRt g i j := by
      unfold xRt
      --> ⊢ (if j < bs g ∧ i < bs g then xR (bp g j) (bq g j) (bp g i) (bq g i) + xeta * dl j i else 0) = if i < bs g ∧ j < bs g then xR (bp g i) (bq g i) (bp g j) (bq g j) + xeta * dl i j else 0
      rw [if_pos ⟨hj, hi⟩, if_pos ⟨hi, hj⟩, dl_comm, xR_symm h hT (a'.trans b') b' (a.trans b) b]
    rw [this]; /-> ⊢ wLt g j l * xRt g i j * wLt g i k = wLt g i k * xRt g i j * wLt g j l -/ ring

theorem x_low (h : NatH) (hT : Two.Facts) (hN : TwoN.Facts) (d : Mt) :
    ∃ v, dtB nO d (Wop d) ≤ 2 * dtB nO v d - dtB nO v (Xop v) - xeta * dtB nO v v := by
  obtain ⟨vb, hv⟩ : ∃ vb : Mt, ∀ g i, vb g i = ⅀ k < (bs g), wLt g i k * ⅀ j < (bs g), wLt g j k * d (bp g j) (bq g j) :=
    ⟨_, fun _ _ => rfl⟩
  refine ⟨fun p q => vb (bsg p q) (bpos p q), ?_⟩
  --> ⊢ ((dtB nO) d) (Wop d) ≤ 2 * ((dtB nO) fun p q => vb (bsg p q) (bpos p q)) d - ((dtB nO) fun p q => vb (bsg p q) (bpos p q)) (Xop fun p q => vb (bsg p q) (bpos p q)) - xeta * ((dtB nO) fun p q => vb (bsg p q) (bpos p q)) fun p q => vb (bsg p q) (bpos p q)
  have D := h.d.2.2.1
  --> D : ∀ g < 2, ∀ i < bs g, bp g i < bq g i ∧ bq g i < nO ∧ bsg (bp g i) (bq g i) = g ∧ bpos (bp g i) (bq g i) = i
  rw [Wop, Xop, dtB_ker, dtB_ker, dtB_eq, dtB_eq, S22_blocks h.d, S22_blocks h.d, S2_blocks h.d, S2_blocks h.d,
    mul_sum, mul_sum, ← sum_sub_distrib, ← sum_sub_distrib]
  · refine rle fun g hg => ?_
    --> g : ℕ;  hg : g < 2  ⊢ (long)
    have B := blk_low (d := fun j => d (bp g j) (bq g j)) (x_psd h hT hN hg) (fun _ => rfl) (hv g)
    --> B : ∑ i ∈ range (bs g), ∑ j ∈ range (bs g), (∑ k ∈ range (bs g), wLt g i k * wLt g j k) * (d (bp g i) (bq g i) * d (bp g j) (bq g j)) ≤ 2 * ∑ i ∈ range (bs g), vb g i * d (bp g i) (bq g i) - ∑ i ∈ range (bs g), ∑ j ∈ range (bs g), xRt g i j * (vb g i * vb g j)
    --> ⊢ (long)
    refine le_trans (le_of_eq ?_) (B.trans (le_of_eq ?_))
    --> ⊢ ∑ i ∈ range (bs g), ∑ j ∈ range (bs g), wW (bp g i) (bq g i) (bp g j) (bq g j) * (d (bp g i) (bq g i) * d (bp g j) (bq g j)) = ∑ i ∈ range (bs g), ∑ j ∈ range (bs g), (∑ k ∈ range (bs g), wLt g i k * wLt g j k) * (d (bp g i) (bq g i) * d (bp g j) (bq g j))
    · refine rcongr fun i hi => rcongr fun j hj => ?_
      --> i : ℕ;  hi : i < bs g;  j : ℕ;  hj : j < bs g
      --> ⊢ wW (bp g i) (bq g i) (bp g j) (bq g j) * (d (bp g i) (bq g i) * d (bp g j) (bq g j)) = (∑ k ∈ range (bs g), wLt g i k * wLt g j k) * (d (bp g i) (bq g i) * d (bp g j) (bq g j))
      obtain ⟨-, -, a, b⟩ := D g hg i hi
      --> a : bsg (bp g i) (bq g i) = g;  b : bpos (bp g i) (bq g i) = i
      obtain ⟨-, -, a', b'⟩ := D g hg j hj
      --> a' : bsg (bp g j) (bq g j) = g;  b' : bpos (bp g j) (bq g j) = j
      rw [wW, a, b, a', b', if_pos rfl, wWb_eq hi hj]
    · rw [sub_sub]
      refine congrArg₂ (· - ·) (congrArg _ (rcongr fun i hi => ?_)) ?_
      --> i : ℕ;  hi : i < bs g
      --> ⊢ vb g i * d (bp g i) (bq g i) = vb (bsg (bp g i) (bq g i)) (bpos (bp g i) (bq g i)) * d (bp g i) (bq g i)
      · obtain ⟨-, -, a, b⟩ := D g hg i hi
        --> a : bsg (bp g i) (bq g i) = g;  b : bpos (bp g i) (bq g i) = i
        rw [a, b]
      --> ⊢ ∑ i ∈ range (bs g), ∑ j ∈ range (bs g), xRt g i j * (vb g i * vb g j) = ∑ i ∈ range (bs g), ∑ j ∈ range (bs g), xR (bp g i) (bq g i) (bp g j) (bq g j) * (vb (bsg (bp g i) (bq g i)) (bpos (bp g i) (bq g i)) * vb (bsg (bp g j) (bq g j)) (bpos (bp g j) (bq g j))) + xeta * ∑ i ∈ range (bs g), vb (bsg (bp g i) (bq g i)) (bpos (bp g i) (bq g i)) * vb (bsg (bp g i) (bq g i)) (bpos (bp g i) (bq g i))
      · rw [mul_sum, ← sum_add_distrib]
        --> ⊢ … = ∑ x ∈ range (bs g), (∑ j ∈ range (bs g), xR (bp g x) (bq g x) (bp g j) (bq g j) * (vb (bsg (bp g x) (bq g x)) (bpos (bp g x) (bq g x)) * …) + xeta * (vb (bsg (bp g x) (bq g x)) (bpos (bp g x) (bq g x)) * vb (bsg (bp g x) (bq g x)) (bpos (bp g x) (bq g x))))
        refine rcongr fun i hi => ?_
        --> i : ℕ;  hi : i < bs g
        --> ⊢ … = ∑ j ∈ range (bs g), xR (bp g i) (bq g i) (bp g j) (bq g j) * (vb (bsg (bp g i) (bq g i)) (bpos (bp g i) (bq g i)) * …) + xeta * (vb (bsg (bp g i) (bq g i)) (bpos (bp g i) (bq g i)) * vb (bsg (bp g i) (bq g i)) (bpos (bp g i) (bq g i)))
        obtain ⟨-, -, a, b⟩ := D g hg i hi
        --> a : bsg (bp g i) (bq g i) = g;  b : bpos (bp g i) (bq g i) = i
        rw [a, b, ← sum_dl hi fun j => xeta * (vb g i * vb g j), ← sum_add_distrib]
        --> ⊢ … = ∑ x ∈ range (bs g), (xR (bp g i) (bq g i) (bp g x) (bq g x) * (vb g i * vb (bsg (bp g x) (bq g x)) (bpos (bp g x) (bq g x))) + dl i x * (xeta * (vb g i * vb g x)))
        refine rcongr fun j hj => ?_
        --> j : ℕ;  hj : j < bs g
        --> ⊢ xRt g i j * (vb g i * vb g j) = xR (bp g i) (bq g i) (bp g j) (bq g j) * (vb g i * vb (bsg (bp g j) (bq g j)) (bpos (bp g j) (bq g j))) + dl i j * (xeta * (vb g i * vb g j))
        obtain ⟨-, -, a', b'⟩ := D g hg j hj
        --> a' : bsg (bp g j) (bq g j) = g;  b' : bpos (bp g j) (bq g j) = j
        rw [a', b', xRt, if_pos ⟨hi, hj⟩]; /-> ⊢ (… + xeta * dl i j) * (vb g i * vb g j) = xR (bp g i) (bq g i) (bp g j) (bq g j) * (vb g i * vb g j) + dl i j * (xeta * (vb g i * vb g j)) -/ ring
  --> ⊢ ∀ g < 2, ∀ i < bs g, ∀ j < bs (1 - g), xR (bp g i) (bq g i) (bp (1 - g) j) (bq (1 - g) j) * (vb (bsg (bp g i) (bq g i)) (bpos (bp g i) (bq g i)) * vb (bsg (bp (1 - g) j) (bq (1 - g) j)) (bpos (bp (1 - g) j) (bq (1 - g) j))) = 0
  · intro g hg i hi j hj
    --> g : ℕ;  hg : g < 2;  i : ℕ;  hi : i < bs g;  j : ℕ;  hj : j < bs (1 - g)
    obtain ⟨a, b, -⟩ := D g hg i hi
    --> a : bp g i < bq g i;  b : bq g i < nO
    obtain ⟨a', b', -⟩ := D (1 - g) (by omega) j hj
    --> a' : bp (1 - g) j < bq (1 - g) j;  b' : bq (1 - g) j < nO
    have e1 := hN.1 g hg i hi
    --> e1 : (fpar (bp g i) + fpar (bq g i)) % 2 = g
    have e2 := hN.1 (1 - g) (by omega) j hj
    --> e2 : (fpar (bp (1 - g) j) + fpar (bq (1 - g) j)) % 2 = 1 - g
    rw [xR_odd h hT (a.trans b) b (a'.trans b') b' (by omega), zero_mul]
  --> ⊢ ∀ g < 2, ∀ i < bs g, ∀ j < bs (1 - g), wW (bp g i) (bq g i) (bp (1 - g) j) (bq (1 - g) j) * (d (bp g i) (bq g i) * d (bp (1 - g) j) (bq (1 - g) j)) = 0
  · intro g hg i hi j hj
    --> g : ℕ;  hg : g < 2;  i : ℕ;  hi : i < bs g;  j : ℕ;  hj : j < bs (1 - g)
    obtain ⟨-, -, a, -⟩ := D g hg i hi
    --> a : bsg (bp g i) (bq g i) = g
    obtain ⟨-, -, a', -⟩ := D (1 - g) (by omega) j hj
    --> a' : bsg (bp (1 - g) j) (bq (1 - g) j) = 1 - g
    rw [wW, if_neg (by omega), zero_mul]

noncomputable def dK (s : ℕ) : Mt := UU (Kx s) - xK2 s

theorem dK_le (h : NatH) {s} (hs : s < 6) (p q) : |dK s p q| ≤ xu p * (xu q * kErr s) := by
  have A : ∀ (p) (x : ℕ → ℝ) (c), (∀ i < nG, |x i| ≤ c) → |apG (fU p) x| ≤ xu p * c := fun p x c hx => by
    --> x : ℕ → ℝ;  c : ℝ;  hx : ∀ i < nG, |x i| ≤ c  ⊢ |apG (fU p) x| ≤ xu p * c
    unfold apG xu
    --> ⊢ |∑ i ∈ range nG, fU p i * x i| ≤ (∑ i ∈ range nG, |fU p i|) * c
    rw [sum_mul]
    --> ⊢ |∑ i ∈ range nG, fU p i * x i| ≤ ∑ i ∈ range nG, |fU p i| * c
    refine (abs_sum_le_sum_abs _ _).trans (rle fun i hi => ?_)
    --> i : ℕ;  hi : i < nG  ⊢ |fU p i * x i| ≤ |fU p i| * c
    rw [abs_mul]; /-> ⊢ |fU p i| * |x i| ≤ |fU p i| * c -/ exact mul_le_mul_of_nonneg_left (hx i hi) (abs_nonneg _)
  have : dK s p q = apG (fU p) fun i => apG (fU q) fun j => Kx s i j - kK s i j := by
    simp only [dK, Pi.sub_apply, UU, apG, xK2, xK1, mul_sub, sum_sub_distrib]
  rw [this]
  --> ⊢ |apG (fU p) fun i => apG (fU q) fun j => Kx s i j - kK s i j| ≤ xu p * (xu q * kErr s)
  exact A _ _ _ fun i hi => A _ _ _ fun j hj => nat_K h hs hi hj

theorem Rop_kB (s) : Rop (kB s) = Kx s := by
  funext i j
  --> i j : ℕ  ⊢ Rop (kB s) i j = Kx s i j
  rw [Rop, kerOp_eq, prB_comm, prB_eq]; /-> ⊢ ∑ i_1 ∈ range nP, ∑ j_1 ∈ range nP, kB s i_1 j_1 * Rg i i_1 j j_1 = Kx s i j -/ rfl

theorem prB_kB (h : NatH) {e} (he : IsFrame e) {w : Config 2 → ℝ} (hw : Test w) (hP : Pauli 2 w) {s} (hs : s < 6) :
    prB nP (kB s) (xx (fun i => (gP i).f) w) = 2 * dtB nP (xX0 s) (xx e w) := by
  have E : ∀ i < nP, ∀ y, (gP i).f y = ⅀ p < nP, fC i p * e p y := fun i hi y => by
    --> i : ℕ;  hi : i < nP;  y : Space  ⊢ (gP i).f y = ∑ p ∈ range nP, fC i p * e p y
    rw [he.exp i (h.lt hi), rcut h.d.1.2.2.2 fun j _ hj => by rw [fC_zero hi hj, zero_mul]]
  have A : ∀ p q, xX0 s q p = -xX0 s p q := fun p q => by
    --> p q : ℕ  ⊢ xX0 s q p = -xX0 s p q
    simp only [xX0, xBC, mul_sum, ← sum_neg_distrib]
    --> ⊢ ∑ i ∈ range nP, ∑ i_1 ∈ range nP, xCT q i * (kB s i i_1 * xCT p i_1) = ∑ x ∈ range nP, ∑ x_1 ∈ range nP, -(xCT p x * (kB s x x_1 * xCT q x_1))
    rw [sum_comm]
    --> ⊢ ∑ y ∈ range nP, ∑ x ∈ range nP, xCT q x * (kB s x y * xCT p y) = …
    exact rcongr fun i hi => rcongr fun j hj => by rw [kB_alt h hs hj hi]; /-> i : ℕ;  hi : i < nP;  j : ℕ;  hj : j < nP  ⊢ xCT q j * (-kB s i j * xCT p i) = -(xCT p i * (kB s i j * xCT q j)) -/ ring
  have : prB nP (kB s) (xx (fun i => (gP i).f) w) = ⅀ p q < nP, xX0 s p q * xx e w p q := by
    rw [prB_eq, rcongr fun i hi => rcongr fun j hj => congrArg (kB s i j * ·)
      (xx_lin (g := fun i => (gP i).f) hw he.rapid (E i hi) (E j hj))]
    --> ⊢ ∑ i ∈ range nP, ∑ i_1 ∈ range nP, kB s i i_1 * ∑ p ∈ range nP, fC i p * ∑ q ∈ range nP, fC i_1 q * xx e w p q = …
    generalize xx e w = f
    --> f : ℕ → ℕ → ℝ
    --> ⊢ ∑ i ∈ range nP, ∑ i_1 ∈ range nP, kB s i i_1 * ∑ p ∈ range nP, fC i p * ∑ q ∈ range nP, fC i_1 q * f p q = ∑ p ∈ range nP, ∑ q ∈ range nP, xX0 s p q * f p q
    simp only [xX0, xBC, xCT, mul_sum, sum_mul]
    --> ⊢ ∑ x ∈ range nP, ∑ x_1 ∈ range nP, ∑ x_2 ∈ range nP, ∑ i ∈ range nP, kB s x x_1 * (fC x x_2 * (fC x_1 i * f x_2 i)) = ∑ x ∈ range nP, ∑ x_1 ∈ range nP, ∑ x_2 ∈ range nP, ∑ i ∈ range nP, fC x_2 x * (kB s x_2 i * fC i x_1) * f x x_1
    rw [rcongr fun i _ => sum_comm, sum_comm]
    --> ⊢ ∑ y ∈ range nP, ∑ x ∈ range nP, ∑ x_1 ∈ range nP, ∑ i ∈ range nP, kB s x x_1 * (fC x y * (fC x_1 i * f y i)) = …
    refine rcongr fun p _ => ?_
    --> p : ℕ;  x✝ : p < nP
    --> ⊢ ∑ x ∈ range nP, ∑ x_1 ∈ range nP, ∑ i ∈ range nP, kB s x x_1 * (fC x p * (fC x_1 i * f p i)) = ∑ x ∈ range nP, ∑ x_1 ∈ range nP, ∑ i ∈ range nP, fC x_1 p * (kB s x_1 i * fC i x) * f p x
    rw [rcongr fun i _ => sum_comm, sum_comm]
    --> ⊢ ∑ y ∈ range nP, ∑ x ∈ range nP, ∑ x_1 ∈ range nP, kB s x x_1 * (fC x p * (fC x_1 y * f p y)) = …
    exact rcongr fun q _ => rcongr fun i _ => rcongr fun j _ => by ring
  rw [this, split11 (xx_alt hP e), dtB_eq, S2_scal]
  --> ⊢ (S2 nP fun i j => (xX0 s i j - xX0 s j i) * xx e w i j) = S2 nP fun p q => 2 * (xX0 s p q * xx e w p q)
  exact S2_congr fun p q _ _ => by rw [A p q]; /-> p q : ℕ;  x✝¹ : p < q;  x✝ : q < nP  ⊢ (xX0 s p q - -xX0 s p q) * xx e w p q = 2 * (xX0 s p q * xx e w p q) -/ ring

theorem xWK_eq (s) {p q} (h : p < q) : xWK s p q = Wop (xK2 s) p q := by
  rw [xWK, if_pos h, Wop, kerOp_eq, dtB_eq]; /-> ⊢ ∑ t ∈ range nO, ∑ r ∈ range t, wW p q r t * xK2 s r t = S2 nO fun i j => wW p q i j * xK2 s i j -/ rfl

theorem xeta_pos : 0 < xeta := by unfold xeta; /-> ⊢ 0 < 15e-5 -/ norm_num

noncomputable def xCC (s t : ℕ) : ℝ :=
  2⁻¹ * prB nP (kB s) (Rop (kB t)) - dtB nO (xK2 s) (Wop (xK2 t)) + xeta⁻¹ * dtB nO (dK s) (dK t)

theorem xCC_le (h : NatH) : ⅀ s < 6, xCC s s ≤ xcost := by
  have a : ⅀ s < 6, 2⁻¹ * prB nP (kB s) (Rop (kB s)) ≤ kCost := by
    refine le_trans (le_of_eq ?_) (nat_cost h)
    --> ⊢ … = 2⁻¹ * ∑ i ∈ range nP, ∑ j ∈ range nP, ∑ k ∈ range nP, ∑ l ∈ range nP, Gam i j k l * Rg i k j l
    rw [← mul_sum]
    --> ⊢ 2⁻¹ * ∑ i ∈ range 6, ((prB nP) (kB i)) (Rop (kB i)) = …
    refine congrArg _ ?_
    --> ⊢ ∑ i ∈ range 6, ((prB nP) (kB i)) (Rop (kB i)) = ∑ i ∈ range nP, ∑ j ∈ range nP, ∑ k ∈ range nP, ∑ l ∈ range nP, Gam i j k l * Rg i k j l
    simp only [Rop_kB, prB_eq, Kx, Gam, mul_sum, sum_mul]
    --> ⊢ ∑ x ∈ range 6, ∑ x_1 ∈ range nP, ∑ j ∈ range nP, ∑ x_2 ∈ range nP, ∑ i ∈ range nP, kB x x_1 j * (kB x x_2 i * Rg x_1 x_2 j i) = ∑ x ∈ range nP, ∑ x_1 ∈ range nP, ∑ x_2 ∈ range nP, ∑ l ∈ range nP, ∑ i ∈ range 6, kB i x x_1 * kB i x_2 l * Rg x x_2 x_1 l
    iterate 4 rw [sum_comm]; refine rcongr fun _ _ => ?_
    --> x✝⁷ : ℕ;  x✝⁶ : x✝⁷ < nP;  x✝⁵ : ℕ;  x✝⁴ : x✝⁵ < nP;  x✝³ : ℕ;  x✝² : x✝³ < nP;  x✝¹ : ℕ
    --> x✝ : x✝¹ < nP
    --> ⊢ ∑ x ∈ range 6, kB x x✝⁷ x✝⁵ * (kB x x✝³ x✝¹ * Rg x✝⁷ x✝³ x✝⁵ x✝¹) = ∑ i ∈ range 6, kB i x✝⁷ x✝⁵ * kB i x✝³ x✝¹ * Rg x✝⁷ x✝³ x✝⁵ x✝¹
    exact rcongr fun _ _ => by ring
  have b : ⅀ s < 6, (xCC s s - 2⁻¹ * prB nP (kB s) (Rop (kB s))) ≤ ⅀ s < 6, xcs s := by
    refine rle fun s hs => ?_
    --> s : ℕ;  hs : s < 6  ⊢ xCC s s - 2⁻¹ * ((prB nP) (kB s)) (Rop (kB s)) ≤ xcs s
    have e : xcs s = (S2 nO fun p q => (xu p * (xu q * kErr s)) ^ 2) / xeta - S2 nO fun p q => xK2 s p q * xWK s p q := rfl
    have e1 : (S2 nO fun p q => xK2 s p q * xWK s p q) = dtB nO (xK2 s) (Wop (xK2 s)) := by
      rw [dtB_eq]; /-> ⊢ (S2 nO fun p q => xK2 s p q * xWK s p q) = S2 nO fun i j => xK2 s i j * Wop (xK2 s) i j -/ exact S2_congr fun p q hp _ => by rw [xWK_eq s hp]
    have e2 : dtB nO (dK s) (dK s) ≤ S2 nO fun p q => (xu p * (xu q * kErr s)) ^ 2 := by
      rw [dtB_eq]
      --> ⊢ (S2 nO fun i j => dK s i j * dK s i j) ≤ S2 nO fun p q => (xu p * (xu q * kErr s)) ^ 2
      refine rle fun q _ => rle fun p _ => ?_
      --> q : ℕ;  x✝¹ : q < nO;  p : ℕ;  x✝ : p < q
      --> ⊢ (fun i j => dK s i j * dK s i j) p q ≤ (fun p q => (xu p * (xu q * kErr s)) ^ 2) p q
      show dK s p q * dK s p q ≤ _
      --> ⊢ dK s p q * dK s p q ≤ (fun p q => (xu p * (xu q * kErr s)) ^ 2) p q
      rw [← sq, ← sq_abs]
      --> ⊢ |dK s p q| ^ 2 ≤ (fun p q => (xu p * (xu q * kErr s)) ^ 2) p q
      exact pow_le_pow_left₀ (abs_nonneg _) (dK_le h hs p q) 2
    rw [e, e1, xCC]
    --> ⊢ … - ((dtB nO) (xK2 s)) (Wop (xK2 s)) + xeta⁻¹ * ((dtB nO) (dK s)) (dK s) - 2⁻¹ * ((prB nP) (kB s)) (Rop (kB s)) ≤ (S2 nO fun p q => (xu p * (xu q * kErr s)) ^ 2) / xeta - ((dtB nO) (xK2 s)) (Wop (xK2 s))
    linear_combination mul_le_mul_of_nonneg_left e2 (inv_nonneg.2 xeta_pos.le)
  rw [sum_sub_distrib] at b
  --> b : ∑ x ∈ range 6, xCC x x - ∑ x ∈ range 6, 2⁻¹ * ((prB nP) (kB x)) (Rop (kB x)) ≤ ∑ s ∈ range 6, xcs s
  unfold xcost
  --> ⊢ ∑ s ∈ range 6, xCC s s ≤ kCost + ∑ s ∈ range 6, xcs s
  linear_combination a + b

theorem two_body (h : NatH) (hT : Two.Facts) (hN : TwoN.Facts) {e} (he : IsFrame e) : TwoB nO nP e wW xX xcost := by
  refine ⟨xCC, xCC_le h, fun w hw hP l => ?_⟩
  --> w : (Fin 2 → Space) → ℝ;  hw : Test w;  hP : Pauli 2 w;  l : ℕ → ℝ
  --> ⊢ ((S2 nO fun p q => S2 nO fun r s => wW p q r s * (xx e w p q * xx e w r s)) + 2 * ∑ s ∈ range 6, S2 nP fun p q => xX s p q * (l s * xx e w p q)) - ∑ s ∈ range 6, ∑ t ∈ range 6, xCC s t * (l s * l t) ≤ ∫ (y : Fin 2 → Space), 2⁻¹ * ‖y 0 - y 1‖⁻¹ * w y ^ 2
  obtain ⟨B, hB⟩ : ∃ B : Mt, B = ⅀ s < 6, l s • kB s := ⟨_, rfl⟩
  obtain ⟨K, hK⟩ : ∃ B : Mt, B = ⅀ s < 6, l s • xK2 s := ⟨_, rfl⟩
  obtain ⟨D, hD⟩ : ∃ B : Mt, B = ⅀ s < 6, l s • dK s := ⟨_, rfl⟩
  obtain ⟨v, hv⟩ := x_low h hT hN (xx e w - K)
  --> v : Mt
  --> hv : ((dtB nO) (xx e w - K)) (Wop (xx e w - K)) ≤ 2 * ((dtB nO) v) (xx e w - K) - ((dtB nO) v) (Xop v) - xeta * ((dtB nO) v) v
  refine le_trans ?_ (pair_low hw hP (g := fun i => (gP i).f) (fun p => (gP p).rapid) (R := fun i j k l => Rg i k j l)
    (fun i j k l => Pr.eri_eq (gP i) (gP k) (gP j) (gP l)) nP (B + Vv v))
  --> ⊢ … ≤ ((prB nP) (B + Vv v)) (xx (fun i => (gP i).f) w) - 2⁻¹ * ((prB nP) (B + Vv v)) ((kerOp (prB nP) fun i j k l => Rg i k j l) (B + Vv v))
  rw [← Rop, ← dtB_ker, ← Wop]
  --> ⊢ (((dtB nO) (xx e w)) (Wop (xx e w)) + …) - … ≤ … - 2⁻¹ * ((prB nP) (B + Vv v)) (Rop (B + Vv v))
  have e1 : prB nP (Vv v) (xx (fun i => (gP i).f) w) = 2 * dtB nO v (xx e w) := by
    rw [prB_Vv_alt h.d v (xx_alt hP _), dtB_eq, dtB_eq]
    --> ⊢ (2 * S2 nO fun i j => v i j * UU (xx (fun i => (gP i).f) w) i j) = 2 * S2 nO fun i j => v i j * xx e w i j
    refine congrArg _ (S2_congr fun p q hp hq => congrArg _ ?_)
    --> p q : ℕ;  hp : p < q;  hq : q < nO  ⊢ UU (xx (fun i => (gP i).f) w) p q = xx e w p q
    have E : ∀ p < nO, ∀ y, e p y = ⅀ i < nG, fU p i * (gP i).f y := fun p hp y => by
      --> hp✝ : p✝ < q;  hp : p < nO;  y : Space  ⊢ e p y = ∑ i ∈ range nG, fU p i * (gP i).f y
      rw [he.op p hp, ← fU_op h.f _ hp]
    exact (xx_lin (g := e) (e := fun i => (gP i).f) hw (fun p => (gP p).rapid) (E p (hp.trans hq)) (E q hq)).symm
  have e2 : prB nP (Vv v) (Rop B) = 2 * (dtB nO v K + dtB nO v D) := by
    simp only [hB, hK, hD, map_sum, map_smul, smul_eq_mul, ← sum_add_distrib, mul_sum]
    --> ⊢ ∑ x ∈ range 6, l x * ((prB nP) (Vv v)) (Rop (kB x)) = ∑ i ∈ range 6, 2 * (l i * ((dtB nO) v) (xK2 i) + l i * ((dtB nO) v) (dK i))
    refine rcongr fun s hs => ?_
    --> s : ℕ;  hs : s < 6
    --> ⊢ l s * ((prB nP) (Vv v)) (Rop (kB s)) = 2 * (l s * ((dtB nO) v) (xK2 s) + l s * ((dtB nO) v) (dK s))
    rw [Rop_kB, prB_Vv_alt h.d v (Kx_alt h hs), dK, map_sub]; /-> ⊢ l s * (2 * ((dtB nO) v) (UU (Kx s))) = 2 * (l s * ((dtB nO) v) (xK2 s) + l s * (((dtB nO) v) (UU (Kx s)) - ((dtB nO) v) (xK2 s))) -/ ring
  have e3 : 2 * (⅀ s < 6, S2 nP fun p q => xX s p q * (l s * xx e w p q)) =
      prB nP B (xx (fun i => (gP i).f) w) - 2 * dtB nO (xx e w) (Wop K) := by
    simp only [hB, hK, map_sum, map_smul, LinearMap.sum_apply, LinearMap.smul_apply, smul_eq_mul, mul_sum, ← sum_sub_distrib]
    --> ⊢ (∑ i ∈ range 6, 2 * S2 nP fun p q => xX i p q * (l i * xx e w p q)) = ∑ x ∈ range 6, (l x * ((prB nP) (kB x)) (xx (fun i => (gP i).f) w) - 2 * (l x * ((dtB nO) (xx e w)) (Wop (xK2 x))))
    refine rcongr fun s hs => ?_
    --> s : ℕ;  hs : s < 6
    --> ⊢ (2 * S2 nP fun p q => xX s p q * (l s * xx e w p q)) = l s * ((prB nP) (kB s)) (xx (fun i => (gP i).f) w) - 2 * (l s * ((dtB nO) (xx e w)) (Wop (xK2 s)))
    have : dtB nP (xX0 s) (xx e w) = dtB nP (xX s) (xx e w) + dtB nO (xx e w) (Wop (xK2 s)) := by
      rw [dtB_eq, dtB_eq, dtB_eq, ← S2_cut (h.d.1.2.1.trans h.d.1.2.2.1)]
      --> ⊢ (S2 nP fun i j => xX0 s i j * xx e w i j) = (S2 nP fun i j => xX s i j * xx e w i j) + S2 nP fun p q => if q < nO then xx e w p q * Wop (xK2 s) p q else 0
      unfold S2
      --> ⊢ ∑ q ∈ range nP, ∑ p ∈ range q, (fun i j => xX0 s i j * xx e w i j) p q = ∑ q ∈ range nP, ∑ p ∈ range q, (fun i j => xX s i j * xx e w i j) p q + ∑ q ∈ range nP, ∑ p ∈ range q, (fun p q => …) p q
      simp only [← sum_add_distrib]
      --> ⊢ ∑ x ∈ range nP, ∑ x_1 ∈ range x, xX0 s x_1 x * xx e w x_1 x = ∑ x ∈ range nP, ∑ x_1 ∈ range x, (xX s x_1 x * xx e w x_1 x + if x < nO then xx e w x_1 x * Wop (xK2 s) x_1 x else 0)
      refine rcongr fun q _ => rcongr fun p hp => ?_
      --> q : ℕ;  x✝ : q < nP;  p : ℕ;  hp : p < q
      --> ⊢ xX0 s p q * xx e w p q = xX s p q * xx e w p q + if q < nO then xx e w p q * Wop (xK2 s) p q else 0
      rw [xX, xWK_eq s hp]
      --> ⊢ xX0 s p q * xx e w p q = (xX0 s p q - if q < nO then Wop (xK2 s) p q else 0) * xx e w p q + …
      split_ifs <;> ring
    have t : (S2 nP fun p q => xX s p q * (l s * xx e w p q)) = l s * dtB nP (xX s) (xx e w) := by
      rw [dtB_eq, S2_scal]; /-> ⊢ (S2 nP fun p q => xX s p q * (l s * xx e w p q)) = S2 nP fun p q => l s * (xX s p q * xx e w p q) -/ exact S2_congr fun _ _ _ _ => by ring
    rw [prB_kB h he hw hP hs, this, t]; /-> ⊢ 2 * (l s * ((dtB nP) (xX s)) (xx e w)) = l s * (2 * (((dtB nP) (xX s)) (xx e w) + ((dtB nO) (xx e w)) (Wop (xK2 s)))) - … -/ ring
  have e4 : ⅀ s t < 6, xCC s t * (l s * l t) = 2⁻¹ * prB nP B (Rop B) - dtB nO K (Wop K) + xeta⁻¹ * dtB nO D D := by
    have := bil_sum (dtB nO) LinearMap.id l dK
    --> this : ((dtB nO) (∑ s ∈ range 6, l s • dK s)) (LinearMap.id (∑ s ∈ range 6, l s • dK s)) = ∑ s ∈ range 6, ∑ t ∈ range 6, ((dtB nO) (dK s)) (LinearMap.id (dK t)) * (l s * l t)
    simp only [LinearMap.id_apply] at this
    --> this : … (∑ s ∈ range 6, l s • dK s) = ∑ x ∈ range 6, ∑ x_1 ∈ range 6, ((dtB nO) (dK x)) (dK x_1) * (l x * l x_1)
    rw [hB, hK, hD, bil_sum, bil_sum, this]
    --> ⊢ … = 2⁻¹ * ∑ s ∈ range 6, ∑ t ∈ range 6, ((prB nP) (kB s)) (Rop (kB t)) * (l s * l t) - ∑ s ∈ range 6, ∑ t ∈ range 6, ((dtB nO) (xK2 s)) (Wop (xK2 t)) * (l s * l t) + xeta⁻¹ * ∑ x ∈ range 6, ∑ x_1 ∈ range 6, ((dtB nO) (dK x)) (dK x_1) * (l x * l x_1)
    simp only [mul_sum, ← sum_sub_distrib, ← sum_add_distrib]
    --> ⊢ … = ∑ x ∈ range 6, ∑ x_1 ∈ range 6, (2⁻¹ * (((prB nP) (kB x)) (Rop (kB x_1)) * (l x * l x_1)) - ((dtB nO) (xK2 x)) (Wop (xK2 x_1)) * (l x * l x_1) + xeta⁻¹ * (((dtB nO) (dK x)) (dK x_1) * (l x * l x_1)))
    exact rcongr fun _ _ => rcongr fun _ _ => by rw [xCC]; /-> x✝³ : ℕ;  x✝² : x✝³ < 6;  x✝¹ : ℕ;  x✝ : x✝¹ < 6  ⊢ (2⁻¹ * ((prB nP) (kB x✝³)) (Rop (kB x✝¹)) - ((dtB nO) (xK2 x✝³)) (Wop (xK2 x✝¹)) + xeta⁻¹ * ((dtB nO) (dK x✝³)) (dK x✝¹)) * (l x✝³ * l x✝¹) = 2⁻¹ * (((prB nP) (kB x✝³)) (Rop (kB x✝¹)) * (l x✝³ * l x✝¹)) - ((dtB nO) (xK2 x✝³)) (Wop (xK2 x✝¹)) * (l x✝³ * l x✝¹) + xeta⁻¹ * (((dtB nO) (dK x✝³)) (dK x✝¹) * (l x✝³ * l x✝¹)) -/ ring
  have e5 : 0 ≤ dtB nO (xeta • v - D) (xeta • v - D) := by
    rw [dtB_eq]; /-> ⊢ 0 ≤ S2 nO fun i j => (xeta • v - D) i j * (xeta • v - D) i j -/ exact sum_nonneg fun _ _ => sum_nonneg fun _ _ => mul_self_nonneg _
  have e6 := mul_nonneg (inv_nonneg.2 xeta_pos.le) e5
  --> e6 : 0 ≤ xeta⁻¹ * ((dtB nO) (xeta • v - D)) (xeta • v - D)
  have e7 := inv_mul_cancel₀ xeta_pos.ne'
  --> e7 : xeta⁻¹ * xeta = 1
  rw [e3, e4]
  --> ⊢ ((dtB nO) (xx e w)) (Wop (xx e w)) + (((prB nP) B) (xx (fun i => (gP i).f) w) - 2 * ((dtB nO) (xx e w)) (Wop K)) - (2⁻¹ * ((prB nP) B) (Rop B) - ((dtB nO) K) (Wop K) + xeta⁻¹ * ((dtB nO) D) D) ≤ …
  simp only [map_add, map_sub, map_smul, LinearMap.add_apply, LinearMap.sub_apply, LinearMap.smul_apply, smul_eq_mul] at hv e6 ⊢
  --> hv : ((dtB nO) (xx e w)) (Wop (xx e w)) - ((dtB nO) K) (Wop (xx e w)) - (((dtB nO) (xx e w)) (Wop K) - ((dtB nO) K) (Wop K)) ≤ 2 * (((dtB nO) v) (xx e w) - ((dtB nO) v) K) - ((dtB nO) v) (Xop v) - xeta * ((dtB nO) v) v
  --> e6 : 0 ≤ xeta⁻¹ * (xeta * (xeta * ((dtB nO) v) v - ((dtB nO) D) v) - (xeta * ((dtB nO) v) D - ((dtB nO) D) D))
  --> ⊢ … ≤ ((prB nP) B) (xx (fun i => (gP i).f) w) + ((prB nP) (Vv v)) (xx (fun i => (gP i).f) w) - 2⁻¹ * (((prB nP) B) (Rop B) + ((prB nP) (Vv v)) (Rop B) + (((prB nP) B) (Rop (Vv v)) + ((prB nP) (Vv v)) (Rop (Vv v))))
  rw [Rop_symm B (Vv v), e1, e2, Vv_Rop h hT]
  --> ⊢ … ≤ … + 2 * ((dtB nO) v) (xx e w) - 2⁻¹ * (((prB nP) B) (Rop B) + 2 * (((dtB nO) v) K + ((dtB nO) v) D) + (2 * (((dtB nO) v) K + ((dtB nO) v) D) + 2 * ((dtB nO) v) (Xop v)))
  rw [Wop_symm K (xx e w)] at hv
  --> hv : ((dtB nO) (xx e w)) (Wop (xx e w)) - ((dtB nO) (xx e w)) (Wop K) - … ≤ …
  rw [dtB_comm nO D v] at e6
  --> e6 : 0 ≤ xeta⁻¹ * (xeta * (xeta * ((dtB nO) v) v - ((dtB nO) v) D) - (xeta * ((dtB nO) v) D - ((dtB nO) D) D))
  linear_combination hv + e6 + (xeta * dtB nO v v - 2 * dtB nO v D) * e7
end
end

-- Module Main
def Main.Facts : Prop :=
  ((-(10.126520500 : ℝ)) ≤ (Numerics.«tpp» (0 : ℕ))) ∧
  True
theorem Facts.Upper (h : _root_.Facts) : Upper.Facts :=
  ⟨h.1, h.2.1, h.2.2.1, trivial⟩
theorem Facts.Fx (h : _root_.Facts) : Fx.Facts :=
  ⟨h.2.2.2.1, h.2.2.2.2.1, h.2.2.2.2.2.1, trivial⟩
theorem Facts.Fy (h : _root_.Facts) : Fy.Facts := …  -- left out, as it's much like another proof
theorem Facts.Dims (h : _root_.Facts) : Dims.Facts :=
  ⟨h.2.2.2.2.2.2.2.2.2.2.2.2.2.2.2.2.1, h.2.2.2.2.2.2.2.2.2.2.2.2.2.2.2.2.2.1, h.2.2.2.2.2.2.2.2.2.2.2.2.2.2.2.2.2.2.1, trivial⟩
theorem Facts.Frame (h : _root_.Facts) : Frame.Facts :=
  ⟨h.2.2.2.2.2.2.2.2.2.2.2.2.2.2.2.2.2.2.2.1, h.2.2.2.2.2.2.2.2.2.2.2.2.2.2.2.2.2.2.2.2.1, h.2.2.2.2.2.2.2.2.2.2.2.2.2.2.2.2.2.2.2.2.2.1, h.2.2.2.2.2.2.2.2.2.2.2.2.2.2.2.2.2.2.2.2.2.2.1, h.2.2.2.2.2.2.2.2.2.2.2.2.2.2.2.2.2.2.2.2.2.2.2.1, trivial⟩
theorem Facts.One (h : _root_.Facts) : One.Facts := …  -- left out, as it's much like another proof
theorem Facts.Nat1 (h : _root_.Facts) : Nat1.Facts :=
  ⟨h.2.2.2.2.2.2.2.2.2.2.2.2.2.2.2.2.2.2.2.2.2.2.2.2.2.2.2.1, h.2.2.2.2.2.2.2.2.2.2.2.2.2.2.2.2.2.2.2.2.2.2.2.2.2.2.2.2.1, h.2.2.2.2.2.2.2.2.2.2.2.2.2.2.2.2.2.2.2.2.2.2.2.2.2.2.2.2.2.1, trivial⟩
theorem Facts.Nat2 (h : _root_.Facts) : Nat2.Facts := …  -- left out, as it's much like another proof
theorem Facts.Two (h : _root_.Facts) : Two.Facts := …  -- left out, as it's much like another proof
theorem Facts.TwoN (h : _root_.Facts) : TwoN.Facts :=
  ⟨h.2.2.2.2.2.2.2.2.2.2.2.2.2.2.2.2.2.2.2.2.2.2.2.2.2.2.2.2.2.2.2.2.2.2.2.2.2.1, h.2.2.2.2.2.2.2.2.2.2.2.2.2.2.2.2.2.2.2.2.2.2.2.2.2.2.2.2.2.2.2.2.2.2.2.2.2.2.1, h.2.2.2.2.2.2.2.2.2.2.2.2.2.2.2.2.2.2.2.2.2.2.2.2.2.2.2.2.2.2.2.2.2.2.2.2.2.2.2.1, trivial⟩
theorem Facts.Top (h : _root_.Facts) : Top.Facts :=
  ⟨h.2.2.2.2.2.2.2.2.2.2.2.2.2.2.2.2.2.2.2.2.2.2.2.2.2.2.2.2.2.2.2.2.2.2.2.2.2.2.2.2.1, h.2.2.2.2.2.2.2.2.2.2.2.2.2.2.2.2.2.2.2.2.2.2.2.2.2.2.2.2.2.2.2.2.2.2.2.2.2.2.2.2.2.1, h.2.2.2.2.2.2.2.2.2.2.2.2.2.2.2.2.2.2.2.2.2.2.2.2.2.2.2.2.2.2.2.2.2.2.2.2.2.2.2.2.2.2.1, h.2.2.2.2.2.2.2.2.2.2.2.2.2.2.2.2.2.2.2.2.2.2.2.2.2.2.2.2.2.2.2.2.2.2.2.2.2.2.2.2.2.2.2.1, h.2.2.2.2.2.2.2.2.2.2.2.2.2.2.2.2.2.2.2.2.2.2.2.2.2.2.2.2.2.2.2.2.2.2.2.2.2.2.2.2.2.2.2.2.1, h.2.2.2.2.2.2.2.2.2.2.2.2.2.2.2.2.2.2.2.2.2.2.2.2.2.2.2.2.2.2.2.2.2.2.2.2.2.2.2.2.2.2.2.2.2.1, h.2.2.2.2.2.2.2.2.2.2.2.2.2.2.2.2.2.2.2.2.2.2.2.2.2.2.2.2.2.2.2.2.2.2.2.2.2.2.2.2.2.2.2.2.2.2.1, h.2.2.2.2.2.2.2.2.2.2.2.2.2.2.2.2.2.2.2.2.2.2.2.2.2.2.2.2.2.2.2.2.2.2.2.2.2.2.2.2.2.2.2.2.2.2.2.1, h.2.2.2.2.2.2.2.2.2.2.2.2.2.2.2.2.2.2.2.2.2.2.2.2.2.2.2.2.2.2.2.2.2.2.2.2.2.2.2.2.2.2.2.2.2.2.2.2.1, h.2.2.2.2.2.2.2.2.2.2.2.2.2.2.2.2.2.2.2.2.2.2.2.2.2.2.2.2.2.2.2.2.2.2.2.2.2.2.2.2.2.2.2.2.2.2.2.2.2.1, h.2.2.2.2.2.2.2.2.2.2.2.2.2.2.2.2.2.2.2.2.2.2.2.2.2.2.2.2.2.2.2.2.2.2.2.2.2.2.2.2.2.2.2.2.2.2.2.2.2.2.1, trivial⟩
theorem Facts.Main (h : _root_.Facts) : Main.Facts :=
  ⟨h.2.2.2.2.2.2.2.2.2.2.2.2.2.2.2.2.2.2.2.2.2.2.2.2.2.2.2.2.2.2.2.2.2.2.2.2.2.2.2.2.2.2.2.2.2.2.2.2.2.2.2.1, trivial⟩
section
theorem my_lower (h : Facts) : Claim (Numerics.tpp 0) := by
  obtain ⟨e, he⟩ := exists_frame h.Dims h.Frame
  --> e : ℕ → Space → ℝ;  he : IsFrame e
  obtain ⟨-, d1, d2, -⟩ := h.Dims.1
  --> d1 : Numerics.nO ≤ Numerics.nG;  d2 : Numerics.nG ≤ Numerics.nP
  exact model_bound (d1.trans d2) he.rapid he.gram (one_body h.Dims h.Frame h.One he)
    (two_body ⟨h.Dims, h.Frame, h.Nat1, h.Nat2⟩ h.Two h.TwoN he) (top_fin h.Dims h.Top)

theorem main : Facts → Claim (-10.126520500) ∧ ¬Claim (-10.125720712) :=
  fun h => ⟨le_trans h.Main.1 (my_lower h), fy_upper h.Upper h.Fx h.Fy⟩
end
```
